# AlBH₂O in a plasma: bounds proved in Lean

## Problem

I want rigorous lower and upper bounds on the ground-state energy of the molecule AlBH₂O (SMILES O[B]=[AlH]) in a plasma, in hartree. Between every two charges, 1/r becomes exp(−μr)/r, as in Debye's theory, with μ = 0.16 per bohr. Otherwise the Hamiltonian is the nonrelativistic Coulomb one, with fixed point nuclei, and the energy includes their repulsion. The Lean file below gives their positions in bohr.

## Result

The exact value is between -325.9238 and -320.9772. The bounds differ by 1.5% of the size of the lower one.

## The claim in Lean 4

```lean
import Mathlib

open MeasureTheory

abbrev Space := EuclideanSpace ℝ (Fin 3)

/-- `N` quantum particles: their masses, their potential energy, and a condition on their wave function. -/
structure Particles (N : ℕ) where
  mass : Fin N → ℝ
  potential : (Fin N → Space) → ℝ
  Allowed : ((Fin N → Space) → ℝ) → Prop

def Particles.IsState {N : ℕ} (S : Particles N) (ψ : (Fin N → Space) → ℝ) : Prop :=
  ContDiff ℝ (⊤ : ℕ∞) ψ ∧ HasCompactSupport ψ ∧ S.Allowed ψ ∧ ∫ x, ψ x ^ 2 = 1

noncomputable def kinetic {N : ℕ} (mass : Fin N → ℝ) (ψ : (Fin N → Space) → ℝ)
    (x : Fin N → Space) : ℝ :=
  ∑ i, ∑ k, fderiv ℝ ψ x (Pi.single i (EuclideanSpace.single k 1)) ^ 2 / (2 * mass i)

noncomputable def Particles.energy {N : ℕ} (S : Particles N) (ψ : (Fin N → Space) → ℝ) : ℝ :=
  ∫ x, (kinetic S.mass ψ x + S.potential x * ψ x ^ 2)

noncomputable def Particles.groundEnergy {N : ℕ} (S : Particles N) : ℝ :=
  sInf (S.energy '' {ψ | S.IsState ψ})

/-- The Pauli principle for electrons, of which the first `up` have spin up and the rest spin down. -/
def Pauli {N : ℕ} (up : ℕ) (ψ : (Fin N → Space) → ℝ) : Prop :=
  ∀ i j : Fin N, i ≠ j → (i.val < up ↔ j.val < up) → ∀ x, ψ (x ∘ Equiv.swap i j) = -ψ x

/-- The Coulomb energy of electrons at `x`, among nuclei given as (charge, position). -/
noncomputable def coulomb {N : ℕ} (nuclei : List (ℝ × Space)) (x : Fin N → Space) : ℝ :=
  ∑ i, ((∑ j ∈ Finset.Iio i, 1 / ‖x i - x j‖) - (nuclei.map fun n => n.1 / ‖x i - n.2‖).sum)

/-- The Coulomb repulsion of the nuclei, with each pair counted once. -/
noncomputable def nuclearRepulsion : List (ℝ × Space) → ℝ
  | [] => 0
  | n :: rest => (rest.map fun m => n.1 * m.1 / ‖n.2 - m.2‖).sum + nuclearRepulsion rest

/-- `N` electrons, `up` of them with spin up, among fixed nuclei. -/
noncomputable def molecule (N up : ℕ) (nuclei : List (ℝ × Space)) : Particles N where
  mass _ := 1
  potential x := coulomb nuclei x + nuclearRepulsion nuclei
  Allowed := Pauli up

/-- The same particles, with a further condition on their wave function. -/
def Particles.restrict {N : ℕ} (S : Particles N) (P : ((Fin N → Space) → ℝ) → Prop) : Particles N :=
  { S with Allowed := fun ψ => S.Allowed ψ ∧ P ψ }

/-- The same particles, with `V` added to their potential energy. -/
def Particles.perturb {N : ℕ} (S : Particles N) (V : (Fin N → Space) → ℝ) : Particles N :=
  { S with potential := fun x => S.potential x + V x }

/-- The energy levels, by the min-max principle. They are counted from 0, with multiplicity. -/
noncomputable def Particles.level {N : ℕ} (S : Particles N) (k : ℕ) : ℝ :=
  sInf {E | ∃ ψ : Fin (k + 1) → (Fin N → Space) → ℝ, ∀ c : Fin (k + 1) → ℝ, ∑ a, c a ^ 2 = 1 →
    S.IsState (∑ a, c a • ψ a) ∧ S.energy (∑ a, c a • ψ a) ≤ E}

noncomputable def mean {N : ℕ} (f ψ : (Fin N → Space) → ℝ) : ℝ :=
  ∫ x, f x * ψ x ^ 2

/-- The value of `A` in the ground state, or its least value if there are several: the lower limit of
`A ψ` as the energy of `ψ` tends to the lowest. -/
noncomputable def Particles.groundValue {N : ℕ} (S : Particles N) (A : ((Fin N → Space) → ℝ) → ℝ) : ℝ :=
  sSup {a | ∃ ε > 0, ∀ ψ, S.IsState ψ → S.energy ψ ≤ S.groundEnergy + ε → a ≤ A ψ}

/-- The repulsion of the nuclei, if two unit charges a distance `r` apart have the energy `v r`. -/
noncomputable def screenedRepulsion (v : ℝ → ℝ) : List (ℝ × Space) → ℝ
  | [] => 0
  | n :: rest => (rest.map fun m => n.1 * m.1 * v ‖n.2 - m.2‖).sum + screenedRepulsion v rest

/-- `molecule`, with `v r` in place of every `1 / r`. -/
noncomputable def screened (v : ℝ → ℝ) (N up : ℕ) (nuclei : List (ℝ × Space)) : Particles N where
  mass _ := 1
  potential x := screenedRepulsion v nuclei +
    ∑ i, ((∑ j ∈ Finset.Iio i, v ‖x i - x j‖) - (nuclei.map fun n => n.1 * v ‖x i - n.2‖).sum)
  Allowed := Pauli up

noncomputable def nuclei : List (ℝ × Space) :=
  [(8, !₂[0.179, -0.01, 3.606]), (5, !₂[0.05, -0.217, 1.123]), (13, !₂[-0.012, 0.238, -2.643]),
   (1, !₂[-1.415, 0.085, 4.515]), (1, !₂[-0.113, -2.019, -4.617])]

noncomputable def quantity : ℝ :=
  (screened (fun r => Real.exp (-0.16 * r) / r) 28 14 nuclei).groundEnergy

def Claim (bound : ℝ) : Prop :=
  bound ≤ quantity
```

## Numerical facts

These assertions were checked in ball arithmetic. The proof assumes them, as the proposition `Facts` about exact real numbers, with their definitions in the namespace `Numerics`. A body of `...` stands for an array in the certificate.

```python
# Left out here: 89 repetitive lines, which define qm_gauss_derivative, qm_gauss_coefficient, qm_boys_down, qm_hermite_coulomb, qm_expansion, qm_product, qm_overlap, qm_slopes, qm_triple, qm_cell, qm_below_gaussian, qm_below_shell and more.

def gA(f: Nat, j: Nat) -> Real: ...
def gC(f: Nat, j: Nat) -> Real: ...
def gCount() -> Nat: ...
assert all(0 <= gA(f, j) for f in range(gCount()) for j in range(gN(f)))
def gSum(f: Nat, s: Real) -> Real:
    return sum(gC(f, j) * exp(-gA(f, j) * s) for j in range(gN(f)))
def gPos(e: Real, f: Nat, s: Real) -> Real:
    return sum(e * gC(f, j) * exp(-gA(f, j) * s) if 0 < e * gC(f, j) else 0 for j in range(gN(f)))
def yukS(s: Real) -> Real:
    return exp(-0.16 * sqrt(s)) / sqrt(s)
# The function gSum f - gSum g + y yukS + z / s is pUp - pDown.
def pUp(f: Nat, g: Nat, y: Real, z: Real, s: Real) -> Real:
    return gPos(1, f, s) + gPos(-1, g, s) + max(y, 0) * yukS(s) + z / s
def pDown(f: Nat, g: Nat, y: Real, e: Real, s: Real) -> Real:
    return gPos(-1, f, s) + gPos(1, g, s) + max(-y, 0) * yukS(s) + e / (s + 1 / 256)
def pLow(f: Nat, g: Nat, y: Real, z: Real, e: Real, a: Real, b: Real) -> Real:
    u = pUp(f, g, y, z, a)
    v = pUp(f, g, y, z, b)
    return min(u - pDown(f, g, y, e, a), v - pDown(f, g, y, e, b)) - (u + v - 2 * pUp(f, g, y, z, (a + b) / 2))
def pFirst(f: Nat, g: Nat, y: Real, z: Real, e: Real, a: Real) -> Real:
    return pUp(f, g, y, z - max(-y, 0) * sqrt(a), a) - (gPos(-1, f, 0) + gPos(1, g, 0) + 256 * e)
def meshN() -> Nat: ...
@table(meshN() + 1)
def mesh(i: Nat) -> Real:
    t = -3.1 + 5.1 * i / meshN()
    return exp(1.6 * t + 1.4 * t ** 3)
assert 0 < meshN() and all(0 < mesh(i) for i in range(meshN() + 1))
def cF(k: Nat) -> Nat: ...
def cG(k: Nat) -> Nat: ...
def cP(k: Nat, j: Nat) -> Real: ...
# Check k says that gSum cG + cP2 / (s + 1/256) <= gSum cF + cP0 yukS + cP1 / s + cP3.
assert all(cF(k) < gCount() and cG(k) < gCount() and 0 <= cP(k, 1) and 0 <= cP(k, 2)
    and max(-cP(k, 0), 0) * sqrt(mesh(0)) <= cP(k, 1)
    and 0 <= cP(k, 3) + pFirst(cF(k), cG(k), cP(k, 0), cP(k, 1), cP(k, 2), mesh(0))
    and pDown(cF(k), cG(k), cP(k, 0), cP(k, 2), mesh(meshN())) <= cP(k, 3) for k in range(18))
assert all(0 <= cP(k, 3) + pLow(cF(k), cG(k), cP(k, 0), cP(k, 1), cP(k, 2), mesh(i), mesh(i + 1)) for i in range(meshN()) for k in range(18))

@table(24, 12)
def gcT(t: Nat, i: Nat) -> Real:
    return qm_gauss_coefficient(t, t - i, 1)
def gq(t: Nat, i: Nat, x: Real) -> Real:
    return 1 if t == 0 else x if t == 1 else gcT(t, i) * x ** (t - 2 * i)
def heC(t: Nat, m: Nat) -> Real:
    return sum(gcT(t, i) * (-1) ** i if t - 2 * i == m else 0 for i in range(t // 2 + 1))
def hterm(s: Real, sm: Real, pr: Real, R: Real, n: Nat) -> Real:
    d = 1 / (sm + pr * s)
    g = -pr * d
    return d * sqrt(d) * g ** n * exp(g * R)
pi32 = sqrt(pi) ** 3
# Kernel 0 is the overlap, and kernel 1 lies above the resolvent. Both are sums of heat kernels.
def hrad(g: Nat, p: Real, q: Real, R: Real, n: Nat) -> Real:
    sm = p + q
    pr = p * q
    return pi32 * real(2) ** n * (hterm(0, sm, pr, R, n) if g == 0 else
        cP(10, 3) * hterm(0, sm, pr, R, n) + sum(gC(cF(10), k) * hterm(gA(cF(10), k), sm, pr, R, n) for k in range(gN(cF(10)))))
assert gN(cG(10)) == 0 and cP(10, 0) == 0 and cP(10, 1) == 0 and cP(10, 2) == 1 / 2
def nucX(c: Nat, d: Nat) -> Real:
    return ((real(0.179) if d == 0 else real(-0.01) if d == 1 else real(3.606)) if c == 0 else
        (real(0.05) if d == 0 else real(-0.217) if d == 1 else real(1.123)) if c == 1 else
        (real(-0.012) if d == 0 else real(0.238) if d == 1 else real(-2.643)) if c == 2 else
        (real(-1.415) if d == 0 else real(0.085) if d == 1 else real(4.515)) if c == 3 else
        (real(-0.113) if d == 0 else real(-2.019) if d == 1 else real(-4.617)))
def nucZ(c: Nat) -> Real:
    return real(8) if c == 0 else real(5) if c == 1 else real(13) if c == 2 else real(1)
def posN() -> Nat: ...
def extraX(c: Nat, d: Nat) -> Real: ...
@table(posN(), 3)
def posX(c: Nat, d: Nat) -> Real:
    return nucX(c, d) if c < 5 else extraX(c, d)
def dist2(b: Nat, c: Nat) -> Real:
    return (posX(b, 0) - posX(c, 0)) ** 2 + (posX(b, 1) - posX(c, 1)) ** 2 + (posX(b, 2) - posX(c, 2)) ** 2
enn = sum(nucZ(a) * nucZ(b) * yukS(dist2(a, b)) for b in range(5) for a in range(b))

def uLn(x0: Nat) -> Nat: ...
def uN() -> Nat: ...
def uV() -> Nat: ...
def uA(x0: Nat) -> Real: ...
def uC(x0: Nat) -> Nat: ...
def uS(x0: Nat) -> Nat: ...
def uL(x0: Nat, x1: Nat) -> Nat: ...
def uCo(x0: Nat, x1: Nat) -> Real: ...
def uPairs() -> Nat: ...
def upS(x0: Nat, x1: Nat) -> Nat: ...
def upL(x0: Nat) -> Nat: ...
def uDens() -> Nat: ...
def dP(x0: Nat) -> Nat: ...
def dM(x0: Nat, x1: Nat) -> Nat: ...
def dI(x0: Nat, x1: Nat) -> Nat: ...
def uTuv(x0: Nat, x1: Nat) -> Nat: ...
def uIdx(x0: Nat, x1: Nat, x2: Nat) -> Nat: ...
def uCnt(x0: Nat) -> Nat: ...
def uT0(x0: Nat, x1: Nat, x2: Nat) -> Nat: ...
def uT1(x0: Nat, x1: Nat, x2: Nat) -> Nat: ...
def uStep() -> Real: ...
assert all(0 < uA(uS(p)) and uL(p, 0) + uL(p, 1) + uL(p, 2) <= 2 for p in range(uN()))
assert all(dI(p, q) < uDens() and ((dM(dI(p, q), 0) == p and dM(dI(p, q), 1) == q) or (dM(dI(p, q), 0) == q and dM(dI(p, q), 1) == p)) for p in range(uN()) for q in range(uN()))
assert all(dM(m, k) < uN() and upS(dP(m), k) == uS(dM(m, k)) for m in range(uDens()) for k in range(2))
assert all(uTuv(uIdx(t, u, v), 0) == t and uTuv(uIdx(t, u, v), 1) == u and uTuv(uIdx(t, u, v), 2) == v for t in range(9) for u in range(9 - t) for v in range(9 - t - u))
assert gN(cG(11)) == 0 and cP(11, 0) == -1 and cP(11, 2) == 0 and gN(cF(12)) == 0 and cP(12, 0) == 1 and cP(12, 1) == 0 and cP(12, 2) == 0 and all(0 < gA(cF(11), k) for k in range(gN(cF(11))))
@table(uN(), uN())
def uOv(p: Nat, q: Nat) -> Real:
    return prod(qm_overlap(uA(uS(p)), posX(uC(uS(p)), d), uL(p, d), uA(uS(q)), posX(uC(uS(q)), d), uL(q, d)) for d in range(3))
uEps = 1 + 224 * cP(11, 1)
@table(uN(), uN())
def uH(p: Nat, q: Nat) -> Real:
    return (uEps * sum(prod(qm_slopes(uA(uS(p)), posX(uC(uS(p)), d), uL(p, d), uA(uS(q)), posX(uC(uS(q)), d), uL(q, d)) if d == k else qm_overlap(uA(uS(p)), posX(uC(uS(p)), d), uL(p, d), uA(uS(q)), posX(uC(uS(q)), d), uL(q, d)) for d in range(3)) / 2 for k in range(3))
        - sum(nucZ(b) * sum(gC(cG(12), k) * prod(qm_triple(uA(uS(p)), posX(uC(uS(p)), d), uL(p, d), uA(uS(q)), posX(uC(uS(q)), d), uL(q, d), gA(cG(12), k), posX(b, d), 0) for d in range(3)) for k in range(gN(cG(12)))) for b in range(5))) if q <= p else 0
@table(14 + uV(), uN())
def uSC(i: Nat, p: Nat) -> Real:
    return sum(uOv(p, q) * uCo(i, q) for q in range(uN()))
@table(14 + uV(), 14 + uV())
def uW(i: Nat, j: Nat) -> Real:
    return sum(uCo(j, p) * uSC(i, p) for p in range(uN())) - sum(uW(k, j) * uW(k, i) / uW(k, k) for k in range(i))
@table(14 + uV(), uN())
def uU(i: Nat, p: Nat) -> Real:
    return (uCo(i, p) - sum(uW(k, i) / sqrt(uW(k, k)) * uU(k, p) for k in range(i))) / sqrt(uW(i, i))
assert all(0 < uW(i, i) for i in range(14 + uV()))
@table(14 + uV(), uN())
def uH1(j: Nat, p: Nat) -> Real:
    return sum((uH(p, q) if q <= p else uH(q, p)) * uU(j, q) for q in range(uN()))
def uH2(i: Nat, j: Nat) -> Real:
    return sum(uU(i, p) * uH1(j, p) for p in range(uN()))
def uRaw(i: Nat, j: Nat, a: Nat, b: Nat) -> Nat:
    v = uT0(i * (i + 1) // 2 + j, a, b) + 256 * uT1(i * (i + 1) // 2 + j, a, b) if j <= i else 0
    return 16777216 + v // 2 if v % 2 == 0 else 16777215 - v // 2
@table(14, 14, uV(), uV())
def uTn(i: Nat, j: Nat, a: Nat, b: Nat) -> Nat:
    return uRaw(i, j, a, b) + uRaw(j, i, b, a)
@table(14, 14, uV(), uV())
def uT(i: Nat, j: Nat, a: Nat, b: Nat) -> Real:
    return uStep() * (real(uTn(i, j, a, b)) - 33554432)
@table(14, 14, uV(), uV())
def uTl(i: Nat, j: Nat, a: Nat, b: Nat) -> Real:
    return 2 * uT(i, j, a, b) - uT(i, j, b, a)
assert all(uTn(i, j, a, b) <= 2 * uTn(i, j, b, a) for i in range(14) for j in range(14) for a in range(uV()) for b in range(uV()))
@table(14, 14, uV(), uV())
def uTm(i: Nat, j: Nat, a: Nat, b: Nat) -> Nat:
    return 2 * uTn(i, j, a, b) - uTn(i, j, b, a)
@table(14, 14, uV())
def uSm(i: Nat, j: Nat, a: Nat) -> Real:
    return 33554432 * sum(real(uTm(i, j, a, c)) - 16777216 for c in range(uV()))
@table(14, 14, uV())
def uSn(i: Nat, j: Nat, a: Nat) -> Real:
    return 33554432 * sum(real(uTn(i, j, a, c)) - 16777216 for c in range(uV()))
uStep2 = uStep() ** 2
def uDot(k: Nat, l: Nat, a: Nat, i: Nat, j: Nat, b: Nat) -> Real:
    return uStep2 * (real(sum(uTm(k, l, a, c) * uTn(i, j, b, c) for c in range(uV()))) - (uSm(k, l, a) + uSn(i, j, b)))
@table(14, 14, 14, 14)
def uO(k: Nat, l: Nat, i: Nat, j: Nat) -> Real:
    return sum(uDot(k, l, a, i, j, a) for a in range(uV()))
uNorm = 1 + sum(uO(i, j, i, j) for i in range(14) for j in range(14))
@table(uV(), uV())
def uPart(a: Nat, b: Nat) -> Real:
    return 2 * sum(uDot(i, j, a, i, j, b) for i in range(14) for j in range(14))
def uHole(i: Nat, j: Nat) -> Real:
    return 2 * sum(uO(i, k, j, k) for k in range(14))
def uDl(i: Nat, j: Nat) -> Real:
    return real(1) if i == j else 0
def uOO(i: Nat, k: Nat, j: Nat, l: Nat) -> Real:
    return ((4 * uDl(i, k) * uDl(j, l) - 2 * uDl(i, l) * uDl(j, k)) * uNorm - 2 * uDl(i, k) * uHole(l, j) - 2 * uDl(j, l) * uHole(k, i)
        + uDl(i, l) * uHole(k, j) + uDl(j, k) * uHole(l, i) + 2 * uO(l, k, j, i))
@table(uV() * 14, uV() * 14)
def zaN(x: Nat, k: Nat) -> Nat:
    return 2 * uTn(x % 14, k % 14, x // 14, k // 14) - uTn(x % 14, k % 14, k // 14, x // 14)
@table(uV() * 14)
def zaM(x: Nat) -> Real:
    return 33554432 * sum(real(zaN(x, k)) - 16777216 for k in range(uV() * 14))
@table(uV() * 14, uV() * 14)
def zbN(x: Nat, k: Nat) -> Nat:
    return uTn(x % 14, k % 14, k // 14, x // 14)
@table(uV() * 14)
def zbM(x: Nat) -> Real:
    return 33554432 * sum(real(zbN(x, k)) - 16777216 for k in range(uV() * 14))
@table(uV() * 14, uV() * 14)
def zaD(x: Nat, y: Nat) -> Real:
    return uStep() ** 2 * (real(sum(zaN(x, k) * zaN(y, k) for k in range(uV() * 14))) - (zaM(x) + zaM(y)))
def zbD(x: Nat, y: Nat) -> Real:
    return uStep() ** 2 * (real(sum(zbN(x, k) * zbN(y, k) for k in range(uV() * 14))) - (zbM(x) + zbM(y)))
def uJ(i: Nat, j: Nat, a: Nat, b: Nat) -> Real:
    return 2 * uDl(i, j) * uPart(a, b) - (zaD(a * 14 + j, b * 14 + i) + 3 * zbD(a * 14 + j, b * 14 + i))
def uK(i: Nat, j: Nat, a: Nat, b: Nat) -> Real:
    return 2 * zaD(b * 14 + j, a * 14 + i) - uDl(i, j) * uPart(b, a) + -2 * uTl(j, i, b, a)
@table(14, 14, uN(), uV())
def uX1T(i: Nat, j: Nat, q: Nat, a: Nat) -> Real:
    return sum(uU(14 + b, q) * uT(i, j, a, b) for b in range(uV())) if j <= i else 0
def uX1(i: Nat, j: Nat, q: Nat, a: Nat) -> Real:
    return uX1T(i, j, q, a) if j <= i else sum(uU(14 + b, q) * uT(i, j, a, b) for b in range(uV()))
@table(14, 14, uN(), uN())
def uX2(i: Nat, j: Nat, p: Nat, q: Nat) -> Real:
    return sum(uU(14 + a, p) * uX1(i, j, q, a) for a in range(uV())) if j <= i else 0
def uX(i: Nat, j: Nat, p: Nat, q: Nat) -> Real:
    return uX2(i, j, p, q) if j <= i else uX2(j, i, q, p)
def xaX(x: Nat, k: Nat) -> Real:
    return 2 * uX(k // 14, k % 14, x // uN(), x % uN()) - uX(k // 14, k % 14, x % uN(), x // uN())
def xbX(x: Nat, k: Nat) -> Real:
    return uX(k // 14, k % 14, x // uN(), x % uN())
def uFloor(k: Nat, n: Nat, h: Nat, x: Real) -> Nat:
    return n if k == 0 else uFloor(k - 1, n if x < n + h else n + h, h // 2, x)
@table(uN() * uN())
def xaS(x: Nat) -> Real:
    return (sqrt(sqrt(sum(xaX(x, k) ** 4 for k in range(196)))) + 0.00000000000000000001) / 134000000
@table(uN() * uN(), 196)
def xaN(x: Nat, k: Nat) -> Nat:
    return uFloor(28, 0, 134217728, xaX(x, k) / xaS(x) + 134217728.4321)
@table(uN() * uN())
def xaM(x: Nat) -> Real:
    return 134217728 * sum(real(xaN(x, k)) - 67108864 for k in range(196))
assert all(abs(xaX(x, k) - xaS(x) * (real(xaN(x, k)) - 134217728)) <= xaS(x) and xaN(x, k) <= 268435456 for x in range(uN() * uN()) for k in range(196))
@table(uN() * uN())
def xbS(x: Nat) -> Real:
    return (sqrt(sqrt(sum(xbX(x, k) ** 4 for k in range(196)))) + 0.00000000000000000001) / 134000000
@table(uN() * uN(), 196)
def xbN(x: Nat, k: Nat) -> Nat:
    return uFloor(28, 0, 134217728, xbX(x, k) / xbS(x) + 134217728.4321)
@table(uN() * uN())
def xbM(x: Nat) -> Real:
    return 134217728 * sum(real(xbN(x, k)) - 67108864 for k in range(196))
assert all(abs(xbX(x, k) - xbS(x) * (real(xbN(x, k)) - 134217728)) <= xbS(x) and xbN(x, k) <= 268435456 for x in range(uN() * uN()) for k in range(196))
assert all(uLn(i) <= uN() and all(p < uLn(i) or uU(i, p) == 0 for p in range(uN())) for i in range(14))
def uLen(i: Nat) -> Nat:
    return uLn(i) if i < 14 else uN()
vErr = real(196 * 268435457)
def vTerm(g: Real, x: Nat, y: Nat) -> Real:
    return xbS(y) * (g * (real(sum(xaN(x, k) * xbN(y, k) for k in range(196))) - (xaM(x) + xbM(y))) + abs(g) * vErr)
@table(uPairs())
def upA(x: Nat) -> Real:
    return uA(upS(x, 0)) + uA(upS(x, 1))
@table(uPairs(), 3)
def upP(x: Nat, d: Nat) -> Real:
    return (uA(upS(x, 0)) * posX(uC(upS(x, 0)), d) + uA(upS(x, 1)) * posX(uC(upS(x, 1)), d)) / upA(x)
@table(uDens(), 3)
def dD(m: Nat, d: Nat) -> Nat:
    return uL(dM(m, 0), d) + uL(dM(m, 1), d)
@table(uDens(), 3, 5)
def dE(m: Nat, d: Nat, t: Nat) -> Real:
    return qm_product(uA(uS(dM(m, 0))), posX(uC(uS(dM(m, 0))), d), uL(dM(m, 0), d), uA(uS(dM(m, 1))), posX(uC(uS(dM(m, 1))), d), uL(dM(m, 1), d), t)
@table(uDens(), 3, 5)
def dF(m: Nat, d: Nat, t: Nat) -> Real:
    return (-1) ** t * dE(m, d, t)
@table(gN(cF(11)))
def ukS(k: Nat) -> Real:
    return 1 / gA(cF(11), k)
@table(gN(cF(11)))
def ukC(k: Nat) -> Real:
    return gC(cF(11), k) * sqrt(pi * ukS(k)) ** 3
def uRadP(p: Real, q: Real, R: Real, n: Nat) -> Real:
    sm = p + q
    pr = p * q
    return pi32 * real(2) ** n * sum(ukC(k) * hterm(ukS(k), sm, pr, R, n) for k in range(gN(cF(11))))
def uRad(x: Nat, y: Nat, n: Nat) -> Real:
    return uRadP(upA(x), upA(y), (upP(x, 0) - upP(y, 0)) ** 2 + (upP(x, 1) - upP(y, 1)) ** 2 + (upP(x, 2) - upP(y, 2)) ** 2, n)
# These functions are never called. They name, for the proof, the inner tables of uTwo, whose memory is freed.
def eradT(x: Nat, y: Nat, n: Nat) -> Real:
    return uRad(x, y, n) if y <= x and n <= upL(x) + upL(y) else 0
def eR(x: Nat, y: Nat, t: Nat, u: Nat, v: Nat) -> Real:
    X = upP(x, 0) - upP(y, 0)
    Y = upP(x, 1) - upP(y, 1)
    Z = upP(x, 2) - upP(y, 2)
    def F(n: Nat) -> Real:
        return eradT(x, y, n) if y <= x and n <= upL(x) + upL(y) else uRad(x, y, n)
    def f3(n2: Nat) -> Real:
        return F(n2 + (0)) if v == 0 else Z * F(n2 + (1)) if v == 1 else Z * Z * F(n2 + (2)) + F(n2 + (1)) if v == 2 else sum(gq(v, i3, Z) * F(n2 + (v - i3)) for i3 in range(v // 2 + 1))
    def f2(n1: Nat) -> Real:
        return f3(n1 + (0)) if u == 0 else Y * f3(n1 + (1)) if u == 1 else Y * Y * f3(n1 + (2)) + f3(n1 + (1)) if u == 2 else sum(gq(u, i2, Y) * f3(n1 + (u - i2)) for i2 in range(u // 2 + 1))
    return f2(0) if t == 0 else X * f2(1) if t == 1 else X * X * f2(2) + f2(1) if t == 2 else sum(gq(t, i1, X) * f2(t - i1) for i1 in range(t // 2 + 1))
def eRT(x: Nat, y: Nat, i: Nat) -> Real:
    return eR(x, y, uTuv(i, 0), uTuv(i, 1), uTuv(i, 2)) if y <= x and i < uCnt(upL(x) + upL(y)) else 0
def eF(x: Nat, y: Nat, i: Nat) -> Real:
    return eRT(x, y, i) if y <= x and i < uCnt(upL(x) + upL(y)) else eR(x, y, uTuv(i, 0), uTuv(i, 1), uTuv(i, 2))
def eQ(m: Nat, n: Nat) -> Real:
    def e5(t: Nat, u: Nat, v: Nat, a: Nat, b: Nat) -> Real:
        return dF(n, 2, 0) * eF(dP(m), dP(n), uIdx(t + a, u + b, v + 0)) if dD(n, 2) == 0 else sum(dF(n, 2, c) * eF(dP(m), dP(n), uIdx(t + a, u + b, v + c)) for c in range(dD(n, 2) + 1))
    def e4(t: Nat, u: Nat, v: Nat, a: Nat) -> Real:
        return dF(n, 1, 0) * e5(t, u, v, a, 0) if dD(n, 1) == 0 else sum(dF(n, 1, b) * e5(t, u, v, a, b) for b in range(dD(n, 1) + 1))
    def e3(t: Nat, u: Nat, v: Nat) -> Real:
        return dF(n, 0, 0) * e4(t, u, v, 0) if dD(n, 0) == 0 else sum(dF(n, 0, a) * e4(t, u, v, a) for a in range(dD(n, 0) + 1))
    def e2(t: Nat, u: Nat) -> Real:
        return dE(m, 2, 0) * e3(t, u, 0) if dD(m, 2) == 0 else sum(dE(m, 2, v) * e3(t, u, v) for v in range(dD(m, 2) + 1))
    def e1(t: Nat) -> Real:
        return dE(m, 1, 0) * e2(t, 0) if dD(m, 1) == 0 else sum(dE(m, 1, u) * e2(t, u) for u in range(dD(m, 1) + 1))
    return dE(m, 0, 0) * e1(0) if dD(m, 0) == 0 else sum(dE(m, 0, t) * e1(t) for t in range(dD(m, 0) + 1))
def eQT(m: Nat, n: Nat) -> Real:
    return eQ(m, n) if n <= m else 0
def eG(m: Nat, n: Nat) -> Real:
    return eQT(m, n) if n <= m else eQT(n, m)
def eH1(m: Nat, i: Nat, q: Nat) -> Real:
    return sum(uU(i, p) * eG(m, dI(q, p)) for p in range(uLen(i)))
def eK2(s: Nat, i: Nat, j: Nat, q: Nat) -> Real:
    return sum(uU(j, r) * eH1(dI(s, r), i, q) for r in range(uN()))
def eJ2(i: Nat, j: Nat, m: Nat) -> Real:
    return sum(uU(j, q) * eH1(m, i, q) for q in range(uN()))
def eK3(i: Nat, j: Nat, a: Nat, s: Nat) -> Real:
    return sum(uU(a, q) * eK2(s, i, j, q) for q in range(uN())) if j <= i else 0
def eJ3(i: Nat, j: Nat, a: Nat, s: Nat) -> Real:
    return sum(uU(a, q) * eJ2(i, j, dI(s, q)) for q in range(uN())) if j <= i else 0
def eK4(i: Nat, j: Nat, a: Nat, b: Nat) -> Real:
    return sum(uU(b, s) * eK3(i, j, a, s) for s in range(uN())) if j <= i else 0
def eJ4(i: Nat, j: Nat, a: Nat, b: Nat) -> Real:
    return sum(uU(b, s) * eJ3(i, j, a, s) for s in range(uN())) if j <= i else 0
def eJ(i: Nat, j: Nat, a: Nat, b: Nat) -> Real:
    return eJ4(i, j, a, b) if j <= i else eJ4(j, i, a, b)
def eK(i: Nat, j: Nat, a: Nat, b: Nat) -> Real:
    return eK4(i, j, a, b) if j <= i else eK4(j, i, b, a)
def eV(p: Nat, r: Nat) -> Real:
    return sum(0 if p < q else (real(1) if p == q else 2) * (xaS(p * uN() + q) * sum(vTerm(eG(dI(p, r), dI(q, s)), p * uN() + q, r * uN() + s) for s in range(uN()))) for q in range(uN()))
def uTwo() -> Real:
    @table(uPairs(), uPairs(), 9)
    def inradT(x: Nat, y: Nat, n: Nat) -> Real:
        return uRad(x, y, n) if y <= x and n <= upL(x) + upL(y) else 0
    def inR(x: Nat, y: Nat, t: Nat, u: Nat, v: Nat) -> Real:
        X = upP(x, 0) - upP(y, 0)
        Y = upP(x, 1) - upP(y, 1)
        Z = upP(x, 2) - upP(y, 2)
        def F(n: Nat) -> Real:
            return inradT(x, y, n) if y <= x and n <= upL(x) + upL(y) else uRad(x, y, n)
        def f3(n2: Nat) -> Real:
            return F(n2 + (0)) if v == 0 else Z * F(n2 + (1)) if v == 1 else Z * Z * F(n2 + (2)) + F(n2 + (1)) if v == 2 else sum(gq(v, i3, Z) * F(n2 + (v - i3)) for i3 in range(v // 2 + 1))
        def f2(n1: Nat) -> Real:
            return f3(n1 + (0)) if u == 0 else Y * f3(n1 + (1)) if u == 1 else Y * Y * f3(n1 + (2)) + f3(n1 + (1)) if u == 2 else sum(gq(u, i2, Y) * f3(n1 + (u - i2)) for i2 in range(u // 2 + 1))
        return f2(0) if t == 0 else X * f2(1) if t == 1 else X * X * f2(2) + f2(1) if t == 2 else sum(gq(t, i1, X) * f2(t - i1) for i1 in range(t // 2 + 1))
    @table(uPairs(), uPairs(), 165)
    def inRT(x: Nat, y: Nat, i: Nat) -> Real:
        return inR(x, y, uTuv(i, 0), uTuv(i, 1), uTuv(i, 2)) if y <= x and i < uCnt(upL(x) + upL(y)) else 0
    def inF(x: Nat, y: Nat, i: Nat) -> Real:
        return inRT(x, y, i) if y <= x and i < uCnt(upL(x) + upL(y)) else inR(x, y, uTuv(i, 0), uTuv(i, 1), uTuv(i, 2))
    def inQ(m: Nat, n: Nat) -> Real:
        def e5(t: Nat, u: Nat, v: Nat, a: Nat, b: Nat) -> Real:
            return dF(n, 2, 0) * inF(dP(m), dP(n), uIdx(t + a, u + b, v + 0)) if dD(n, 2) == 0 else sum(dF(n, 2, c) * inF(dP(m), dP(n), uIdx(t + a, u + b, v + c)) for c in range(dD(n, 2) + 1))
        def e4(t: Nat, u: Nat, v: Nat, a: Nat) -> Real:
            return dF(n, 1, 0) * e5(t, u, v, a, 0) if dD(n, 1) == 0 else sum(dF(n, 1, b) * e5(t, u, v, a, b) for b in range(dD(n, 1) + 1))
        def e3(t: Nat, u: Nat, v: Nat) -> Real:
            return dF(n, 0, 0) * e4(t, u, v, 0) if dD(n, 0) == 0 else sum(dF(n, 0, a) * e4(t, u, v, a) for a in range(dD(n, 0) + 1))
        def e2(t: Nat, u: Nat) -> Real:
            return dE(m, 2, 0) * e3(t, u, 0) if dD(m, 2) == 0 else sum(dE(m, 2, v) * e3(t, u, v) for v in range(dD(m, 2) + 1))
        def e1(t: Nat) -> Real:
            return dE(m, 1, 0) * e2(t, 0) if dD(m, 1) == 0 else sum(dE(m, 1, u) * e2(t, u) for u in range(dD(m, 1) + 1))
        return dE(m, 0, 0) * e1(0) if dD(m, 0) == 0 else sum(dE(m, 0, t) * e1(t) for t in range(dD(m, 0) + 1))
    @table(uDens(), uDens())
    def inQT(m: Nat, n: Nat) -> Real:
        return inQ(m, n) if n <= m else 0
    def inG(m: Nat, n: Nat) -> Real:
        return inQT(m, n) if n <= m else inQT(n, m)
    @table(uDens(), 14, uN())
    def inH1(m: Nat, i: Nat, q: Nat) -> Real:
        return sum(uU(i, p) * inG(m, dI(q, p)) for p in range(uLen(i)))
    @table(uN(), 14, 14, uN())
    def inK2(s: Nat, i: Nat, j: Nat, q: Nat) -> Real:
        return sum(uU(j, r) * inH1(dI(s, r), i, q) for r in range(uN()))
    @table(14, 14, uDens())
    def inJ2(i: Nat, j: Nat, m: Nat) -> Real:
        return sum(uU(j, q) * inH1(m, i, q) for q in range(uN()))
    @table(14, 14, 14 + uV(), uN())
    def inK3(i: Nat, j: Nat, a: Nat, s: Nat) -> Real:
        return sum(uU(a, q) * inK2(s, i, j, q) for q in range(uN())) if j <= i else 0
    @table(14, 14, 14 + uV(), uN())
    def inJ3(i: Nat, j: Nat, a: Nat, s: Nat) -> Real:
        return sum(uU(a, q) * inJ2(i, j, dI(s, q)) for q in range(uN())) if j <= i else 0
    @table(14, 14, 14 + uV(), 14 + uV())
    def inK4(i: Nat, j: Nat, a: Nat, b: Nat) -> Real:
        return sum(uU(b, s) * inK3(i, j, a, s) for s in range(uN())) if j <= i else 0
    @table(14, 14, 14 + uV(), 14 + uV())
    def inJ4(i: Nat, j: Nat, a: Nat, b: Nat) -> Real:
        return sum(uU(b, s) * inJ3(i, j, a, s) for s in range(uN())) if j <= i else 0
    def inJ(i: Nat, j: Nat, a: Nat, b: Nat) -> Real:
        return inJ4(i, j, a, b) if j <= i else inJ4(j, i, a, b)
    def inK(i: Nat, j: Nat, a: Nat, b: Nat) -> Real:
        return inK4(i, j, a, b) if j <= i else inK4(j, i, b, a)
    @table(uN(), uN())
    def inV(p: Nat, r: Nat) -> Real:
        return sum(0 if p < q else (real(1) if p == q else 2) * (xaS(p * uN() + q) * sum(vTerm(inG(dI(p, r), dI(q, s)), p * uN() + q, r * uN() + s) for s in range(uN()))) for q in range(uN()))
    return (sum(inJ(i, k, j, l) * uOO(i, k, j, l) for i in range(14) for k in range(14) for j in range(14) for l in range(14))
        + 2 * sum(inJ(i, j, 14 + a, 14 + b) * uJ(i, j, a, b) + inK(i, j, 14 + a, 14 + b) * uK(i, j, a, b) for i in range(14) for j in range(14) for a in range(uV()) for b in range(uV()))
        + 2 * sum(inV(p, r) for p in range(uN()) for r in range(uN())))
def eTwo() -> Real:
    return (sum(eJ(i, k, j, l) * uOO(i, k, j, l) for i in range(14) for k in range(14) for j in range(14) for l in range(14))
        + 2 * sum(eJ(i, j, 14 + a, 14 + b) * uJ(i, j, a, b) + eK(i, j, 14 + a, 14 + b) * uK(i, j, a, b) for i in range(14) for j in range(14) for a in range(uV()) for b in range(uV()))
        + 2 * sum(eV(p, r) for p in range(uN()) for r in range(uN())))
uConst = enn + 378 * cP(11, 3) + 28 * sum(nucZ(b) for b in range(5)) * cP(12, 3)
upperN = (uConst * uNorm + (sum(uH2(i, j) * (2 * uDl(i, j) * uNorm - uHole(j, i)) for i in range(14) for j in range(14))
    + sum(uH2(14 + a, 14 + b) * uPart(a, b) for a in range(uV()) for b in range(uV()))) + uTwo() / 2)
assert show(upperN / uNorm) < 0

def shN() -> Nat: ...
def shA(x0: Nat) -> Real: ...
def shC(x0: Nat) -> Nat: ...
def rCount() -> Nat: ...
def rN(x0: Nat) -> Nat: ...
def rS(x0: Nat, x1: Nat) -> Nat: ...
def rK(x0: Nat, x1: Nat) -> Real: ...
def rP(x0: Nat) -> Nat: ...
def rMax() -> Nat: ...
def rL(x0: Nat) -> Nat: ...
def rM(x0: Nat) -> Nat: ...
def shM(x0: Nat) -> Nat: ...
def aCount() -> Nat: ...
def aN(x0: Nat) -> Nat: ...
def aC(x0: Nat, x1: Nat) -> Real: ...
def aM(x0: Nat, x1: Nat) -> Nat: ...
def mT(x0: Nat, x1: Nat) -> Nat: ...
def mN() -> Nat: ...
def rG(x0: Nat) -> Nat: ...
def shG(x0: Nat) -> Nat: ...
def rTop(x0: Nat) -> Nat: ...
def aD(x0: Nat) -> Nat: ...
def aLap(x0: Nat) -> Nat: ...
def aHarm() -> Nat: ...
def aLapN() -> Nat: ...
def aMax() -> Nat: ...
def vCount() -> Nat: ...
def vU(x0: Nat) -> Nat: ...
def vC(x0: Nat) -> Nat: ...
def oCount() -> Nat: ...
def oR(x0: Nat) -> Nat: ...
def oV(x0: Nat) -> Nat: ...
def fCount() -> Nat: ...
def fN(x0: Nat) -> Nat: ...
def fI(x0: Nat, x1: Nat) -> Nat: ...
def fC(x0: Nat, x1: Nat) -> Real: ...
def nMax() -> Nat: ...
def nFit() -> Nat: ...
@table(rCount(), rMax())
def rC(r: Nat, e: Nat) -> Real:
    return rK(r, e) / (-2 * shA(rS(r, e))) ** rP(r)
@table(aCount(), aMax(), 3)
def aT(u: Nat, j: Nat, d: Nat) -> Nat:
    return mT(aM(u, j), d)
def oU(o: Nat) -> Nat:
    return vU(oV(o))
def oC(o: Nat) -> Nat:
    return vC(oV(o))
assert all(oU(o) < aCount() and all(0 < shA(rS(oR(o), e)) and shC(rS(oR(o), e)) == oC(o) for e in range(rN(oR(o)))) for o in range(oCount()))
assert all(aT(u, j, 0) + aT(u, j, 1) + aT(u, j, 2) == aD(u) for u in range(aCount()) for j in range(aN(u)))
assert all(fI(j, i) < oCount() for j in range(fCount()) for i in range(fN(j)))
assert all(sum(aC(u, j) * (heC(aT(u, j, 0), x) * heC(aT(u, j, 1), y) * heC(aT(u, j, 2), z)) for j in range(aN(u))) ==
    sum(aC(u, j) * ((real(1) if aT(u, j, 0) == x else 0) * (real(1) if aT(u, j, 1) == y else 0) * (real(1) if aT(u, j, 2) == z else 0)) for j in range(aN(u)))
    for u in range(aHarm()) for x in range(aD(u) + 1) for y in range(aD(u) + 1) for z in range(aD(u) + 1))
assert all(aN(aLap(u)) == aN(u) * 3 and all(aC(aLap(u), p) == aC(u, p // 3) and
    all(aT(aLap(u), p, d) == aT(u, p // 3, d) + (2 if p % 3 == d else 0) for d in range(3)) for p in range(aN(u) * 3)) for u in range(aLapN()))
@table(5, 5)
def dist5(b: Nat, c: Nat) -> Real:
    return dist2(b, c)
@table(shN(), shN(), gN(cF(10)) + 1)
def sWT(s: Nat, t: Nat, k: Nat) -> Real:
    return hterm(0 if k == 0 else gA(cF(10), k - 1), shA(s) + shA(t), shA(s) * shA(t), dist5(shC(s), shC(t)), 0) if t <= s else 0
def sW(s: Nat, t: Nat, k: Nat) -> Real:
    return sWT(s, t, k) if t <= s else hterm(0 if k == 0 else gA(cF(10), k - 1), shA(s) + shA(t), shA(s) * shA(t), dist5(shC(s), shC(t)), 0)
def sRd(g: Nat, n: Nat, s: Nat, t: Nat) -> Real:
    sm = shA(s) + shA(t)
    pr = shA(s) * shA(t)
    np = -pr
    w = sW(s, t, 0) * (np / sm) ** n
    return pi32 * real(2) ** n * (w if g == 0 else cP(10, 3) * w + sum(gC(cF(10), k) * (sW(s, t, k + 1) * (np / (sm + pr * gA(cF(10), k))) ** n) for k in range(gN(cF(10)))))
# Kernel 1 is stored below the diagonal, and kernel 0 above it.
@table(nMax(), shN(), shN())
def sRT(n: Nat, s: Nat, t: Nat) -> Real:
    return (sRd(1, n, s, t) if t <= s else sRd(0, n, t, s)) if n <= shM(s) + shM(t) else 0
def sRh(g: Nat, n: Nat, s: Nat, t: Nat) -> Real:
    return (sRT(n, t, s) if g == 0 else sRT(n, s, t)) if g < 2 and t < s and n <= shM(s) + shM(t) else sRd(g, n, s, t)
def sR(g: Nat, n: Nat, s: Nat, t: Nat) -> Real:
    return sRh(g, n, s, t) if t <= s else sRh(g, n, t, s)
@table(2, nMax(), rCount(), shN())
def rHT(g: Nat, n: Nat, q: Nat, s: Nat) -> Real:
    return sum(rC(q, f) * sR(g, n, s, rS(q, f)) for f in range(rN(q))) if n <= rM(q) + shM(s) and s <= rTop(q) and (g == 1 or shG(s) == rG(q)) else 0
def rH(g: Nat, n: Nat, q: Nat, s: Nat) -> Real:
    return rHT(g, n, q, s) if n <= rM(q) + shM(s) and s <= rTop(q) and (g == 1 or shG(s) == rG(q)) else sum(rC(q, f) * sR(g, n, s, rS(q, f)) for f in range(rN(q)))

@table(2, rCount(), rCount(), nMax())
def rRT(g: Nat, r: Nat, q: Nat, n: Nat) -> Real:
    return sum(rC(r, e) * rH(g, n, q, rS(r, e)) for e in range(rN(r))) if n <= rM(r) + rM(q) and r <= q and (g == 1 or rG(r) == rG(q)) else 0
def rR(g: Nat, r: Nat, q: Nat, n: Nat) -> Real:
    return rRT(g, r, q, n) if n <= rM(r) + rM(q) and r <= q and (g == 1 or rG(r) == rG(q)) else sum(rC(r, e) * rH(g, n, q, rS(r, e)) for e in range(rN(r)))

def hCd(b: Nat, c: Nat, n: Nat, t: Nat, u: Nat, v: Nat) -> Real:
    x = posX(b, 0) - posX(c, 0)
    y = posX(b, 1) - posX(c, 1)
    z = posX(b, 2) - posX(c, 2)
    return sum(gq(t, i1, x) * sum(gq(u, i2, y) * sum(gq(v, i3, z) * (real(1) if n == (t - i1 + (u - i2) + (v - i3)) else 0) for i3 in range(v // 2 + 1)) for i2 in range(u // 2 + 1)) for i1 in range(t // 2 + 1))
@table(5, 5, nMax(), nMax(), nMax(), nMax())
def hCT(b: Nat, c: Nat, n: Nat, t: Nat, u: Nat, v: Nat) -> Real:
    return hCd(b, c, n, t, u, v) if t + u + v < nMax() else 0
def hC(b: Nat, c: Nat, n: Nat, t: Nat, u: Nat, v: Nat) -> Real:
    return hCT(b, c, n, t, u, v) if t + u + v < nMax() else hCd(b, c, n, t, u, v)
@table(aCount(), aMax())
def aS(u: Nat, j: Nat) -> Real:
    return aC(u, j) * (-1) ** (aT(u, j, 0) + aT(u, j, 1) + aT(u, j, 2))
def vHd(b: Nat, c: Nat, m: Nat, w: Nat, n: Nat) -> Real:
    return sum(aS(w, k) * hC(b, c, n, mT(m, 0) + aT(w, k, 0), mT(m, 1) + aT(w, k, 1), mT(m, 2) + aT(w, k, 2)) for k in range(aN(w)))
@table(5, vCount(), nMax(), mN())
def vHT(b: Nat, w: Nat, n: Nat, m: Nat) -> Real:
    return vHd(b, vC(w), m, vU(w), n) if n <= mT(m, 0) + mT(m, 1) + mT(m, 2) + aD(vU(w)) else 0
def vH(b: Nat, w: Nat, n: Nat, m: Nat) -> Real:
    return vHT(b, w, n, m) if n <= mT(m, 0) + mT(m, 1) + mT(m, 2) + aD(vU(w)) else vHd(b, vC(w), m, vU(w), n)
@table(vCount(), vCount(), nMax())
def vAT(v: Nat, w: Nat, n: Nat) -> Real:
    return sum(aC(vU(v), j) * vH(vC(v), w, n, aM(vU(v), j)) for j in range(aN(vU(v)))) if n <= aD(vU(v)) + aD(vU(w)) else 0
def vA(v: Nat, w: Nat, n: Nat) -> Real:
    return vAT(v, w, n) if n <= aD(vU(v)) + aD(vU(w)) else sum(aC(vU(v), j) * vH(vC(v), w, n, aM(vU(v), j)) for j in range(aN(vU(v))))
def g11d(g: Nat, o: Nat, p: Nat) -> Real:
    return sum(rR(g, oR(o), oR(p), n) * vA(oV(o), oV(p), n) for n in range(aD(oU(o)) + aD(oU(p)) + 1))
def g11(g: Nat, o: Nat, p: Nat) -> Real:
    return g11d(g, o, p) if oR(o) <= oR(p) else g11d(g, p, o)
@table(nFit(), nFit())
def g1cT(p: Nat, o: Nat) -> Real:
    return g11(1, o, p) if o < nFit() and p < nFit() else 0
def g1c(p: Nat, o: Nat) -> Real:
    return g1cT(p, o) if o < nFit() and p < nFit() else g11(1, o, p)
@table(fCount(), oCount())
def gHalfT(j: Nat, p: Nat) -> Real:
    return sum(fC(j, i) * g1c(p, fI(j, i)) for i in range(fN(j))) if p < nFit() else 0
def gHalf(j: Nat, p: Nat) -> Real:
    return gHalfT(j, p) if p < nFit() else sum(fC(j, i) * g1c(p, fI(j, i)) for i in range(fN(j)))
def fRank(j: Nat) -> Nat:
    return fN(j) * fCount() + j
@table(fCount(), fCount())
def gramT(j: Nat, k: Nat) -> Real:
    return sum(fC(k, i) * gHalf(j, fI(k, i)) for i in range(fN(k))) if fRank(j) <= fRank(k) else 0
def gram1(k: Nat, j: Nat) -> Real:
    return gramT(j, k) if fRank(j) <= fRank(k) else gramT(k, j)
def ovF(j: Nat, p: Nat) -> Real:
    return sum(fC(j, i) * g11(0, fI(j, i), p) for i in range(fN(j)))
def gram0(j: Nat, k: Nat) -> Real:
    return sum(fC(k, i) * ovF(j, fI(k, i)) for i in range(fN(k)))

def nCh() -> Nat: ...
def chD(x0: Nat) -> Nat: ...
def chW(x0: Nat, x1: Nat) -> Real: ...
def chOk(x0: Nat, x1: Nat, x2: Nat) -> Nat: ...
def chU(x0: Nat, x1: Nat, x2: Nat, x3: Nat, x4: Nat, x5: Nat) -> Real: ...
def chN(x0: Nat, x1: Nat) -> Real: ...
def rcNum(x0: Nat, x1: Nat, x2: Nat, x3: Nat, x4: Nat, x5: Nat, x6: Nat) -> Real: ...
def rcDen(x0: Nat, x1: Nat, x2: Nat, x3: Nat, x4: Nat, x5: Nat) -> Real: ...
def akNum(x0: Nat, x1: Nat, x2: Nat, x3: Nat, x4: Nat, x5: Nat) -> Real: ...
def akDen(x0: Nat, x1: Nat, x2: Nat, x3: Nat, x4: Nat, x5: Nat) -> Real: ...
def cU(e: Nat, i: Nat, j: Nat, M: Nat, a: Nat, b: Nat) -> Real:
    return 0 if chOk(e, i, j) == 0 else chU(e, i, j, M, a, b)
def cPr(e: Nat, i: Nat, j: Nat, k: Nat, m: Nat, a: Nat, b: Nat, c: Nat, d: Nat) -> Real:
    return 0 if chOk(e, i, j) == 0 or chOk(e, k, m) == 0 else sum(chW(e, M) * chU(e, i, j, M, a, b) * chU(e, k, m, M, c, d) for M in range(chD(e)))
def rcRes(i: Nat, j: Nat, k: Nat, m: Nat, a: Nat, b: Nat, c: Nat, d: Nat) -> Nat:
    @table(nCh())
    def T(f: Nat) -> Real:
        return cPr(f, i, j, k, m, a, b, c, d)
    return sum(0 if rcDen(0, i, j, k, m, e) * cPr(e, i, k, m, j, a, c, d, b) == sum(rcNum(0, i, j, k, m, e, f) * T(f) for f in range(0 if chOk(e, i, k) * chOk(e, m, j) == 0 else nCh()))
        and rcDen(1, i, j, k, m, e) * cPr(e, i, m, k, j, a, d, c, b) == sum(rcNum(1, i, j, k, m, e, f) * T(f) for f in range(0 if chOk(e, i, m) * chOk(e, k, j) == 0 else nCh())) else 1 for e in range(nCh()))
def rc0(e: Nat, f: Nat, i: Nat, j: Nat, k: Nat, m: Nat) -> Real:
    return 0 if chOk(e, i, k) * chOk(e, m, j) == 0 else rcNum(0, i, j, k, m, e, f) / rcDen(0, i, j, k, m, e)
def rc1(e: Nat, f: Nat, i: Nat, j: Nat, k: Nat, m: Nat) -> Real:
    return 0 if chOk(e, i, m) * chOk(e, k, j) == 0 else rcNum(1, i, j, k, m, e, f) / rcDen(1, i, j, k, m, e)
def wPar(p: Real, q: Real, a: Real, g: Real, w: Nat) -> Real:
    B = q + a + g / 4
    C = a - g / 4
    x = 1 / sqrt(2 * (p + a + g / 4 - C ** 2 / B))
    y = 1 / sqrt(2 * B)
    return x if w == 0 else y if w == 1 else C / B * x / y
twoPi3 = (2 * pi) ** 3
@table(22)
def mom(k: Nat) -> Nat:
    return 1 if k == 0 else 0 if k == 1 else (k - 1) * mom(k - 2)
@table(11, 11, 11)
def wk(a: Nat, b: Nat, n: Nat) -> Real:
    return choose(b, n) * mom(b - n) * mom(a + n)
def amD(a0: Nat, a1: Nat, a2: Nat, b0: Nat, b1: Nat, b2: Nat, n: Nat) -> Real:
    return sum(wk(a0, b0, x) * (wk(a1, b1, y) * wk(a2, b2, z)) if x + y + z == n else 0 for x in range(b0 + 1) for y in range(b1 + 1) for z in range(b2 + 1))
@table(11, 11, 11, 11, 11, 11, 11)
def amT(n: Nat, a0: Nat, a1: Nat, a2: Nat, b0: Nat, b1: Nat, b2: Nat) -> Real:
    return amD(a0, a1, a2, b0, b1, b2, n) if a0 + a1 + a2 < 11 and b0 + b1 + b2 < 11 else 0
def am(n: Nat, a0: Nat, a1: Nat, a2: Nat, b0: Nat, b1: Nat, b2: Nat) -> Real:
    return amT(n, a0, a1, a2, b0, b1, b2) if a0 + a1 + a2 < 11 and b0 + b1 + b2 < 11 else amD(a0, a1, a2, b0, b1, b2, n)
@table(11, 36, 36, 11, 11, 11)
def am2T(n: Nat, w: Nat, x: Nat, a0: Nat, a1: Nat, a2: Nat) -> Real:
    return sum(aC(w, k) * sum(aC(x, m) * am(n, a0, a1, a2, aT(w, k, 0) + aT(x, m, 0), aT(w, k, 1) + aT(x, m, 1), aT(w, k, 2) + aT(x, m, 2)) for m in range(aN(x))) for k in range(aN(w))) if a0 + a1 + a2 < 11 else 0
def am2(n: Nat, w: Nat, x: Nat, a0: Nat, a1: Nat, a2: Nat) -> Real:
    return am2T(n, w, x, a0, a1, a2) if a0 + a1 + a2 < 11 else sum(aC(w, k) * sum(aC(x, m) * am(n, a0, a1, a2, aT(w, k, 0) + aT(x, m, 0), aT(w, k, 1) + aT(x, m, 1), aT(w, k, 2) + aT(x, m, 2)) for m in range(aN(x))) for k in range(aN(w)))
def an4(u: Nat, v: Nat, w: Nat, x: Nat, n: Nat) -> Real:
    return sum(aC(u, i) * sum(aC(v, j) * am2(n, w, x, aT(u, i, 0) + aT(v, j, 0), aT(u, i, 1) + aT(v, j, 1), aT(u, i, 2) + aT(v, j, 2)) for j in range(aN(v))) for i in range(aN(u)))
def akRes(i: Nat, j: Nat, k: Nat, m: Nat, a: Nat, b: Nat, n: Nat) -> Nat:
    @table(2 * k + 1, 2 * m + 1)
    def T(c: Nat, d: Nat) -> Real:
        return an4(i * i + a, k * k + c, j * j + b, m * m + d, n)
    return sum(0 if akDen(e, i, j, k, m, n) * (0 if chOk(e, k, m) == 0 else sum(chU(e, k, m, M, c, d) * T(c, d) for c in range(2 * k + 1) for d in range(2 * m + 1)))
        == akNum(e, i, j, k, m, n) * (cU(e, i, j, M, a, b) * (chN(i, a) * chN(j, b))) else 1 for e in range(nCh()) for M in range(chD(e)))
def chIn(i: Nat, j: Nat, e: Nat, M: Nat, f: Nat, N: Nat) -> Real:
    return chW(e, M) * sum(cU(e, i, j, M, a, b) * (cU(f, i, j, N, a, b) * (chN(i, a) * chN(j, b))) for a in range(2 * i + 1) for b in range(2 * j + 1))
@table(nCh(), 6, 6, 6, 6, 11)
def aK(e: Nat, i: Nat, j: Nat, k: Nat, m: Nat, n: Nat) -> Real:
    return akNum(e, i, j, k, m, n) / akDen(e, i, j, k, m, n) * chIn(i, j, e, 0, e, 0)
@table(36, 36)
def an2(u: Nat, v: Nat) -> Real:
    return sum(aC(u, i) * sum(aC(v, j) * (real(mom(aT(u, i, 0) + aT(v, j, 0))) * mom(aT(u, i, 1) + aT(v, j, 1)) * mom(aT(u, i, 2) + aT(v, j, 2))) for j in range(aN(v))) for i in range(aN(u)))
assert all(0 < chW(e, M) for e in range(nCh()) for M in range(chD(e)))
assert all(0 < rcDen(0, i, j, k, m, e) and 0 < rcDen(1, i, j, k, m, e) and all(0 < akDen(e, i, j, k, m, n) for n in range(11))
    for e in range(nCh()) for i in range(6) for j in range(6) for k in range(6) for m in range(6))
assert all(rcRes(x // 6, x % 6, k, m, a, b, c, d) == 0 for x in range(36) for k in range(6) for m in range(6)
    for a in range(2 * (x // 6) + 1) for b in range(2 * (x % 6) + 1) for c in range(2 * k + 1) for d in range(2 * m + 1))
assert all(akRes(i, j, k, m, a, b, n) == 0 for n in range(11) for i in range(6) for j in range(6) for k in range(6) for m in range(6) for a in range(2 * i + 1) for b in range(2 * j + 1))
assert all(chIn(i, j, e, M, f, N) == (chIn(i, j, e, 0, e, 0) if e == f and M == N else 0) for e in range(nCh()) for M in range(chD(e))
    for f in range(nCh()) for N in range(chD(f)) for i in range(6) for j in range(6))
assert all(i * i + a < aHarm() and i * i + a < aCount() and aD(i * i + a) == i and
    all((i == j and a == b) or an2(i * i + a, j * j + b) == 0 for j in range(6) for b in range(2 * j + 1)) for i in range(6) for a in range(2 * i + 1))

def kN(x0: Nat) -> Nat: ...
def kB(x0: Nat) -> Real: ...
def kP(x0: Nat, x1: Nat) -> Real: ...
def eta() -> Real: ...
def fW() -> Nat: ...
def fK() -> Nat: ...
def gridN(x0: Nat) -> Nat: ...
def gridX(x0: Nat, x1: Nat) -> Real: ...
def gridD(x0: Nat, x1: Nat, x2: Nat) -> Nat: ...
def envV(x0: Nat, x1: Nat) -> Nat: ...
def sgW(x0: Nat) -> Real: ...
def sgQ(x0: Nat) -> Real: ...
def nE() -> Nat: ...
def nY() -> Nat: ...
def nChi() -> Nat: ...
def chiA() -> Real: ...
def onA(x0: Nat, x1: Nat, x2: Nat) -> Real: ...
def kPoly(b: Nat, s: Real) -> Real:
    y = 1 - exp(-kB(b) * s)
    return sum(kP(b, j) * y ** j for j in range(kN(b) + 1))
@table(4, 24)
def kC(b: Nat, i: Nat) -> Real:
    return sum(kP(b, j) * (choose(j, i) * (-1) ** i) for j in range(kN(b) + 1))
assert all(0 <= kB(b) and 0 < kP(b, 0) and all(0 <= kP(b, j) for j in range(kN(b) + 1)) for b in range(4))
assert fW() < gCount() and fK() < gCount()
def both(x: Real, y: Real) -> Real:
    return max(x, 0) * y
assert 1 <= both(pFirst(fK(), cG(10), 0, 0, 0, mesh(0)) + kPoly(3, 0), pFirst(cG(10), fW(), 1, 0, 0, mesh(0)) + eta())
assert all(1 <= both(pLow(fK(), cG(10), 0, 0, 0, mesh(i), mesh(i + 1)) + kPoly(3, mesh(i)), pLow(cG(10), fW(), 1, 0, 0, mesh(i), mesh(i + 1)) + eta()) for i in range(meshN()))
assert 1 <= both(-pDown(fK(), cG(10), 0, 0, mesh(meshN())) + kPoly(3, mesh(meshN())), -pDown(cG(10), fW(), 1, 0, mesh(meshN())) + eta())
assert all(gridD(b, d, i) / 1000 < max(0, max(0 if i == 0 else gridX(d, i - 1) - posX(b, d), 0 if i == gridN(d) else posX(b, d) - gridX(d, i))) ** 2 if 0 < gridD(b, d, i) else i == i
    for b in range(3) for d in range(3) for i in range(gridN(d) + 1))
assert all(1000000 <= envV(b, n) * kPoly(b, n / 1000) for n in range(25001) for b in range(3))
assert all(sum(envV(b, min(25000, gridD(b, 0, i) + gridD(b, 1, j) + gridD(b, 2, k))) for b in range(3)) <= 1000000
    for i in range(gridN(0) + 1) for j in range(gridN(1) + 1) for k in range(gridN(2) + 1))
# Onsager's inequality. Reference charge j sits on nucleus j // 2.
def cloud(R: Real, S: Real) -> Real:
    return exp(-R / S) / sqrt(S) ** 3
def wW(e: Nat) -> Real:
    return 1 / gA(fW(), e)
def wQ(e: Nat) -> Real:
    return gC(fW(), e) * sqrt(wW(e)) ** 3
def sgC(j: Nat, e: Nat) -> Real:
    return wQ(e) * sgQ(j) / sqrt(wW(e) + sgW(j)) ** 3
assert 0 < chiA() and all(0 <= sgW(j) for j in range(10)) and all(0 < gA(fW(), e) and 0 <= gC(fW(), e) and (nE() <= e or wW(e) / 2 < 1 / chiA()) for e in range(gN(fW())))
assert all(gN(cG(b)) == gN(fW()) * 2 and cP(b, 0) == -nucZ(b) and cP(b, 2) == 0 and all(-gC(cG(b), p) <= sgC(b * 2 + p % 2, p // 2) and
    0 <= -gC(cG(b), p) * (gA(cG(b), p) - 1 / (wW(p // 2) + sgW(b * 2 + p % 2))) for p in range(gN(fW()) * 2)) for b in range(5))
sgE = sum(wQ(e) * sum(sgQ(i) * cloud(dist2(i // 2, j // 2), wW(e) + sgW(i) + sgW(j)) * sgQ(j) for i in range(10) for j in range(10)) / 2 for e in range(gN(fW())))
def onB(e: Nat, k: Nat, L: Nat) -> Real:
    return onA(e, k, L) if e < nE() else 0
def onW(e: Nat) -> Real:
    return 1 / chiA() - wW(e) / 2 if e < nE() else 1
@table(gN(fW()), nChi(), nChi())
def onG(e: Nat, L: Nat, K: Nat) -> Real:
    return cloud(dist2(5 + L, 5 + K), onW(e) + onW(e))
@table(nY(), nChi())
def onR(k: Nat, L: Nat) -> Real:
    return sum(wQ(e) * onB(e, k, L) for e in range(gN(fW()))) / 2
assert psd(nY(), lambda k, m: (real(2) if k == m else 0) - sum(wQ(e) * sum(onB(e, k, L) * onG(e, L, K) * onB(e, m, K) for L in range(nChi()) for K in range(nChi())) for e in range(gN(fW()))))

def chS(x0: Nat) -> Nat: ...
def bN(x0: Nat) -> Nat: ...
def bMax() -> Nat: ...
def bL(x0: Nat, x1: Nat) -> Nat: ...
def bF(x0: Nat, x1: Nat, x2: Nat) -> Nat: ...
def bR(x0: Nat, x1: Nat) -> Nat: ...
def bE(x0: Nat, x1: Nat) -> Real: ...
def bPid(x0: Nat, x1: Nat) -> Nat: ...
def bPairs() -> Nat: ...
def bE1(x0: Nat) -> Nat: ...
def bE2(x0: Nat) -> Nat: ...
def bLim(x0: Nat, x1: Nat) -> Nat: ...
def bSz(x0: Nat, x1: Nat) -> Nat: ...
def bP(x0: Nat, x1: Nat, x2: Nat) -> Nat: ...
def bQ(x0: Nat, x1: Nat, x2: Nat) -> Nat: ...
def bPos(x0: Nat, x1: Nat, x2: Nat, x3: Nat) -> Nat: ...
def bCols() -> Nat: ...
def bOff(x0: Nat, x1: Nat) -> Nat: ...
def rowB(x0: Nat) -> Nat: ...
def rowE(x0: Nat) -> Nat: ...
def xOff(x0: Nat, x1: Nat, x2: Nat) -> Nat: ...
def xV0(x0: Nat) -> Nat: ...
def xV1(x0: Nat) -> Nat: ...
def xI(x0: Nat, x1: Nat) -> Nat: ...
def xS(x0: Nat, x1: Nat) -> Real: ...
def xG(x0: Nat, x1: Nat) -> Real: ...
def xB(x0: Nat, x1: Nat) -> Real: ...
def xC(x0: Nat, x1: Nat, x2: Nat, x3: Nat) -> Real: ...
def yD(x0: Nat, x1: Nat, x2: Nat) -> Real: ...
def nQ() -> Nat: ...
def nM() -> Nat: ...
def mV(x0: Nat, x1: Nat) -> Real: ...
def bRow(b: Nat, e: Nat, p: Nat, q: Nat) -> Nat:
    return bOff(b, e) + bPos(b, e, p, q)
# The certificate: matrices 0 and 1 are for the singlet and triplet G conditions, and 2 and 3 for the two parts of Q.
def xV(i: Nat) -> Real:
    v = xV0(i) + 256 * xV1(i)
    return real(v // 2) if v % 2 == 0 else -real(v // 2 + 1)
def xPart(k: Nat, b: Nat, e: Nat, r: Nat, s: Nat) -> Real:
    i = max(xI(k, r), xI(k, s))
    j = min(xI(k, r), xI(k, s))
    return xS(k, r) * xS(k, s) * (xG(k, r) if i == j else xV(xOff(k, b, e) + i * (i - 1) // 2 + j))
def xM(k: Nat, b: Nat, e: Nat, p: Nat, q: Nat, r: Nat, t: Nat) -> Real:
    return 0 if bSz(b, e) <= bPos(b, e, p, q) or bSz(b, e) <= bPos(b, e, r, t) else xPart(k, b, e, bRow(b, e, p, q), bRow(b, e, r, t)) if k < 2 else (
        xPart(2, b, e, bRow(b, e, p, q), bRow(b, e, r, t)) + xPart(3, b, e, bRow(b, e, p, q), bRow(b, e, r, t)))
def xL(k: Nat, b: Nat, e: Nat, i: Nat, j: Nat) -> Real:
    return xM(k, b, e, bP(b, e, i), bQ(b, e, i), bP(b, e, j), bQ(b, e, j))
def xBo(b: Nat, e: Nat, p: Nat, q: Nat, M: Nat) -> Real:
    return 0 if bSz(b, e) <= bPos(b, e, p, q) else xB(bRow(b, e, p, q), M)
@table(bN(3), bN(3), nY())
def yA(p: Nat, q: Nat, k: Nat) -> Real:
    return yD(k, p, q) - yD(k, q, p)
def xE(b: Nat, e: Nat, i: Nat, j: Nat) -> Real:
    return (-sum(yA(bP(3, 0, i), bQ(3, 0, i), k) * yA(bP(3, 0, j), bQ(3, 0, j), k) for k in range(nY())) if e == 0 else 0) if b == 3 else 0
def bC(b: Nat, p: Nat, e: Nat) -> Real:
    return rK(bR(b, p), e)
assert nQ() <= fCount() and all(bL(b, p) < 6 and all(bF(b, p, a) < nQ() for a in range(2 * bL(b, p) + 1)) for b in range(4) for p in range(bN(b)))
assert all(fN(bF(b, p, a)) == 1 and fC(bF(b, p, a), 0) == 1 and oR(fI(bF(b, p, a), 0)) == bR(b, p) and oC(fI(bF(b, p, a), 0)) == b and oU(fI(bF(b, p, a), 0)) == bL(b, p) * bL(b, p) + a and rP(bR(b, p)) == bL(b, p)
    for b in range(3) for p in range(bN(b)) for a in range(2 * bL(b, p) + 1))
assert all(e < 13 and shA(rS(bR(b, p), e)) == bE(b, e) for b in range(3) for p in range(bN(b)) for e in range(rN(bR(b, p))))
assert all(0 < bE(b, e) and bE(b, bE1(bPid(e, f))) + bE(b, bE2(bPid(e, f))) == bE(b, e) + bE(b, f) for b in range(3) for e in range(13) for f in range(13))
assert all(all(bP(b, e, i) < bN(b) and bQ(b, e, i) < bN(b) and bPos(b, e, bP(b, e, i), bQ(b, e, i)) == i and rowB(bOff(b, e) + i) == b and rowE(bOff(b, e) + i) == e for i in range(bSz(b, e))) and
    all(chOk(e, bL(b, p), bL(b, q)) == 0 or (bPos(b, e, p, q) < bSz(b, e) and bP(b, e, bPos(b, e, p, q)) == p and bQ(b, e, bPos(b, e, p, q)) == q) for p in range(bN(b)) for q in range(bN(b)))
    for b in range(4) for e in range(nCh()))
assert 0 < nCh() and chD(0) == 1 and chW(0, 0) == 1 and cU(0, 0, 0, 0, 0, 0) == 1 and all(bL(3, p) == 0 for p in range(bN(3)))
assert all(e == 0 or (psd(bSz(b, e), lambda i, j: xL(1, b, e, i, j)) and psd(bSz(b, e), lambda i, j: xL(2, b, e, i, j)) and
    psd(bSz(b, e) + chD(e), lambda i, j: (xL(0, b, e, i, j) + xE(b, e, i, j) if j < bSz(b, e) else xBo(b, e, bP(b, e, i), bQ(b, e, i), j - bSz(b, e))) if i < bSz(b, e) else
        0 if j < bSz(b, e) else xC(b, e, i - bSz(b, e), j - bSz(b, e)))) for e in range(nCh()) for b in range(4)) and all(psd(bSz(b, 0), lambda i, j: xL(1, b, 0, i, j)) and psd(bSz(b, 0), lambda i, j: xL(2, b, 0, i, j)) and
    psd(bSz(b, 0) + chD(0), lambda i, j: (xL(0, b, 0, i, j) + xE(b, 0, i, j) if j < bSz(b, 0) else xBo(b, 0, bP(b, 0, i), bQ(b, 0, i), j - bSz(b, 0))) if i < bSz(b, 0) else
        0 if j < bSz(b, 0) else xC(b, 0, i - bSz(b, 0), j - bSz(b, 0))) for b in range(4))
nK = gN(fK()) + (kN(3) + 1)
@table(nK)
def kkA(k: Nat) -> Real:
    return gA(fK(), k) if k < gN(fK()) else (k - gN(fK())) * kB(3)
@table(nK)
def kkC(k: Nat) -> Real:
    return gC(fK(), k) if k < gN(fK()) else kC(3, k - gN(fK()))
@table(3, bLim(2, 0), bLim(2, 0), nK, max(kN(0), max(kN(1), kN(2))) + 1, 3)
def kParT(b: Nat, x: Nat, y: Nat, k: Nat, i: Nat, w: Nat) -> Real:
    return wPar(bE(b, bE1(x)) + bE(b, bE2(x)), bE(b, bE1(y)) + bE(b, bE2(y)), kkA(k), i * kB(b), w) if i <= kN(b) else 0
def kPar(b: Nat, x: Nat, y: Nat, k: Nat, i: Nat, w: Nat) -> Real:
    return kParT(b, x, y, k, i, w) if i <= kN(b) else wPar(bE(b, bE1(x)) + bE(b, bE2(x)), bE(b, bE1(y)) + bE(b, bE2(y)), kkA(k), i * kB(b), w)
def pwm(x: Real, n: Nat, c: Real) -> Real:
    return c if n == 0 else c * x if n == 1 else pwm(x * x, n // 2, c) if n % 2 == 0 else pwm(x * x, n // 2, c * x)
@table(3, bLim(2, 0), bLim(2, 0), nK, max(kN(0), max(kN(1), kN(2))) + 1)
def kPreT(b: Nat, x: Nat, y: Nat, k: Nat, i: Nat) -> Real:
    return kC(b, i) * (kPar(b, x, y, k, i, 0) * kPar(b, x, y, k, i, 1)) ** 3 if i <= kN(b) else 0
def kPre(b: Nat, x: Nat, y: Nat, k: Nat, i: Nat) -> Real:
    return kPreT(b, x, y, k, i) if i <= kN(b) else kC(b, i) * (kPar(b, x, y, k, i, 0) * kPar(b, x, y, k, i, 1)) ** 3
@table(3, bLim(2, 0), bLim(2, 0), 11, nK, max(kN(0), max(kN(1), kN(2))) + 1)
def kPowT(b: Nat, x: Nat, y: Nat, D: Nat, k: Nat, i: Nat) -> Real:
    return pwm(kPar(b, x, y, k, i, 0), D, kPre(b, x, y, k, i)) if i <= kN(b) and x < bLim(b, D) else 0
def kPow(b: Nat, x: Nat, y: Nat, D: Nat, k: Nat, i: Nat) -> Real:
    return kPowT(b, x, y, D, k, i) if i <= kN(b) and x < bLim(b, D) else pwm(kPar(b, x, y, k, i, 0), D, kPre(b, x, y, k, i))
def kRd(b: Nat, x: Nat, y: Nat, D: Nat, E: Nat, n: Nat) -> Real:
    return sum(kkC(k) * sum(pwm(kPar(b, x, y, k, i, 1), E, pwm(kPar(b, x, y, k, i, 2), n, kPow(b, x, y, D, k, i))) for i in range(kN(b) + 1)) for k in range(nK))
@table(3, bLim(2, 0), bLim(2, 0), 11, 11, 11)
def kRT(b: Nat, x: Nat, y: Nat, D: Nat, E: Nat, n: Nat) -> Real:
    return kRd(b, x, y, D, E, n) if (D + E) % 2 == 0 and (E + n) % 2 == 0 and n <= E and x < bLim(b, D) and y < bLim(b, E) else 0
def kR(b: Nat, x: Nat, y: Nat, D: Nat, E: Nat, n: Nat) -> Real:
    return kRT(b, x, y, D, E, n) if (D + E) % 2 == 0 and (E + n) % 2 == 0 and n <= E and x < bLim(b, D) and y < bLim(b, E) else kRd(b, x, y, D, E, n)
def kHd(b: Nat, q: Nat, t: Nat, D: Nat, n: Nat, x: Nat) -> Real:
    return sum(bC(b, q, e) * sum(bC(b, t, f) * kR(b, x, bPid(e, f), D, bL(b, q) + bL(b, t), n) for f in range(rN(bR(b, t)))) for e in range(rN(bR(b, q))))
@table(3, bMax(), bMax(), 11, 11, bLim(2, 0))
def kHT(b: Nat, q: Nat, t: Nat, D: Nat, n: Nat, x: Nat) -> Real:
    return kHd(b, q, t, D, n, x) if q < bN(b) and t < bN(b) and (D + n) % 2 == 0 and (bL(b, q) + bL(b, t) + n) % 2 == 0 and n <= bL(b, q) + bL(b, t) and x < bLim(b, D) else 0
def kH(b: Nat, q: Nat, t: Nat, D: Nat, n: Nat, x: Nat) -> Real:
    return kHT(b, q, t, D, n, x) if q < bN(b) and t < bN(b) and (D + n) % 2 == 0 and (bL(b, q) + bL(b, t) + n) % 2 == 0 and n <= bL(b, q) + bL(b, t) and x < bLim(b, D) else kHd(b, q, t, D, n, x)
def kFull(b: Nat, p: Nat, q: Nat, r: Nat, t: Nat, n: Nat) -> Real:
    return sum(bC(b, p, e) * sum(bC(b, r, f) * kH(b, q, t, bL(b, p) + bL(b, r), n, bPid(e, f)) for f in range(rN(bR(b, r)))) for e in range(rN(bR(b, p))))
def kRed(b: Nat, e: Nat, p: Nat, q: Nat, r: Nat, t: Nat) -> Real:
    return twoPi3 * sum(0 if aK(e, bL(b, p), bL(b, q), bL(b, r), bL(b, t), n) == 0 else kFull(b, p, q, r, t, n) * aK(e, bL(b, p), bL(b, q), bL(b, r), bL(b, t), n) for n in range(11))
def dRed(b: Nat, f: Nat, p: Nat, q: Nat, r: Nat, t: Nat) -> Real:
    return (xM(2, b, f, p, q, r, t) + sum(0 if chOk(e, bL(b, p), bL(b, r)) * chOk(e, bL(b, t), bL(b, q)) == 0 else (xM(0, b, e, p, r, t, q) - xM(1, b, e, p, r, t, q)) * rc0(e, f, bL(b, p), bL(b, q), bL(b, r), bL(b, t)) for e in range(nCh()))
        - sum(0 if chOk(e, bL(b, p), bL(b, t)) * chOk(e, bL(b, r), bL(b, q)) == 0 else xM(1, b, e, p, t, r, q) * rc1(e, f, bL(b, p), bL(b, q), bL(b, r), bL(b, t)) for e in range(nCh()))
        - sum(0 if chOk(e, bL(b, q), bL(b, r)) * chOk(e, bL(b, t), bL(b, p)) == 0 else xM(1, b, e, q, r, t, p) * rc1(e, f, bL(b, q), bL(b, p), bL(b, t), bL(b, r)) for e in range(nCh())))
def kL(b: Nat, e: Nat, i: Nat, j: Nat) -> Real:
    return kRed(b, e, bP(b, e, i), bQ(b, e, i), bP(b, e, j), bQ(b, e, j)) + (0.000000000001 if i == j else 0)
def dL(b: Nat, e: Nat, i: Nat, j: Nat) -> Real:
    return dRed(b, e, bP(b, e, i), bQ(b, e, i), bP(b, e, j), bQ(b, e, j)) + dRed(b, e, bP(b, e, j), bQ(b, e, j), bP(b, e, i), bQ(b, e, i))
def kdL(b: Nat, e: Nat, i: Nat, j: Nat) -> Real:
    return kL(b, e, i, j) if j <= i else dL(b, e, i, j)
@table(bOff(3, 0), bCols())
def kdT(r: Nat, j: Nat) -> Real:
    return kdL(rowB(r), rowE(r), r - bOff(rowB(r), rowE(r)), j) if j < bSz(rowB(r), rowE(r)) else 0
def kS(b: Nat, e: Nat, i: Nat, j: Nat) -> Real:
    return kdT(bOff(b, e) + i, j) if j <= i else kdT(bOff(b, e) + j, i)
def dS(b: Nat, e: Nat, i: Nat, j: Nat) -> Real:
    return dL(b, e, i, j) if i == j else kdT(bOff(b, e) + j, i) if j <= i else kdT(bOff(b, e) + i, j)
@table(bOff(3, 0), bCols())
def kT(r: Nat, j: Nat) -> Real:
    return kS(rowB(r), rowE(r), r - bOff(rowB(r), rowE(r)), j) if j < bSz(rowB(r), rowE(r)) else 0
@table(bOff(3, 0), bCols())
def dT(r: Nat, j: Nat) -> Real:
    return dS(rowB(r), rowE(r), r - bOff(rowB(r), rowE(r)), j) if j < bSz(rowB(r), rowE(r)) else 0
@table(bOff(3, 0), bCols())
def dkT(r: Nat, a: Nat) -> Real:
    s = bOff(rowB(r), rowE(r)) + a
    return sum(dT(s, c) * kT(r, c) for c in range(bSz(rowB(r), rowE(r)))) if a < bSz(rowB(r), rowE(r)) else 0
def kdk(r: Nat, s: Nat, n: Nat) -> Real:
    return sum(kT(r, a) * dkT(s, a) for a in range(n))
assert all(psd(bSz(b, e), lambda i, j: kT(bOff(b, e) + i, j) - (0 if i < j else (real(1) if i == j else 2) * kdk(bOff(b, e) + i, bOff(b, e) + j, bSz(b, e)))) for e in range(nCh()) for b in range(3))
assert all(e == 0 or bSz(3, e) == 0 for e in range(nCh())) and psd(bSz(3, 0), lambda i, j: -1 * dRed(3, 0, bP(3, 0, i), bQ(3, 0, i), bP(3, 0, j), bQ(3, 0, j)))
@table(4, bMax(), bMax())
def bSr(b: Nat, p: Nat, q: Nat) -> Real:
    return 0 if bN(b) <= p or bN(b) <= q else gram0(bF(3, p, 0), bF(3, q, 0)) if b == 3 else sum(bC(b, p, e) * sum(bC(b, q, f) *
        (sqrt(2 * pi) ** 3 * (1 / sqrt(2 * (bE(b, e) + bE(b, f)))) ** (bL(b, p) + bL(b, q) + 3)) for f in range(rN(bR(b, q)))) for e in range(rN(bR(b, p))))
assert an2(0, 0) == 1
assert all(cU(e, j, i, M, c, a) == (-1) ** chS(e) * cU(e, i, j, M, a, c) for e in range(nCh()) for M in range(chD(e)) for i in range(6) for j in range(6) for a in range(2 * i + 1) for c in range(2 * j + 1))
def xK(k: Nat, b: Nat, e: Nat, p: Nat, q: Nat, r: Nat, t: Nat) -> Real:
    return (xM(0, b, e, p, q, r, t) + 3 * xM(1, b, e, p, q, r, t) if k == 0 else xM(2, b, e, p, q, r, t) if k == 1 else
        xM(2, b, e, q, p, t, r) if k == 2 else xM(2, b, e, p, q, t, r) if k == 3 else xM(2, b, e, q, p, r, t))
@table(5, 6, 6, 11, 11, nCh(), 6)
def pTr(k: Nat, i: Nat, j: Nat, a: Nat, c: Nat, e: Nat, l: Nat) -> Real:
    return sum((cPr(e, i, l, j, l, a, y, c, y) if k < 2 else cPr(e, l, i, l, j, y, a, y, c) if k == 2 else cPr(e, i, l, l, j, a, y, y, c) if k == 3 else
        cPr(e, l, i, j, l, y, a, c, y)) * an2(l * l + y, l * l + y) for y in range(2 * l + 1))
@table(5, 4, bMax(), bMax(), nCh(), bMax())
def xTrT(k: Nat, b: Nat, p: Nat, r: Nat, e: Nat, q: Nat) -> Real:
    return sum(xK(k, b, e, p, q, r, t) * bSr(b, q, t) if bL(b, q) == bL(b, t) else 0 for t in range(bN(b))) if p < bN(b) and q < bN(b) and r < bN(b) else 0
def xTr(k: Nat, b: Nat, p: Nat, r: Nat, e: Nat, q: Nat) -> Real:
    return xTrT(k, b, p, r, e, q) if p < bN(b) and q < bN(b) and r < bN(b) else sum(xK(k, b, e, p, q, r, t) * bSr(b, q, t) if bL(b, q) == bL(b, t) else 0 for t in range(bN(b)))
def obK(k: Nat, b: Nat, p: Nat, r: Nat, a: Nat, c: Nat) -> Real:
    return sum(xTr(k, b, p, r, e, q) * pTr(k, bL(b, p), bL(b, r), a, c, e, bL(b, q)) for e in range(nCh()) for q in range(bN(b)))
def oQ(b: Nat, p: Nat, r: Nat, a: Nat, c: Nat) -> Real:
    return 2 * obK(1, b, p, r, a, c) + 2 * obK(2, b, p, r, a, c) - obK(3, b, p, r, a, c) - obK(4, b, p, r, a, c)
def oB(b: Nat, p: Nat, r: Nat, a: Nat, c: Nat) -> Real:
    return obK(0, b, p, r, a, c) - oQ(b, p, r, a, c) + sum(chW(e, M) * xBo(b, e, p, r, M) * cU(e, bL(b, p), bL(b, r), M, a, c) for e in range(nCh()) for M in range(chD(e)))
def bConst(b: Nat) -> Real:
    return sum(oQ(b, p, r, a, c) * (bSr(b, p, r) * an2(bL(b, p) * bL(b, p) + a, bL(b, p) * bL(b, p) + a)) if bL(b, p) == bL(b, r) and a == c else 0
        for p in range(bN(b)) for r in range(bN(b)) for a in range(2 * bL(b, p) + 1) for c in range(2 * bL(b, r) + 1)) + sum(chW(e, M) * xC(b, e, M, M) for e in range(nCh()) for M in range(chD(e)))
@table(nQ(), nQ())
def oAll(i: Nat, j: Nat) -> Real:
    return sum(sum(oB(b, p, r, a, c) if bF(b, r, c) == j else 0 for r in range(bN(b)) for c in range(2 * bL(b, r) + 1)) if bF(b, p, a) == i else 0
        for b in range(4) for p in range(bN(b)) for a in range(2 * bL(b, p) + 1))
def mM(i: Nat, j: Nat) -> Real:
    return sum(mV(i, k) * mV(j, k) for k in range(nM()))

def grpD(x0: Nat) -> Nat: ...
def n0() -> Nat: ...
def nS0() -> Nat: ...
def nSv() -> Nat: ...
def nVp() -> Nat: ...
def nW() -> Nat: ...
def wA(x0: Nat) -> Real: ...
def wB(x0: Nat) -> Nat: ...
def wOff(x0: Nat) -> Nat: ...
def shL(x0: Nat) -> Nat: ...
def nRf() -> Nat: ...
def mA(k: Nat) -> Real:
    return wA(k) if k < nW() else chiA() if k < nW() + nChi() else abs(wA(k))
def mB(k: Nat) -> Nat:
    return wB(k) if k < nW() else 5 + (k - nW()) if k < nW() + nChi() else wB(k)
@table(n0())
def pS(m: Nat) -> Nat:
    return rS(oR(m), 0)
@table(n0(), 3)
def pT(m: Nat, d: Nat) -> Nat:
    return aT(oU(m), 0, d)
assert all(m < oCount() and rN(oR(m)) == 1 and rC(oR(m), 0) == 1 and aN(oU(m)) == 1 and aC(oU(m), 0) == 1 for m in range(n0()))
assert all(0 <= wA(k) for k in range(nW()))
assert all(wOff(b) + j < nW() and wB(wOff(b) + j) == b and wA(wOff(b) + j) == gA(cF(13 + b), j) for b in range(5) for j in range(gN(cF(13 + b))))
assert 0 < nVp() and nVp() <= n0() and all(fN(bF(3, q, 0)) == nVp() and all(fI(bF(3, q, 0), i) == i for i in range(nVp())) for q in range(bN(3)))
assert all(mB(wOff(5 + b) + j) == b and mA(wOff(5 + b) + j) == gA(cF(b), j) for b in range(5) for j in range(gN(cF(b))))
assert all(cG(13 + b) == cF(b) and cP(13 + b, 0) == 0 and cP(13 + b, 1) == 0 and cP(13 + b, 2) == 0 and cP(13 + b, 3) <= 0.000000000001 and gN(cG(5 + b)) == gN(cF(13 + b)) + gN(cF(b)) and
    all(gA(cG(5 + b), j) == gA(cF(13 + b), j) and gC(cG(5 + b), j) == 64 * gC(cF(13 + b), j) for j in range(gN(cF(13 + b)))) and
    all(gA(cG(5 + b), gN(cF(13 + b)) + j) == gA(cF(b), j) and gC(cG(5 + b), gN(cF(13 + b)) + j) == -63 * gC(cF(b), j) for j in range(gN(cF(b)))) for b in range(5))
@table(nW())
def wC(k: Nat) -> Real:
    return sum(gC(cF(13 + b), j) if wOff(b) + j == k else 0 for b in range(5) for j in range(gN(cF(13 + b))))
@table(wOff(10), nS0(), 3)
def pP(k: Nat, s: Nat, d: Nat) -> Real:
    return (shA(s) * posX(shC(s), d) + mA(k) * posX(mB(k), d)) / (shA(s) + mA(k))
@table(wOff(10), n0(), 3, 4)
def pE(k: Nat, m: Nat, d: Nat, t: Nat) -> Real:
    i = pT(m, d)
    a = shA(pS(m))
    return sum(gcT(i, j) * (-2 * a) ** (i - j) * (-1) ** (i - 2 * j) * qm_product(a, posX(shC(pS(m)), d), i - 2 * j, mA(k), posX(mB(k), d), 0, t) for j in range(i // 2 + 1))
@table(wOff(10), n0(), 3, 4)
def pF(k: Nat, m: Nat, d: Nat, t: Nat) -> Real:
    return (-1) ** t * pE(k, m, d, t)
def rad22(k: Nat, s: Nat, l: Nat, r: Nat, n: Nat) -> Real:
    return hrad(1, shA(s) + mA(k), shA(r) + mA(l), (pP(k, s, 0) - pP(l, r, 0)) ** 2 + (pP(k, s, 1) - pP(l, r, 1)) ** 2 + (pP(k, s, 2) - pP(l, r, 2)) ** 2, n)
@table(nW(), nS0(), nW(), nS0(), 5)
def radWT(k: Nat, s: Nat, l: Nat, r: Nat, n: Nat) -> Real:
    return rad22(k, s, l, r, n) if n < 5 and n <= shL(s) + shL(r) and r <= s and (1 if shC(s) == 2 or shC(s) == 4 else 0) == (1 if shC(r) == 2 or shC(r) == 4 else 0) else 0
def radW(k: Nat, s: Nat, l: Nat, r: Nat, n: Nat) -> Real:
    return radWT(k, s, l, r, n) if n < 5 and n <= shL(s) + shL(r) and r <= s and (1 if shC(s) == 2 or shC(s) == 4 else 0) == (1 if shC(r) == 2 or shC(r) == 4 else 0) else rad22(k, s, l, r, n)
@table(nChi(), nSv(), nChi(), nSv(), 5)
def radCT(k: Nat, s: Nat, l: Nat, r: Nat, n: Nat) -> Real:
    return rad22(nW() + k, s, nW() + l, r, n) if n < 5 and n <= shL(s) + shL(r) and l <= k else 0
def radC(k: Nat, s: Nat, l: Nat, r: Nat, n: Nat) -> Real:
    return radCT(k, s, l, r, n) if n < 5 and n <= shL(s) + shL(r) and l <= k else rad22(nW() + k, s, nW() + l, r, n)
def rrW(k: Nat, s: Nat, l: Nat, r: Nat, t: Nat, u: Nat, v: Nat, x: Real, y: Real, z: Real) -> Real:
    def f3(n2: Nat) -> Real:
        return radW(k, s, l, r, n2 + (0)) if v == 0 else z * radW(k, s, l, r, n2 + (1)) if v == 1 else z * z * radW(k, s, l, r, n2 + (2)) + radW(k, s, l, r, n2 + (1)) if v == 2 else sum(gq(v, i3, z) * radW(k, s, l, r, n2 + (v - i3)) for i3 in range(v // 2 + 1))
    def f2(n1: Nat) -> Real:
        return f3(n1 + (0)) if u == 0 else y * f3(n1 + (1)) if u == 1 else y * y * f3(n1 + (2)) + f3(n1 + (1)) if u == 2 else sum(gq(u, i2, y) * f3(n1 + (u - i2)) for i2 in range(u // 2 + 1))
    return f2(0) if t == 0 else x * f2(1) if t == 1 else x * x * f2(2) + f2(1) if t == 2 else sum(gq(t, i1, x) * f2(t - i1) for i1 in range(t // 2 + 1))
def qW(k: Nat, m: Nat, l: Nat, n: Nat) -> Real:
    s = pS(m)
    r = pS(n)
    x = pP(k, s, 0) - pP(l, r, 0)
    y = pP(k, s, 1) - pP(l, r, 1)
    z = pP(k, s, 2) - pP(l, r, 2)
    def e5(t: Nat, u: Nat, v: Nat, a: Nat, b: Nat) -> Real:
        return pF(l, n, 2, 0) * rrW(k, s, l, r, t + a, u + b, v + 0, x, y, z) if pT(n, 2) == 0 else sum(pF(l, n, 2, c) * rrW(k, s, l, r, t + a, u + b, v + c, x, y, z) for c in range(pT(n, 2) + 1))
    def e4(t: Nat, u: Nat, v: Nat, a: Nat) -> Real:
        return pF(l, n, 1, 0) * e5(t, u, v, a, 0) if pT(n, 1) == 0 else sum(pF(l, n, 1, b) * e5(t, u, v, a, b) for b in range(pT(n, 1) + 1))
    def e3(t: Nat, u: Nat, v: Nat) -> Real:
        return pF(l, n, 0, 0) * e4(t, u, v, 0) if pT(n, 0) == 0 else sum(pF(l, n, 0, a) * e4(t, u, v, a) for a in range(pT(n, 0) + 1))
    def e2(t: Nat, u: Nat) -> Real:
        return pE(k, m, 2, 0) * e3(t, u, 0) if pT(m, 2) == 0 else sum(pE(k, m, 2, v) * e3(t, u, v) for v in range(pT(m, 2) + 1))
    def e1(t: Nat) -> Real:
        return pE(k, m, 1, 0) * e2(t, 0) if pT(m, 1) == 0 else sum(pE(k, m, 1, u) * e2(t, u) for u in range(pT(m, 1) + 1))
    return pE(k, m, 0, 0) * e1(0) if pT(m, 0) == 0 else sum(pE(k, m, 0, t) * e1(t) for t in range(pT(m, 0) + 1))
def rrC(k: Nat, s: Nat, l: Nat, r: Nat, t: Nat, u: Nat, v: Nat, x: Real, y: Real, z: Real) -> Real:
    def f3(n2: Nat) -> Real:
        return radC(k, s, l, r, n2 + (0)) if v == 0 else z * radC(k, s, l, r, n2 + (1)) if v == 1 else z * z * radC(k, s, l, r, n2 + (2)) + radC(k, s, l, r, n2 + (1)) if v == 2 else sum(gq(v, i3, z) * radC(k, s, l, r, n2 + (v - i3)) for i3 in range(v // 2 + 1))
    def f2(n1: Nat) -> Real:
        return f3(n1 + (0)) if u == 0 else y * f3(n1 + (1)) if u == 1 else y * y * f3(n1 + (2)) + f3(n1 + (1)) if u == 2 else sum(gq(u, i2, y) * f3(n1 + (u - i2)) for i2 in range(u // 2 + 1))
    return f2(0) if t == 0 else x * f2(1) if t == 1 else x * x * f2(2) + f2(1) if t == 2 else sum(gq(t, i1, x) * f2(t - i1) for i1 in range(t // 2 + 1))
def qC(k: Nat, m: Nat, l: Nat, n: Nat) -> Real:
    s = pS(m)
    r = pS(n)
    x = pP(nW() + k, s, 0) - pP(nW() + l, r, 0)
    y = pP(nW() + k, s, 1) - pP(nW() + l, r, 1)
    z = pP(nW() + k, s, 2) - pP(nW() + l, r, 2)
    def e5(t: Nat, u: Nat, v: Nat, a: Nat, b: Nat) -> Real:
        return pF(nW() + l, n, 2, 0) * rrC(k, s, l, r, t + a, u + b, v + 0, x, y, z) if pT(n, 2) == 0 else sum(pF(nW() + l, n, 2, c) * rrC(k, s, l, r, t + a, u + b, v + c, x, y, z) for c in range(pT(n, 2) + 1))
    def e4(t: Nat, u: Nat, v: Nat, a: Nat) -> Real:
        return pF(nW() + l, n, 1, 0) * e5(t, u, v, a, 0) if pT(n, 1) == 0 else sum(pF(nW() + l, n, 1, b) * e5(t, u, v, a, b) for b in range(pT(n, 1) + 1))
    def e3(t: Nat, u: Nat, v: Nat) -> Real:
        return pF(nW() + l, n, 0, 0) * e4(t, u, v, 0) if pT(n, 0) == 0 else sum(pF(nW() + l, n, 0, a) * e4(t, u, v, a) for a in range(pT(n, 0) + 1))
    def e2(t: Nat, u: Nat) -> Real:
        return pE(nW() + k, m, 2, 0) * e3(t, u, 0) if pT(m, 2) == 0 else sum(pE(nW() + k, m, 2, v) * e3(t, u, v) for v in range(pT(m, 2) + 1))
    def e1(t: Nat) -> Real:
        return pE(nW() + k, m, 1, 0) * e2(t, 0) if pT(m, 1) == 0 else sum(pE(nW() + k, m, 1, u) * e2(t, u) for u in range(pT(m, 1) + 1))
    return pE(nW() + k, m, 0, 0) * e1(0) if pT(m, 0) == 0 else sum(pE(nW() + k, m, 0, t) * e1(t) for t in range(pT(m, 0) + 1))
def rad21d(g: Nat, k: Nat, s: Nat, r: Nat, n: Nat) -> Real:
    return sum(rC(r, e) * hrad(g, shA(s) + mA(k), shA(rS(r, e)), (pP(k, s, 0) - posX(shC(rS(r, e)), 0)) ** 2 + (pP(k, s, 1) - posX(shC(rS(r, e)), 1)) ** 2 + (pP(k, s, 2) - posX(shC(rS(r, e)), 2)) ** 2, n) for e in range(rN(r)))
@table(2, nW() + nChi(), nS0(), nRf(), 8)
def rad21T(g: Nat, k: Nat, s: Nat, r: Nat, n: Nat) -> Real:
    return rad21d(g, k, s, r, n) if k < nW() + nChi() and n <= shL(s) + rL(r) and (k < nW() or s < nSv()) else 0
def rad21(g: Nat, k: Nat, s: Nat, r: Nat, n: Nat) -> Real:
    return rad21T(g, k, s, r, n) if k < nW() + nChi() and n <= shL(s) + rL(r) and (k < nW() or s < nSv()) else rad21d(g, k, s, r, n)
def rr21(g: Nat, k: Nat, s: Nat, r: Nat, t: Nat, u: Nat, v: Nat, x: Real, y: Real, z: Real) -> Real:
    def f3(n2: Nat) -> Real:
        return rad21(g, k, s, r, n2 + (0)) if v == 0 else z * rad21(g, k, s, r, n2 + (1)) if v == 1 else z * z * rad21(g, k, s, r, n2 + (2)) + rad21(g, k, s, r, n2 + (1)) if v == 2 else sum(gq(v, i3, z) * rad21(g, k, s, r, n2 + (v - i3)) for i3 in range(v // 2 + 1))
    def f2(n1: Nat) -> Real:
        return f3(n1 + (0)) if u == 0 else y * f3(n1 + (1)) if u == 1 else y * y * f3(n1 + (2)) + f3(n1 + (1)) if u == 2 else sum(gq(u, i2, y) * f3(n1 + (u - i2)) for i2 in range(u // 2 + 1))
    return f2(0) if t == 0 else x * f2(1) if t == 1 else x * x * f2(2) + f2(1) if t == 2 else sum(gq(t, i1, x) * f2(t - i1) for i1 in range(t // 2 + 1))
def q21(g: Nat, k: Nat, m: Nat, o: Nat) -> Real:
    s = pS(m)
    r = oR(o)
    w = oU(o)
    x = pP(k, s, 0) - posX(oC(o), 0)
    y = pP(k, s, 1) - posX(oC(o), 1)
    z = pP(k, s, 2) - posX(oC(o), 2)
    return sum(pE(k, m, 0, t) * sum(pE(k, m, 1, u) * sum(pE(k, m, 2, v) * sum(aS(w, j) * rr21(g, k, s, r, t + aT(w, j, 0), u + aT(w, j, 1), v + aT(w, j, 2), x, y, z) for j in range(aN(w))) for v in range(pT(m, 2) + 1)) for u in range(pT(m, 1) + 1)) for t in range(pT(m, 0) + 1))
@table(bN(3), nChi(), bN(3))
def yL(p: Nat, L: Nat, q: Nat) -> Real:
    return sum(yA(p, q, k) * onR(k, L) for k in range(nY())) / sqrt(1 / chiA()) ** 3
@table(bN(3), nChi() * nVp())
def yC(p: Nat, m: Nat) -> Real:
    return sum(yL(p, m // nVp(), q) * fC(bF(3, q, 0), m % nVp()) for q in range(bN(3)))
@table(n0(), n0())
def gWWT(m: Nat, n: Nat) -> Real:
    return sum(wC(k) * sum(wC(l) * qW(k, m, l, n) for l in range(nW())) for k in range(nW())) if n <= m and grpD(m) == grpD(n) else 0
def gWW(m: Nat, n: Nat) -> Real:
    return gWWT(m, n) if n <= m and grpD(m) == grpD(n) else sum(wC(k) * sum(wC(l) * qW(k, m, l, n) for l in range(nW())) for k in range(nW()))

def gCW(m: Nat, n: Nat) -> Real:
    return sum(wC(l) * qW(nW() + m // nVp(), m % nVp(), l, n) for l in range(nW()))
@table(nChi() * nVp(), nChi() * nVp())
def gCC(m: Nat, n: Nat) -> Real:
    return qC(m // nVp(), m % nVp(), n // nVp(), n % nVp()) if n <= m else 0
@table(nChi() * nVp(), bN(3))
def gCY(m: Nat, p: Nat) -> Real:
    return sum(yC(p, n) * gCC(m, n) for n in range(m)) + yC(p, m) * gCC(m, m) / 2
def g22h(p: Nat, q: Nat) -> Real:
    return gWW(p, q) if p < n0() else (sum(yC(p - n0(), m) * gCW(m, q) for m in range(nChi() * nVp())) if q < n0() else
        sum(yC(p - n0(), m) * gCY(m, q - n0()) + yC(q - n0(), m) * gCY(m, p - n0()) for m in range(nChi() * nVp())))
@table(2, nFit(), nChi() * nVp())
def c21T(g: Nat, o: Nat, m: Nat) -> Real:
    return q21(g, nW() + m // nVp(), m % nVp(), o) if g == 1 or o < n0() else 0
def c21(g: Nat, o: Nat, m: Nat) -> Real:
    return c21T(g, o, m) if g == 1 or o < n0() else q21(g, nW() + m // nVp(), m % nVp(), o)
def x21d(g: Nat, o: Nat, p: Nat) -> Real:
    return sum(wC(k) * q21(g, k, p, o) for k in range(nW())) if p < n0() else sum(yC(p - n0(), m) * c21(g, o, m) for m in range(nChi() * nVp()))
@table(2, nFit(), n0() + bN(3))
def x21T(g: Nat, o: Nat, p: Nat) -> Real:
    return x21d(g, o, p) if g == 1 or o < n0() else 0
def x21(g: Nat, o: Nat, p: Nat) -> Real:
    return x21T(g, o, p) if g == 1 or o < n0() else x21d(g, o, p)

def tA(x0: Nat) -> Real: ...
def lMax(x0: Nat) -> Nat: ...
def ricN() -> Nat: ...
def cutN(x0: Nat, x1: Nat) -> Nat: ...
def cutI(x0: Nat, x1: Nat, x2: Nat) -> Nat: ...
def fOff(x0: Nat) -> Nat: ...
nSg = n0() + bN(3)
offC = nQ() + nSg
offF = offC + n0()
@table(ricN() + 1)
def ricG(i: Nat) -> Real:
    return 0 if i == 0 else 40 * (i / ricN()) ** 3
@table(5, ricN() + 1)
def ricW(b: Nat, i: Nat) -> Real:
    return gSum(cF(5 + b), ricG(i) ** 2) / tA(b)
def ricS(u: Real, c: Real, r: Real) -> Real:
    return min(u + (c - u * u) / r, (sqrt(r * r + 4 * (c + r * u)) - r) / 2)
def ricFloor(k: Nat, n: Nat, h: Nat, x: Real) -> Nat:
    return n if k == 0 else ricFloor(k - 1, n if x < n + h else n + h, h // 2, x)
def ricStep(b: Nat, l: Nat, i: Nat, q: Real) -> Real:
    c = real(l * (l + 1)) + 2 * (ricG(i) ** 2 / 128 - ricG(i + 1) ** 2 * ricW(b, i)) + 1 / 4
    h = ricG(i + 1) - ricG(i)
    x = min(ricS(q + 1 / 2, c, ricG(i) / h), ricS(q + 1 / 2, c, ricG(i + 1) / h)) - 0.500000002
    return ricFloor(55, 0, 18014398509481984, (x + 16384) * 1099511627776) / 1099511627776 - 16384
@table(5, 10, ricN() + 1, 2)
def ricQ(b: Nat, l: Nat, i: Nat, w: Nat) -> Real:
    q = l - 0.01 if i == 0 or lMax(b) < l else i / 6 if 0 < sum(1 if cutI(b, l, j) == i else 0 for j in range(cutN(b, l))) else ricQ(b, l, i - 1, 1)
    return q if w == 0 or i == 0 or i == ricN() or lMax(b) < l else ricStep(b, l, i, q)
def ricK(b: Nat, l: Nat, i: Nat) -> Real:
    return (ricQ(b, l, i, 1) - ricQ(b, l, i, 0) + 0.000000001) / (ricG(i + 1) - ricG(i))
def ricE(b: Nat, l: Nat, i: Nat) -> Real:
    return ricQ(b, l, i, 0) + ricK(b, l, i) * (ricG(i + 1) - ricG(i))
def nF(b: Nat) -> Nat:
    return sum((2 * l + 1) * cutN(b, l) for l in range(lMax(b)))
assert all(0 < tA(b) and cutN(b, lMax(b)) == 0 and ricW(b, ricN()) <= 1 / 128 and fOff(b + 1) == fOff(b) + nF(b) and cP(5 + b, 0) == 0 and cP(5 + b, 2) == 0
    and cP(5 + b, 3) <= cP(5 + b, 1) / 16 and all(0 <= gC(cF(5 + b), j) for j in range(gN(cF(5 + b)))) for b in range(5))
assert all(0 <= ricQ(b, l, ricN(), 0) and all(0 <= ricG(i) and ricG(i) <= ricG(i + 1) and
    max(ricQ(b, l, i, 0) + ricQ(b, l, i, 0) ** 2, ricE(b, l, i) + ricE(b, l, i) ** 2) + max(ricG(i) * ricK(b, l, i), ricG(i + 1) * ricK(b, l, i))
        <= real(l) * (real(l) + 1) + 2 * (ricG(i) ** 2 * (1 / 128) - ricG(i + 1) ** 2 * ricW(b, i)) for i in range(ricN())) and
    all(0 < sum(1 if cutI(b, l, j) == i + 1 else 0 for j in range(cutN(b, l))) or ricQ(b, l, i + 1, 0) <= ricE(b, l, i) for i in range(ricN())) for b in range(5) for l in range(lMax(b) + 1))
assert fOff(0) == 0 and fCount() == offF + fOff(5)
assert all(j < offC or (fN(j) == 3 and fC(j, 0) == -64 * fC(j, 1) and oR(fI(j, 0)) == oR(fI(j, 1)) and oC(fI(j, 0)) == oC(fI(j, 1)) and oU(fI(j, 1)) < aLapN()
    and oU(fI(j, 0)) == aLap(oU(fI(j, 1)))) for j in range(fCount()))
assert all(fI(offC + m, 1) == m and fC(offC + m, 1) == 1 / 128 and fC(offC + m, 2) == 0 for m in range(n0()))
def fJ(b: Nat, i: Nat) -> Nat:
    return offF + (fOff(b) + i)
assert all(fJ(b, i) < fCount() and fC(fJ(b, i), 1) == tA(b) / 128 and fC(fJ(b, i), 2) == -1 and oC(fI(fJ(b, i), 1)) == b and oC(fI(fJ(b, i), 2)) == b
    and oU(fI(fJ(b, i), 2)) == oU(fI(fJ(b, i), 1)) and oU(fI(fJ(b, i), 1)) < aHarm() and rP(oR(fI(fJ(b, i), 1))) == aD(oU(fI(fJ(b, i), 1))) and rP(oR(fI(fJ(b, i), 2))) == aD(oU(fI(fJ(b, i), 2))) and rN(oR(fI(fJ(b, i), 2))) == gN(cF(5 + b)) * rN(oR(fI(fJ(b, i), 1))) and
    all(rK(oR(fI(fJ(b, i), 2)), p) == gC(cF(5 + b), p // rN(oR(fI(fJ(b, i), 1)))) * rK(oR(fI(fJ(b, i), 1)), p % rN(oR(fI(fJ(b, i), 1)))) and
        shA(rS(oR(fI(fJ(b, i), 2)), p)) == gA(cF(5 + b), p // rN(oR(fI(fJ(b, i), 1)))) + shA(rS(oR(fI(fJ(b, i), 1)), p % rN(oR(fI(fJ(b, i), 1)))))
        for p in range(gN(cF(5 + b)) * rN(oR(fI(fJ(b, i), 1))))) for b in range(5) for i in range(nF(b)))
assert all(psd(nF(b), lambda i, j: -ovF(fJ(b, i), fI(fJ(b, j), 1)) - (real(1) if i == j else 0)) for b in range(5))
assert psd(n0(), lambda i, j: ovF(offC + i, j) - (0.000000001 if i == j else 0))

def th2() -> Real: ...
def gEps() -> Real: ...
def pen() -> Real: ...
tau = 1 - 8 * sum(cP(b, 1) for b in range(5))
tau2 = tau - 0.000000001
@table(n0(), n0())
def wFine(i: Nat, j: Nat) -> Real:
    return sum(gC(cF(b), k) * q21(0, wOff(5 + b) + k, i, j) for b in range(5) for k in range(gN(cF(b))))
th1 = tau2 - 0.0000001 - th2() - sum(tA(b) + 8 * cP(5 + b, 1) for b in range(5))
@table(nSg, nSg)
def xFit(p: Nat, q: Nat) -> Real:
    return sum(fC(nQ() + q, i) * x21(1, fI(nQ() + q, i), p) for i in range(fN(nQ() + q)))
def gRes0(p: Nat, q: Nat) -> Real:
    return (g22h(p, q) if q <= p else g22h(q, p)) - xFit(p, q) - xFit(q, p) + gram1(nQ() + p, nQ() + q)
@table(nSg, nSg)
def gRes(p: Nat, q: Nat) -> Real:
    return (9 if grpD(p) % 3 == 2 else 9 / 4) * gRes0(p, q) if grpD(p) % 3 == grpD(q) % 3 else 0
nAll = n0() + fCount()
@table(nAll, fCount())
def xT(i: Nat, j: Nat) -> Real:
    return (ovF(j, i) if j < nQ() else x21(0, i, j - nQ()) if j < offC else 0) if i < n0() else gram1(i - n0(), j) + (gEps() if i - n0() == j else 0)
@table(nAll, nSg)
def xMul(i: Nat, p: Nat) -> Real:
    return (-1 if i == p else 0) if p < n0() else xT(i, bF(3, p - n0(), 0))
@table(nQ(), nQ())
def oSym(a: Nat, b: Nat) -> Real:
    return (-oAll(a, b) + mM(a, b) + (-oAll(b, a) + mM(b, a))) / 2
@table(nAll, nQ())
def oX(j: Nat, a: Nat) -> Real:
    return sum(oSym(a, b) * xT(j, b) for b in range(nQ()))
@table(nAll, nSg)
def zX(j: Nat, p: Nat) -> Real:
    return 2 * xT(j, nQ() + p) - 1 / th2() * sum(gRes(p, q) * xMul(j, q) for q in range(nSg))
def mBig(i: Nat, j: Nat) -> Real:
    return (sum(xT(i, a) * oX(j, a) for a in range(nQ())) + pen() * sum(xT(i, offC + a) * xT(j, offC + a) for a in range(n0())))
def mDiag(i: Nat, j: Nat) -> Real:
    return (tau2 * ovF(offC + i, j) + 127 / 64 * x21(0, j, i) - 63 / 64 * wFine(i, j) if j < n0() else 0) if i < n0() else 0 if j < n0() else th1 * xT(i, j - n0())
assert 0 < th2() and 0 < gEps() and 0 < show(th1)
def mAll(i: Nat, j: Nat) -> Real:
    return mDiag(i, j) + (0 if i < j else (real(1) if i == j else 2) * mBig(i, j)) + ((-zX(j, i) if i < n0() else 0) + sum(xMul(i, n0() + p) * zX(j, n0() + p) for p in range(bN(3))))
assert psd(fOff(5) + nAll, lambda i, j: (real(1) if i == j else 0) if i < fOff(5) else 2 * xT(i - fOff(5), offF + j) if j < fOff(5) else mAll(i - fOff(5), j - fOff(5)))

lowerE = (enn - 378 * eta() - 14 * gSum(fW(), 0) - sgE - 28 * sum(cP(b, 3) for b in range(5)) - 28 / 128 - sum(bConst(b) for b in range(4))
    - 2 * sum(mM(i, j) * gram0(i, j) for i in range(nQ()) for j in range(nQ())))
assert -400 < show(lowerE)

assert -325.9238 < lowerE and upperN < -320.9772 * uNorm
```

The certificate's arrays, by value or by size: nCh = 20; chD = [1, 3, 3, 5, 5, 7, 7, 9, 9, 11, 11, 13, 13, 15, 15, 17, 17, 19, 19, 21]; chW: 20 × 21; chOk: 20 × 6 × 6; chU: 20 × 6 × 6 × 21 × 11 × 11; chN: 6 × 11; rcNum: 2 × 6 × 6 × 6 × 6 × 20 × 20; rcDen: 2 × 6 × 6 × 6 × 6 × 20; akNum: 20 × 6 × 6 × 6 × 6 × 11; akDen: 20 × 6 × 6 × 6 × 6 × 11; chS = [0, 1, 0, 0, 1, 1, 0, 0, 1, 1, 0, 0, 1, 1, 0, 0, 1, 1, 0, 0]; xV0: 4522850; xV1: 4522850; xOff: 4 × 4 × 20; xI: 4 × 9424; xS: 4 × 9424; xG: 4 × 9424; xB: 9424 × 21; xC: 4 × 20 × 21 × 21; yD: 46 × 34 × 34; bSz: 4 × 20; bPos: 4 × 20 × 39 × 39; bP: 4 × 20 × 1156; bQ: 4 × 20 × 1156; bOff: 4 × 20; bCols = 531; rowB: 9424; rowE: 9424; grpD: 187; uLn = [12, 12, 36, 36, 36, 46, 55, 118, 118, 118, 118, 118, 118, 118]; uN = 118; uV = 94; uA: 41; uC: 41; uS: 118; uL: 118 × 3; uCo: 108 × 118; uPairs = 861; upS: 861 × 2; upL: 861; uDens = 7021; dP: 7021; dM: 7021 × 2; dI: 118 × 118; uTuv: 165 × 3; uIdx: 9 × 9 × 9; uCnt = [1, 4, 10, 20, 35, 56, 84, 120, 165]; uT0: 105 × 94 × 94; uT1: 105 × 94 × 94; uStep = 3.814697265625e-06; fW = 29; fK = 30; gCount = 31; gN = [0, 42, 38, 44, 29, 29, 18, 16, 19, 11, 11, 14, 14, 14, 14, 14, 12, 60, 11, 54, 12, 63, 8, 40, 9, 40, 10, 21, 28, 7, 9]; gA: 31 × 63; gC: 31 × 63; cF = [1, 2, 3, 4, 5, 16, 18, 20, 22, 24, 26, 27, 0, 6, 7, 8, 9, 10]; cG = [11, 12, 13, 14, 15, 17, 19, 21, 23, 25, 0, 0, 28, 1, 2, 3, 4, 5]; cP: 18 × 4; meshN = 60000; posN = 51; extraX: 51 × 3; shN = 1354; shA: 1354; shC: 1354; shL: 1354; shM: 1354; rM: 770; rCount = 770; rN: 770; rS: 770 × 252; rK: 770 × 252; rP: 770; rL: 770; rMax = 252; aCount = 420; aN: 420; aC: 420 × 45; aM: 420 × 45; mT: 364 × 3; ….

The calls to `show` printed:

```text
[-320.9773041221656958159774 +/- 1.82e-23]
[0.6183814653510891157038625 +/- 4.34e-26]
[-325.9237505102266292539070 +/- 1.23e-23]
```

## Proof

Comments that start with `-->` or `/->` are Lean's own output: what is new in the first goal and its hypotheses before the next tactic, apart from very long entries. In them, … is a subterm that hasn't changed since that goal or hypothesis was last shown.

```lean
-- Left out here: 1294 repetitive declarations (Config, unit, unitOf, …, SS).
section
noncomputable section
namespace My
open QM Finset
open scoped SchwartzMap FourierTransform LineDeriv Real
@[fun_prop] theorem ss_trial (f : SS) : Trial fun x => f x := …  -- left out, as it's proved elsewhere
@[fun_prop] theorem ss_rapid (f : SS) : Rapid fun x => f x := (ss_trial f).rapid

theorem gauss_ss {p : ℝ} (hp : 0 < p) (P : Space) : ∃ F : SS, ∀ x, F x = Real.exp (-p * ‖P - x‖ ^ 2) := by
  have tq : Function.HasTemperateGrowth fun x : Space => -p * ‖P - x‖ ^ 2 :=
    (Function.HasTemperateGrowth.const (-p)).mul ((Function.hasTemperateGrowth_norm_sq Space).comp (f := fun x => P - x) (by fun_prop))
  have r : Rapid fun x : Space => Real.exp (-p * ‖P - x‖ ^ 2) := by
    simpa only [hermiteGauss_zero] using HermiteGaussian.rapid (l := 0) (P := P) hp
  refine ⟨⟨Real.exp ∘ fun x => -p * ‖P - x‖ ^ 2, Real.contDiff_exp.comp tq.1, fun k n => ?_⟩, fun _ => rfl⟩
  --> k n : ℕ
  --> ⊢ ∃ C, ∀ (x : Space), ‖x‖ ^ k * ‖iteratedFDeriv ℝ n (rexp ∘ fun x => -p * ‖P - x‖ ^ 2) x‖ ≤ C
  obtain ⟨m, C, C0, hC⟩ := tq.norm_iteratedFDeriv_le_uniform n
  --> m : ℕ;  C : ℝ;  C0 : 0 ≤ C
  --> hC : ∀ N ≤ n, ∀ (x : Space), ‖iteratedFDeriv ℝ N (fun x => -p * ‖P - x‖ ^ 2) x‖ ≤ C * (1 + ‖x‖) ^ m
  obtain ⟨B, hB⟩ := r.decay (k + m * n)
  --> B : ℝ;  hB : ∀ (x : Space), (1 + ‖x‖) ^ (k + m * n) * |rexp (-p * ‖P - x‖ ^ 2)| ≤ B
  refine ⟨n.factorial * (C + 1) ^ n * B, fun x => ?_⟩
  --> x : Space
  --> ⊢ ‖x‖ ^ k * ‖iteratedFDeriv ℝ n (rexp ∘ fun x => -p * ‖P - x‖ ^ 2) x‖ ≤ ↑n.factorial * (C + 1) ^ n * B
  have o : 1 ≤ (1 + ‖x‖) ^ m := one_le_pow₀ (by simp)
  have := norm_iteratedFDeriv_comp_le Real.contDiff_exp tq.1 (n := n) (mod_cast le_top) x (C := Real.exp (-p * ‖P - x‖ ^ 2))
    (D := (C + 1) * (1 + ‖x‖) ^ m)
    (fun i _ => by simp [norm_iteratedFDeriv_eq_norm_iteratedDeriv, iteratedDeriv_eq_iterate, Real.iter_deriv_exp])
    fun i h1 h2 => (hC i h2 x).trans (le_trans (by nlinarith) (le_self_pow₀ (by nlinarith) (by omega)))
  --> this : ‖iteratedFDeriv ℝ n (rexp ∘ fun x => -p * ‖P - x‖ ^ 2) x‖ ≤ ↑n.factorial * rexp (-p * ‖P - x‖ ^ 2) * ((C + 1) * (1 + ‖x‖) ^ m) ^ n
  refine (mul_le_mul (pow_le_pow_left₀ (norm_nonneg x) (le_add_of_nonneg_left zero_le_one) k) this (by positivity) (by positivity)).trans
    (le_of_eq_of_le ?_ (mul_le_mul_of_nonneg_left (hB x) (by positivity)))
  --> ⊢ (1 + ‖x‖) ^ k * (↑n.factorial * rexp (-p * ‖P - x‖ ^ 2) * ((C + 1) * (1 + ‖x‖) ^ m) ^ n) = ↑n.factorial * (C + 1) ^ n * ((1 + ‖x‖) ^ (k + m * n) * |rexp (-p * ‖P - x‖ ^ 2)|)
  rw [Real.abs_exp, mul_pow, pow_add, pow_mul]; /-> ⊢ (1 + ‖x‖) ^ k * (… * ((C + 1) ^ n * ((1 + ‖x‖) ^ m) ^ n)) = ↑n.factorial * (C + 1) ^ n * ((1 + ‖x‖) ^ k * ((1 + ‖x‖) ^ m) ^ n * rexp (-p * ‖P - x‖ ^ 2)) -/ ring

theorem pd_hg (p : ℝ) (t) (P : Space) (k) (x) :
    pd (unit k) (fun x => hermiteGauss p t (P - x)) x = -hermiteGauss p (t + Pi.single k 1) (P - x) := by
  have := ((contDiff_hermiteGauss (p := p) (l := t) (n := 1)).differentiable one_ne_zero (P - x)).hasFDerivAt.comp x
    ((hasFDerivAt_id x).const_sub P)
  --> this : HasFDerivAt ((fun X => hermiteGauss p t X) ∘ HSub.hSub P) (fderiv ℝ (fun X => hermiteGauss p t X) (P - x) ∘SL (-ContinuousLinearMap.id ℝ Space)) x
  rw [← pd_hermiteGauss]; unfold pd; erw [this.fderiv]; /-> ⊢ (fderiv ℝ (fun X => hermiteGauss p t X) (P - x) ∘SL (-ContinuousLinearMap.id ℝ Space)) (unit k) = -(fderiv ℝ (hermiteGauss p t) (P - x)) (unit k) -/ simp
theorem hg_ss {p : ℝ} (hp : 0 < p) (t) (P : Space) : ∃ F : SS, ∀ x, F x = hermiteGauss p t (P - x) := by
  have s (t k) (h : ∃ F : SS, ∀ x, F x = hermiteGauss p t (P - x)) (n : ℕ) :
      ∃ F : SS, ∀ x, F x = hermiteGauss p (t + Pi.single k n) (P - x) := by
    induction n with
    --> ⊢ ∃ F, ∀ (x : Space), F x = hermiteGauss p (t + Pi.single k 0) (P - x)
    | zero => simpa using h
    | succ n ih =>
      --> ih : ∃ F, ∀ (x : Space), F x = hermiteGauss p (t + Pi.single k n) (P - x)
      --> ⊢ ∃ F, ∀ (x : Space), F x = hermiteGauss p (t + Pi.single k (n + 1)) (P - x)
      obtain ⟨F, hF⟩ := ih
      --> F : SS;  hF : ∀ (x : Space), F x = hermiteGauss p (t + Pi.single k n) (P - x)
      refine ⟨-∂_{unit k} F, fun x => ?_⟩
      --> x : Space  ⊢ (-∂_{unit k} F) x = hermiteGauss p (t + Pi.single k (n + 1)) (P - x)
      show -pd (unit k) F x = _
      --> ⊢ -pd (unit k) (⇑F) x = hermiteGauss p (t + Pi.single k (n + 1)) (P - x)
      rw [funext hF, pd_hg, neg_neg, Pi.single_add, add_assoc]
  convert s _ 2 (s _ 1 (s 0 0 (by simpa only [hermiteGauss_zero] using gauss_ss hp P) (t 0)) (t 1)) (t 2)
  --> x✝ : SS  ⊢ t = 0 + Pi.single 0 (t 0) + Pi.single 1 (t 1) + Pi.single 2 (t 2)
  ext k; /-> k : Fin 3  ⊢ t k = (0 + Pi.single 0 (t 0) + Pi.single 1 (t 1) + Pi.single 2 (t 2)) k -/ fin_cases k <;> simp
def HG (p : ℝ) (t : Fin 3 → ℕ) (P : Space) : SS := if h : 0 < p then (hg_ss h t P).choose else 0
theorem HG_apply {p : ℝ} (hp : 0 < p) (t P x) : HG p t P x = hermiteGauss p t (P - x) := by
  rw [HG, dif_pos hp]; /-> ⊢ ⋯.choose x = hermiteGauss p t (P - x) -/ exact (hg_ss hp t P).choose_spec x

abbrev BF := SS →ₗ[ℝ] SS →ₗ[ℝ] ℝ
def mkB (B : SS → SS → ℝ) (s : ∀ f g, B f g = B g f) (a : ∀ f g h, B (f + g) h = B f h + B g h)
    (m : ∀ (c : ℝ) f g, B (c • f) g = c * B f g) : BF :=
  LinearMap.mk₂ ℝ B a m (fun f g h => by rw [s, a, s g, s h]) fun c f g => by rw [s, m, s]; /-> ⊢ c * B f g = c • B f g -/ rfl
def OB : BF := mkB (fun f g => ∫ x, f x * g x) (by simp [mul_comm])
  (fun f g h => by simp only [SchwartzMap.add_apply, add_mul]; /-> ⊢ ∫ (x : Space), f x * h x + g x * h x = (∫ (x : Space), f x * h x) + ∫ (x : Space), g x * h x -/ exact integral_add (by fun_prop) (by fun_prop))
  (by simp [mul_assoc, integral_const_mul])
theorem OB_apply (f g : SS) : OB f g = ∫ x, f x * g x := rfl
theorem OB_comm (f g : SS) : OB f g = OB g f := by simp only [OB_apply, mul_comm]
def TB (κ : ℝ) : BF := mkB (fun f g => form₁ (fun _ => κ) f g) (fun _ _ => form₁_comm)
  (fun f g h => form₁_add (by fun_prop) (ss_trial f) (ss_trial g) (ss_trial h)) fun c _ _ => form₁_const_mul c
theorem TB_apply (κ) (f g : SS) : TB κ f g = form₁ (fun _ => κ) f g := rfl
theorem TB_comm (κ) (f g : SS) : TB κ f g = TB κ g f := form₁_comm
theorem gs_le {a : ℝ} (ha : 0 ≤ a) (r : ℝ) : |Real.exp (-a * r ^ 2)| ≤ 1 := by
  rw [Real.abs_exp, Real.exp_le_one_iff]; nlinarith [sq_nonneg r]
theorem gs_weight {a : ℝ} (ha : 0 ≤ a) : Weight fun x : Space => Real.exp (-a * ‖x‖ ^ 2) :=
  (Slow.of_bounded (by fun_prop) 1 fun _ => gs_le ha _).weight
theorem gb_int (a : ℝ) (f g : SS) : Integrable (fun z : Space × Space => f z.1 * g z.2 * Real.exp (-|a| * ‖z.1 - z.2‖ ^ 2)) (volume.prod volume) :=
  (f.integrable.mul_prod g.integrable).mul_bdd (Continuous.aestronglyMeasurable (by fun_prop)) (.of_forall fun _ => gs_le (abs_nonneg a) _)
def GB (a : ℝ) : BF := mkB (fun f g => ∫ x, ∫ y, f x * g y * Real.exp (-|a| * ‖x - y‖ ^ 2))
  (fun f g => by
    --> ⊢ ∫ (x : Space) (y : Space), f x * g y * rexp (-|a| * ‖x - y‖ ^ 2) = ∫ (x : Space) (y : Space), g x * f y * rexp (-|a| * ‖x - y‖ ^ 2)
    rw [integral_integral_swap (gb_int a f g)]; congr 1; ext x; congr 1; ext y; /-> x y : Space  ⊢ f y * g x * rexp (-|a| * ‖y - x‖ ^ 2) = g x * f y * rexp (-|a| * ‖x - y‖ ^ 2) -/ rw [norm_sub_rev, mul_comm (f y)])
  (fun f g h => by
    --> ⊢ ∫ (x : Space) (y : Space), (f + g) x * h y * rexp (-|a| * ‖x - y‖ ^ 2) = (∫ (x : Space) (y : Space), f x * h y * rexp (-|a| * ‖x - y‖ ^ 2)) + ∫ (x : Space) (y : Space), g x * h y * rexp (-|a| * ‖x - y‖ ^ 2)
    rw [integral_integral (gb_int a _ _), integral_integral (gb_int a _ _), integral_integral (gb_int a _ _),
      ← integral_add (gb_int a _ _) (gb_int a _ _)]; /-> ⊢ ∫ (z : Space × Space), (f + g) z.1 * h z.2 * rexp (-|a| * ‖z.1 - z.2‖ ^ 2) ∂volume.prod volume = ∫ (a_1 : Space × Space), f a_1.1 * h a_1.2 * rexp (-|a| * ‖a_1.1 - a_1.2‖ ^ 2) + g a_1.1 * h a_1.2 * rexp (-|a| * ‖a_1.1 - a_1.2‖ ^ 2) ∂volume.prod volume -/ simp [add_mul])
  (fun c f g => by simp only [← integral_const_mul, SchwartzMap.smul_apply, smul_eq_mul, mul_assoc])
theorem GB_apply {a : ℝ} (ha : 0 ≤ a) (f g : SS) : GB a f g = ∫ x, ∫ y, f x * g y * Real.exp (-a * ‖x - y‖ ^ 2) := by
  conv_rhs => rw [← abs_of_nonneg ha]
  --> ⊢ ((GB a) f) g = ∫ (x : Space) (y : Space), f x * g y * rexp (-|a| * ‖x - y‖ ^ 2)
  rfl
def HB (s : ℝ) : BF := if s = 0 then OB else (√(π * s) ^ 3)⁻¹ • GB s⁻¹

def cx (f : SS) : 𝓢(Space, ℂ) := SchwartzMap.postcompCLM (𝕜 := ℝ) Complex.ofRealCLM f
theorem cx_apply (f : SS) (x) : cx f x = f x := rfl
def ft (f : SS) : 𝓢(Space, ℂ) := 𝓕 (cx f)
/-- `F` is integrable, with the integral `r`. -/
def HI (F : Space → ℝ) (r : ℝ) : Prop := Integrable F ∧ ∫ x, F x = r
theorem HI.add {F G r s} (h : HI F r) (k : HI G s) : HI (fun x => F x + G x) (r + s) :=
  ⟨h.1.add k.1, by rw [integral_add h.1 k.1, h.2, k.2]⟩
theorem HI.mul {F r} (h : HI F r) (c : ℝ) : HI (fun x => c * F x) (c * r) := ⟨h.1.const_mul c, by rw [integral_const_mul, h.2]⟩
theorem HI.sum {ι} (t : Finset ι) {F : ι → Space → ℝ} {r : ι → ℝ} (h : ∀ i ∈ t, HI (F i) (r i)) : HI (fun x => ∑ i ∈ t, F i x) (∑ i ∈ t, r i) :=
  ⟨integrable_finsetSum _ fun i hi => (h i hi).1, by rw [integral_finsetSum _ fun i hi => (h i hi).1]; exact sum_congr rfl fun i hi => (h i hi).2⟩
theorem HI.cg {F G r s} (h : HI F r) (a : ∀ x, F x = G x) (b : r = s) : HI G s := by rwa [← funext a, ← b]
theorem planch (f g : 𝓢(Space, ℂ)) : HI (fun x => (inner ℂ (𝓕 f x) (𝓕 g x)).re) (∫ x, inner ℂ (f x) (g x)).re := by
  have : Integrable fun x => inner ℂ (𝓕 f x) (𝓕 g x) := ((𝓕 g).memLp 2).integrable_mul ((𝓕 f).memLp 2).star
  exact ⟨this.re, by rw [← SchwartzMap.integral_inner_fourier_fourier]; /-> ⊢ ∫ (x : Space), (fun x => (inner ℂ ((𝓕 f) x) ((𝓕 g) x)).re) x = (∫ (ξ : Space), inner ℂ ((𝓕 f) ξ) ((𝓕 g) ξ)).re -/ exact integral_re this⟩
theorem OB_ft (f g : SS) : HI (fun x => (inner ℂ (ft f x) (ft g x)).re) (OB f g) :=
  (planch (cx f) (cx g)).cg (fun _ => rfl) (by
    --> ⊢ (∫ (x : Space), inner ℂ ((cx f) x) ((cx g) x)).re = (OB f) g
    simp only [cx_apply, RCLike.inner_apply', Complex.conj_ofReal, ← Complex.ofReal_mul, integral_complex_ofReal]; /-> ⊢ (↑(∫ (x : Space), f x * g x)).re = (OB f) g -/ rfl)
theorem OB_ft2 (f : SS) : HI (fun x => ‖ft f x‖ ^ 2) (OB f f) := (OB_ft f f).cg (fun x => inner_self_eq_norm_sq (𝕜 := ℂ) (ft f x)) rfl
theorem TB_ft (κ) (f : SS) : HI (fun x => (2 * (π ^ 2 * ‖x‖ ^ 2) + κ) * ‖ft f x‖ ^ 2) (TB κ f f) := by
  refine ((HI.sum univ fun k _ => (OB_ft2 (∂_{unit k} f)).mul (1 / 2)).add ((OB_ft2 f).mul κ)).cg (fun x => ?_) ?_
  --> x : Space
  --> ⊢ ∑ i, 1 / 2 * ‖(ft (∂_{unit i} f)) x‖ ^ 2 + κ * ‖(ft f) x‖ ^ 2 = (2 * (π ^ 2 * ‖x‖ ^ 2) + κ) * ‖(ft f) x‖ ^ 2
  · have e (k) : cx (∂_{unit k} f) = ∂_{unit k} (cx f) := by
      ext y
      --> y : Space  ⊢ (cx (∂_{unit k} f)) y = (∂_{unit k} (cx f)) y
      have := (Complex.ofRealCLM.hasFDerivAt.comp y (f.hasFDerivAt y)).fderiv
      --> this : fderiv ℝ (⇑Complex.ofRealCLM ∘ ⇑f) y = Complex.ofRealCLM ∘SL fderiv ℝ (⇑f) y
      exact (congrArg (· (unit k)) this).symm
    --> e : ∀ (k : Fin 3), cx (∂_{unit k} f) = ∂_{unit k} (cx f)
    have t (k) : Function.HasTemperateGrowth fun x : Space => inner ℝ x (unit k) := by fun_prop
    simp only [ft, e, SchwartzMap.fourier_lineDerivOp_eq, SchwartzMap.smul_apply, SchwartzMap.smulLeftCLM_apply_apply (t _)]
    --> ⊢ ∑ x_1, 1 / 2 * ‖(2 * ↑π * Complex.I) • inner ℝ x (unit x_1) • (𝓕 (cx f)) x‖ ^ 2 + κ * ‖(𝓕 (cx f)) x‖ ^ 2 = (2 * (π ^ 2 * ‖x‖ ^ 2) + κ) * ‖(𝓕 (cx f)) x‖ ^ 2
    simp [unit, EuclideanSpace.inner_single_right, mul_pow, EuclideanSpace.norm_sq_eq x, Fin.sum_univ_three]; /-> ⊢ 2⁻¹ * (2 ^ 2 * π ^ 2 * (x.ofLp 0 ^ 2 * ‖(𝓕 (cx f)) x‖ ^ 2)) + 2⁻¹ * (2 ^ 2 * π ^ 2 * (x.ofLp 1 ^ 2 * ‖(𝓕 (cx f)) x‖ ^ 2)) + 2⁻¹ * (2 ^ 2 * π ^ 2 * (x.ofLp 2 ^ 2 * ‖(𝓕 (cx f)) x‖ ^ 2)) + κ * ‖(𝓕 (cx f)) x‖ ^ 2 = (2 * (π ^ 2 * (x.ofLp 0 ^ 2 + x.ofLp 1 ^ 2 + x.ofLp 2 ^ 2)) + κ) * ‖(𝓕 (cx f)) x‖ ^ 2 -/ ring
  --> ⊢ ∑ i, 1 / 2 * (OB (∂_{unit i} f)) (∂_{unit i} f) + κ * (OB f) f = ((TB κ) f) f
  · rw [TB_apply, form₁_eq (by fun_prop) (ss_trial f) (ss_trial f), integral_const_mul]
    --> ⊢ … = ∑ k, (∫ (x : Space), pd (unit k) (fun x => f x) x * pd (unit k) (fun x => f x) x) / 2 + κ * ∫ (a : Space), f a * f a
    congr 1; refine sum_congr rfl fun k _ => ?_; rw [one_div_mul_eq_div]; /-> k : Fin 3;  x✝ : k ∈ univ  ⊢ (OB (∂_{unit k} f)) (∂_{unit k} f) / 2 = … -/ rfl
theorem HB_ft {s : ℝ} (hs : 0 ≤ s) (f : SS) : HI (fun x => Real.exp (-s * (π ^ 2 * ‖x‖ ^ 2)) * ‖ft f x‖ ^ 2) (HB s f f) := by
  rcases hs.eq_or_lt with rfl | hs
  --> hs : 0 ≤ 0  ⊢ HI (fun x => rexp (-0 * (π ^ 2 * ‖x‖ ^ 2)) * ‖(ft f) x‖ ^ 2) (((HB 0) f) f)
  · simpa [HB] using OB_ft2 f
  --> hs : 0 < s
  obtain ⟨g, hg⟩ := gauss_ss (inv_pos.2 hs) 0
  --> g : SS;  hg : ∀ (x : Space), g x = rexp (-s⁻¹ * ‖0 - x‖ ^ 2)
  simp only [zero_sub, norm_neg] at hg
  --> hg : ∀ (x : Space), g x = rexp (-s⁻¹ * ‖x‖ ^ 2)
  have fg (x) : 𝓕 (cx g) x = ((√(π * s) ^ 3 * Real.exp (-s * (π ^ 2 * ‖x‖ ^ 2)) : ℝ) : ℂ) := by
    have : ⇑(cx g) = fun v => Complex.exp (-((s⁻¹ : ℝ) : ℂ) * ‖v‖ ^ 2) := by ext v; /-> v : Space  ⊢ (cx g) v = Complex.exp (-↑s⁻¹ * ↑‖v‖ ^ 2) -/ simp [cx_apply, hg]
    rw [SchwartzMap.fourier_coe, this, fourier_gaussian_innerProductSpace (by simpa only [Complex.ofReal_re] using inv_pos.2 hs),
      Complex.ofReal_mul, Real.sqrt_eq_rpow, ← Real.rpow_natCast _ 3, ← Real.rpow_mul (by positivity), Complex.ofReal_cpow (by positivity)]
    --> ⊢ (↑π / ↑s⁻¹) ^ (↑(Module.finrank ℝ Space) / 2) * Complex.exp (-↑π ^ 2 * ↑‖x‖ ^ 2 / ↑s⁻¹) = ↑(π * s) ^ ↑(1 / 2 * ↑3) * ↑(rexp (-s * (π ^ 2 * ‖x‖ ^ 2)))
    congr 1
    --> ⊢ (↑π / ↑s⁻¹) ^ (↑(Module.finrank ℝ Space) / 2) = ↑(π * s) ^ ↑(1 / 2 * ↑3)
    · norm_num
    --> ⊢ Complex.exp (-↑π ^ 2 * ↑‖x‖ ^ 2 / ↑s⁻¹) = ↑(rexp (-s * (π ^ 2 * ‖x‖ ^ 2)))
    · push_cast; congr 1; simp; /-> ⊢ ↑π ^ 2 * ↑‖x‖ ^ 2 * ↑s = ↑s * (↑π ^ 2 * ↑‖x‖ ^ 2) -/ ring
  have c0 : √(π * s) ^ 3 ≠ 0 := by positivity
  refine ((planch (cx f) (SchwartzMap.convolution (ContinuousLinearMap.mul ℂ ℂ) (cx f) (cx g))).mul (√(π * s) ^ 3)⁻¹).cg (fun x => ?_) ?_
  --> x : Space
  --> ⊢ (√(π * s) ^ 3)⁻¹ * (inner ℂ ((𝓕 (cx f)) x) ((𝓕 (((SchwartzMap.convolution (ContinuousLinearMap.mul ℂ ℂ)) (cx f)) (cx g))) x)).re = …
  · rw [SchwartzMap.fourier_convolution, SchwartzMap.pairing_apply_apply, fg, ft, Complex.sq_norm, Complex.normSq_apply]
    --> ⊢ (√(π * s) ^ 3)⁻¹ * (inner ℂ ((𝓕 (cx f)) x) (((ContinuousLinearMap.mul ℂ ℂ) ((𝓕 (cx f)) x)) ↑(√(π * s) ^ 3 * rexp (-s * (π ^ 2 * ‖x‖ ^ 2))))).re = rexp (-s * (π ^ 2 * ‖x‖ ^ 2)) * (((𝓕 (cx f)) x).re * ((𝓕 (cx f)) x).re + ((𝓕 (cx f)) x).im * ((𝓕 (cx f)) x).im)
    generalize √(π * s) ^ 3 = c at c0
    --> c : ℝ;  c0 : c ≠ 0  ⊢ c⁻¹ * (inner ℂ ((𝓕 (cx f)) x) (… ↑(c * rexp (-s * (π ^ 2 * ‖x‖ ^ 2))))).re = …
    generalize Real.exp _ = e
    --> e : ℝ  ⊢ c⁻¹ * (inner ℂ ((𝓕 (cx f)) x) (… ↑(c * e))).re = e * …
    simp; /-> ⊢ c⁻¹ * (((𝓕 (cx f)) x).re * (c * e) * ((𝓕 (cx f)) x).re + ((𝓕 (cx f)) x).im * (c * e) * ((𝓕 (cx f)) x).im) = … -/ field_simp
  --> ⊢ (√(π * s) ^ 3)⁻¹ * (∫ (x : Space), inner ℂ ((cx f) x) ((((SchwartzMap.convolution (ContinuousLinearMap.mul ℂ ℂ)) (cx f)) (cx g)) x)).re = ((HB s) f) f
  · simp only [HB, if_neg hs.ne', LinearMap.smul_apply, smul_eq_mul, GB_apply (inv_pos.2 hs).le, SchwartzMap.convolution_apply,
      convolution_def, ContinuousLinearMap.mul_apply', cx_apply, RCLike.inner_apply', Complex.conj_ofReal, ← Complex.ofReal_mul,
      integral_complex_ofReal, Complex.ofReal_re, hg, mul_assoc, integral_const_mul]
def KB (n : ℕ) (c s : ℕ → ℝ) : BF := ∑ k ∈ range n, c k • HB (s k)
theorem resolvent {κ : ℝ} (hκ : 0 ≤ κ) {n c s} (hs : ∀ k < n, 0 ≤ s k)
    (h : ∀ t > 0, 1 / (2 * t + κ) ≤ ∑ k ∈ range n, c k * Real.exp (-s k * t)) (f u : SS) :
    2 * OB f u ≤ KB n c s f f + TB κ u u := by
  have a := (OB_ft f u).mul 2
  --> a : HI (fun x => 2 * (inner ℂ ((ft f) x) ((ft u) x)).re) (2 * (OB f) u)
  have b := (HI.sum (range n) fun k hk => (HB_ft (hs k (mem_range.1 hk)) f).mul (c k)).add (TB_ft κ u)
  --> b : HI (fun x => ∑ i ∈ range n, c i * (rexp (-s i * (π ^ 2 * ‖x‖ ^ 2)) * ‖(ft f) x‖ ^ 2) + (2 * (π ^ 2 * ‖x‖ ^ 2) + κ) * ‖(ft u) x‖ ^ 2) (∑ i ∈ range n, c i * ((HB (s i)) f) f + ((TB κ) u) u)
  simp only [KB, LinearMap.sum_apply, LinearMap.smul_apply, smul_eq_mul]
  --> ⊢ 2 * (OB f) u ≤ ∑ x ∈ range n, c x * ((HB (s x)) f) f + ((TB κ) u) u
  rw [← a.2, ← b.2]
  --> ⊢ ∫ (x : Space), (fun x => 2 * (inner ℂ ((ft f) x) ((ft u) x)).re) x ≤ ∫ (x : Space), (fun x => ∑ i ∈ range n, c i * (rexp (-s i * (π ^ 2 * ‖x‖ ^ 2)) * ‖(ft f) x‖ ^ 2) + (2 * (π ^ 2 * ‖x‖ ^ 2) + κ) * ‖(ft u) x‖ ^ 2) x
  refine integral_mono_ae a.1 b.1 ((volume.ae_ne (0 : Space)).mono fun x hx => ?_)
  --> x : Space;  hx : x ≠ 0
  --> ⊢ (fun x => 2 * (inner ℂ ((ft f) x) ((ft u) x)).re) x ≤ (fun x => ∑ i ∈ range n, c i * (rexp (-s i * (π ^ 2 * ‖x‖ ^ 2)) * ‖(ft f) x‖ ^ 2) + (2 * (π ^ 2 * ‖x‖ ^ 2) + κ) * ‖(ft u) x‖ ^ 2) x
  have := norm_pos_iff.2 hx
  --> this : 0 < ‖x‖
  have t0 : 0 < π ^ 2 * ‖x‖ ^ 2 := by positivity
  beta_reduce
  --> ⊢ 2 * (inner ℂ ((ft f) x) ((ft u) x)).re ≤ ∑ i ∈ range n, c i * (rexp (-s i * (π ^ 2 * ‖x‖ ^ 2)) * ‖(ft f) x‖ ^ 2) + (2 * (π ^ 2 * ‖x‖ ^ 2) + κ) * ‖(ft u) x‖ ^ 2
  generalize π ^ 2 * ‖x‖ ^ 2 = t at t0
  --> t : ℝ;  t0 : 0 < t
  --> ⊢ … ≤ ∑ i ∈ range n, c i * (rexp (-s i * t) * ‖(ft f) x‖ ^ 2) + (2 * t + κ) * ‖(ft u) x‖ ^ 2
  simp only [← mul_assoc, ← sum_mul]
  --> ⊢ … ≤ (∑ i ∈ range n, c i * rexp (-s i * t)) * ‖(ft f) x‖ ^ 2 + (2 * t + κ) * ‖(ft u) x‖ ^ 2
  have h1 := mul_le_mul_of_nonneg_right (h t t0) (sq_nonneg ‖ft f x‖)
  --> h1 : 1 / (2 * t + κ) * ‖(ft f) x‖ ^ 2 ≤ (∑ k ∈ range n, c k * rexp (-s k * t)) * ‖(ft f) x‖ ^ 2
  have h2 : (inner ℂ (ft f x) (ft u x)).re ≤ _ := re_inner_le_norm (𝕜 := ℂ) (ft f x) (ft u x)
  --> h2 : (inner ℂ ((ft f) x) ((ft u) x)).re ≤ ‖(ft f) x‖ * ‖(ft u) x‖
  have h3 := two_mul_le_add_mul_sq (a := ‖ft u x‖) (b := ‖ft f x‖) (ε := 2 * t + κ) (by positivity)
  --> h3 : 2 * ‖(ft u) x‖ * ‖(ft f) x‖ ≤ (2 * t + κ) * ‖(ft u) x‖ ^ 2 + (2 * t + κ)⁻¹ * ‖(ft f) x‖ ^ 2
  rw [one_div] at h1; /-> h1 : (2 * t + κ)⁻¹ * ‖(ft f) x‖ ^ 2 ≤ (∑ k ∈ range n, c k * rexp (-s k * t)) * ‖(ft f) x‖ ^ 2 -/ linarith
theorem TB_HG (κ) {p : ℝ} (hp : 0 < p) (t P) (u : SS) :
    TB κ (HG p t P) u = -(1 / 2) * ∑ k, OB (HG p (t + Pi.single k 2) P) u + κ * OB (HG p t P) u := by
  have d (t k x) : pd (unit k) (HG p t P) x = -HG p (t + Pi.single k 1) P x := by
    rw [funext (HG_apply hp t P), pd_hg, HG_apply hp]
  rw [TB_apply, form₁_eq (by fun_prop) (ss_trial _) (ss_trial u), integral_const_mul, mul_sum]
  --> ⊢ ∑ k, (∫ (x : Space), pd (unit k) (fun x => (HG p t P) x) x * pd (unit k) (fun x => u x) x) / 2 + κ * ∫ (a : Space), (HG p t P) a * u a = ∑ i, -(1 / 2) * (OB (HG p (t + Pi.single i 2) P)) u + κ * (OB (HG p t P)) u
  congr 1; refine sum_congr rfl fun k _ => ?_
  --> k : Fin 3;  x✝ : k ∈ univ  ⊢ … = -(1 / 2) * (OB (HG p (t + Pi.single k 2) P)) u
  simp only [d, neg_mul, integral_neg]
  --> ⊢ (-∫ (a : Space), (HG p (t + Pi.single k 1) P) a * pd (unit k) (fun x => u x) a) / 2 = -(1 / 2 * (OB (HG p (t + Pi.single k 2) P)) u)
  rw [by_parts (ss_trial _).tempered (ss_trial u)]
  --> ⊢ (- -∫ (x : Space), pd (unit k) (fun x => (HG p (t + Pi.single k 1) P) x) x * u x) / 2 = …
  simp only [d, neg_mul, integral_neg, add_assoc, ← Pi.single_add, OB_apply]; /-> ⊢ (- - -∫ (a : Space), (HG p (t + Pi.single k (1 + 1)) P) a * u a) / 2 = -(1 / 2 * ∫ (x : Space), (HG p (t + Pi.single k 2) P) x * u x) -/ ring
theorem HB_HG {p q s : ℝ} (hp : 0 < p) (hq : 0 < q) (hs : 0 ≤ s) (t m P Q) : HB s (HG p t P) (HG q m Q) =
    (-1) ^ (m 0 + m 1 + m 2) * √(π / (p + q + p * q * s)) ^ 3 * hermiteGauss (p * q / (p + q + p * q * s)) (t + m) (P - Q) := by
  rcases hs.eq_or_lt with rfl | hs
  --> hs : 0 ≤ 0
  --> ⊢ ((HB 0) (HG p t P)) (HG q m Q) = (-1) ^ (m 0 + m 1 + m 2) * √(π / (p + q + p * q * 0)) ^ 3 * hermiteGauss (p * q / (p + q + p * q * 0)) (t + m) (P - Q)
  · simp only [HB, if_true, OB_apply, HG_apply hp, HG_apply hq, hermiteGauss_overlap hp hq.le, mul_zero, add_zero]
  --> hs : 0 < s
  have i := (inv_pos.2 hs).le
  --> i : 0 ≤ s⁻¹
  simp only [HB, if_neg hs.ne', LinearMap.smul_apply, smul_eq_mul, GB_apply i, HG_apply hp, HG_apply hq]
  --> ⊢ (√(π * s) ^ 3)⁻¹ * ∫ (x : Space) (y : Space), hermiteGauss p t (P - x) * hermiteGauss q m (Q - y) * rexp (-s⁻¹ * ‖x - y‖ ^ 2) = …
  rw [hermiteGauss_interaction hp hq (gs_weight i), hermiteGauss_gaussian (by positivity) i,
    show p * q / (p + q) * s⁻¹ / (p * q / (p + q) + s⁻¹) = p * q / (p + q + p * q * s) by field_simp; /-> ⊢ p + q + p * q * s = p * q * s + (p + q) -/ ring,
    show π / (p + q + p * q * s) = (π * s)⁻¹ * (π / (p + q)) * (π / (p * q / (p + q) + s⁻¹)) by field_simp; /-> ⊢ p * q * s + (p + q) = p + q + p * q * s -/ ring,
    Real.sqrt_mul (x := _ * _) (by positivity), Real.sqrt_mul (x := _⁻¹) (by positivity), Real.sqrt_inv]
  --> ⊢ (√(π * s) ^ 3)⁻¹ * ((-1) ^ (m 0 + m 1 + m 2) * √(π / (p + q)) ^ 3 * (√(π / (p * q / (p + q) + s⁻¹)) ^ 3 * …)) = (-1) ^ (m 0 + m 1 + m 2) * ((√(π * s))⁻¹ * √(π / (p + q)) * √(π / (p * q / (p + q) + s⁻¹))) ^ 3 * hermiteGauss (p * q / (p + q + p * q * s)) (t + m) (P - Q)
  ring
theorem KB_comm (n c s) (f g : SS) : KB n c s f g = KB n c s g f := by
  simp only [KB, LinearMap.sum_apply, LinearMap.smul_apply, HB]
  --> ⊢ ∑ x ∈ range n, c x • ((if s x = 0 then OB else (√(π * s x) ^ 3)⁻¹ • GB (s x)⁻¹) f) g = ∑ x ∈ range n, c x • ((if s x = 0 then OB else (√(π * s x) ^ 3)⁻¹ • GB (s x)⁻¹) g) f
  refine sum_congr rfl fun k _ => ?_
  --> k : ℕ;  x✝ : k ∈ range n
  --> ⊢ c k • ((if s k = 0 then OB else (√(π * s k) ^ 3)⁻¹ • GB (s k)⁻¹) f) g = c k • ((if s k = 0 then OB else (√(π * s k) ^ 3)⁻¹ • GB (s k)⁻¹) g) f
  split_ifs
  --> h✝ : s k = 0  ⊢ c k • (OB f) g = c k • (OB g) f
  · rw [OB_comm]
  --> h✝ : ¬s k = 0
  --> ⊢ c k • (((√(π * s k) ^ 3)⁻¹ • GB (s k)⁻¹) f) g = c k • (((√(π * s k) ^ 3)⁻¹ • GB (s k)⁻¹) g) f
  · simp only [LinearMap.smul_apply]; congr 2
    --> ⊢ ((GB (s k)⁻¹) f) g = ((GB (s k)⁻¹) g) f
    refine (integral_integral_swap (gb_int _ f g)).trans ?_
    --> ⊢ ∫ (y : Space) (x : Space), f x * g y * rexp (-|(s k)⁻¹| * ‖x - y‖ ^ 2) = ((GB (s k)⁻¹) g) f
    refine integral_congr_ae (.of_forall fun x => integral_congr_ae (.of_forall fun y => ?_))
    --> x y : Space
    --> ⊢ (fun x_1 => f x_1 * g x * rexp (-|(s k)⁻¹| * ‖x_1 - x‖ ^ 2)) y = (fun y => g x * f y * rexp (-|(s k)⁻¹| * ‖x - y‖ ^ 2)) y
    beta_reduce; /-> ⊢ f y * g x * rexp (-|(s k)⁻¹| * ‖y - x‖ ^ 2) = g x * f y * rexp (-|(s k)⁻¹| * ‖x - y‖ ^ 2) -/ rw [norm_sub_rev, mul_comm (f y)]
end My
end
end

-- Module Lin
section
noncomputable section
namespace My
open QM Finset Numerics
theorem sc {M : Type*} [AddCommMonoid M] {n : ℕ} {f g : ℕ → M} (h : ∀ i < n, f i = g i) : ∑ i ∈ range n, f i = ∑ i ∈ range n, g i :=
  sum_congr rfl fun i hi => h i (mem_range.1 hi)
theorem sle {n : ℕ} {f g : ℕ → ℝ} (h : ∀ i < n, f i ≤ g i) : ∑ i ∈ range n, f i ≤ ∑ i ∈ range n, g i :=
  sum_le_sum fun i hi => h i (mem_range.1 hi)
theorem swapm {α β} (s : Finset α) (t : Finset β) (a : α → ℝ) (b : β → ℝ) (f : α → β → ℝ) :
    ∑ i ∈ s, a i * ∑ j ∈ t, b j * f i j = ∑ j ∈ t, b j * ∑ i ∈ s, a i * f i j := by
  simp only [mul_sum]; rw [sum_comm]; simp only [mul_left_comm]
theorem quad_eq (n A x) : quad n A x = ∑ i ∈ range n, x i * ∑ j ∈ range n, A i j * x j := by
  simp only [quad, mul_sum, mul_assoc]
theorem quad_eq' (n A x) : quad n A x = ∑ j ∈ range n, x j * ∑ i ∈ range n, x i * A i j := by
  simp only [quad, mul_sum]; rw [sum_comm]; exact sc fun _ _ => sc fun _ _ => by ring
theorem quad_cg {n A B x y} (h : ∀ i < n, ∀ j < n, A i j = B i j) (k : ∀ i < n, x i = y i) : quad n A x = quad n B y :=
  sc fun i hi => sc fun j hj => by rw [h i hi j hj, k i hi, k j hj]
theorem quad_sym {n A B} (x) (h : ∀ i < n, ∀ j < n, A i j + A j i = B i j + B j i) : quad n A x = quad n B x := by
  have t (A : ℕ → ℕ → ℝ) : quad n (fun i j => A j i) x = quad n A x := by rw [quad_eq', quad_eq]; simp only [mul_comm]
  have := quad_cg (x := x) (y := x) h fun _ _ => rfl
  rw [quad_add, quad_add, t A, t B] at this; linarith
theorem quad_tri {n} {A : ℕ → ℕ → ℝ} (x) (h : ∀ i < n, ∀ j < n, A i j = A j i) :
    quad n (fun i j => if i < j then 0 else (if i = j then 1 else 2) * A i j) x = quad n A x :=
  quad_sym x fun i hi j hj => by rw [h i hi j hj]; split_ifs <;> first | omega | ring
theorem quad_lr (n m : ℕ) (X Y : ℕ → ℕ → ℝ) (z) : quad n (fun i j => ∑ a ∈ range m, X i a * Y j a) z =
    ∑ a ∈ range m, (∑ i ∈ range n, z i * X i a) * ∑ j ∈ range n, z j * Y j a := by
  rw [quad_sum]; refine sc fun a _ => ?_
  rw [sum_mul_sum]; exact sc fun _ _ => sc fun _ _ => by ring
theorem quad_xax (n m : ℕ) (X A : ℕ → ℕ → ℝ) (z) : quad n (fun i j => ∑ a ∈ range m, X i a * ∑ b ∈ range m, A a b * X j b) z =
    quad m A fun a => ∑ i ∈ range n, z i * X i a := by
  rw [quad_lr, quad_eq]; exact sc fun a _ => by rw [swapm]
theorem xax_sym (m : ℕ) (A : ℕ → ℕ → ℝ) (x y : ℕ → ℝ) (h : ∀ a < m, ∀ b < m, A a b = A b a) :
    ∑ a ∈ range m, x a * ∑ b ∈ range m, A a b * y b = ∑ a ∈ range m, y a * ∑ b ∈ range m, A a b * x b := by
  simp only [mul_sum]; rw [sum_comm]; /-> ⊢ ∑ y_1 ∈ range m, ∑ x_1 ∈ range m, x x_1 * (A x_1 y_1 * y y_1) = ∑ x_1 ∈ range m, ∑ i ∈ range m, y x_1 * (A x_1 i * x i) -/ exact sc fun a ha => sc fun b hb => by rw [h a ha b hb]; /-> a : ℕ;  ha : a < m;  b : ℕ;  hb : b < m  ⊢ x b * (A b a * y a) = y a * (A b a * x b) -/ ring
theorem solve {n : ℕ} {G : ℕ → ℕ → ℝ} {ε : ℝ} (hε : 0 < ε) (hG : ∀ z : ℕ → ℝ, ∑ i ∈ range n, ε * z i ^ 2 ≤ quad n G z) (x : ℕ → ℝ) :
    ∃ z : ℕ → ℝ, ∀ j < n, x j = ∑ i ∈ range n, z i * G i j := by
  let M : Matrix (Fin n) (Fin n) ℝ := .of fun i j => G i j
  let e (v : Fin n → ℝ) (i : ℕ) : ℝ := if h : i < n then v ⟨i, h⟩ else 0
  have k (v) (j) (hj : j < n) : M.vecMulLinear v ⟨j, hj⟩ = ∑ i ∈ range n, e v i * G i j := by
    simp [sum_range, e, M, Matrix.vecMul, dotProduct]
  have : Function.Injective M.vecMulLinear := (injective_iff_map_eq_zero _).2 fun v hv => by
    --> v : Fin n → ℝ;  hv : M.vecMulLinear v = 0  ⊢ v = 0
    have h := hG (e v)
    --> h : ∑ i ∈ range n, ε * e v i ^ 2 ≤ quad n G (e v)
    rw [quad_eq', sc (f := fun j => e v j * _) (g := fun _ => 0) fun j hj => by rw [← k v j hj, hv]; simp, sum_const_zero] at h
    --> h : ∑ i ∈ range n, ε * e v i ^ 2 ≤ 0
    ext i
    --> i : Fin n  ⊢ v i = 0 i
    have := (sum_eq_zero_iff_of_nonneg fun _ _ => by positivity).1 (h.antisymm (by positivity)) i (mem_range.2 i.2)
    --> this : ε * e v ↑i ^ 2 = 0
    simpa [e, hε.ne'] using this
  obtain ⟨v, hv⟩ := LinearMap.injective_iff_surjective.1 this fun j => x j
  --> v : Fin n → ℝ;  hv : M.vecMulLinear v = fun j => x ↑j
  exact ⟨e v, fun j hj => by rw [← k v j hj, hv]⟩
theorem quad_eps (n G) (ε : ℝ) (z) : quad n (fun i j => G i j + if i = j then ε else 0) z = quad n G z + ∑ i ∈ range n, ε * z i ^ 2 := by
  rw [quad_add, quad_diagonal]
theorem solve' {n : ℕ} {G : ℕ → ℕ → ℝ} {ε : ℝ} (hε : 0 < ε) (hG : ∀ z, 0 ≤ quad n G z) (x : ℕ → ℝ) :
    ∃ z : ℕ → ℝ, (∀ j < n, x j = ∑ i ∈ range n, z i * (G i j + if i = j then ε else 0)) ∧
      quad n (fun i j => G i j + if i = j then ε else 0) z ≤ 2 * ∑ i ∈ range n, z i * x i - quad n G z := by
  obtain ⟨z, hz⟩ := solve hε (n := n) (G := fun i j => G i j + if i = j then ε else 0) (fun z => by rw [quad_eps]; linarith [hG z]) x
  --> z : ℕ → ℝ;  hz : ∀ j < n, x j = ∑ i ∈ range n, z i * (G i j + if i = j then ε else 0)
  refine ⟨z, hz, ?_⟩
  --> ⊢ quad n (fun i j => G i j + if i = j then ε else 0) z ≤ 2 * ∑ i ∈ range n, z i * x i - quad n G z
  rw [sc (f := fun i => z i * x i) fun i hi => by rw [hz i hi], ← quad_eq', quad_eps]
  --> ⊢ quad n G z + ∑ i ∈ range n, ε * z i ^ 2 ≤ 2 * (quad n G z + ∑ i ∈ range n, ε * z i ^ 2) - quad n G z
  have : 0 ≤ ∑ i ∈ range n, ε * z i ^ 2 := by positivity
  linarith
end My
end
end

-- Module Point
def Point.Facts : Prop :=
  (∀ «f» : ℕ, «f» < (Numerics.«gCount») → (∀ «j» : ℕ, «j» < (Numerics.«gN» «f») → ((0 : ℝ) ≤ (Numerics.«gA» «f» «j»)))) ∧
  (((0 : ℕ) < (Numerics.«meshN»)) ∧ (∀ «i» : ℕ, «i» < ((Numerics.«meshN») + (1 : ℕ)) → ((0 : ℝ) < (Numerics.«mesh» «i»)))) ∧
  (∀ «k» : ℕ, «k» < (18 : … (the rest restates the numerics in Lean)
section
noncomputable section
namespace My
open QM Finset Numerics

structure CD (f : ℝ → ℝ) : Prop where
  cv : ConvexOn ℝ (Set.Ioi 0) f
  anti : ∀ a s, 0 < a → a ≤ s → f s ≤ f a
  pos : ∀ s, 0 < s → 0 ≤ f s
theorem CD.add {f g} (h : CD f) (k : CD g) : CD fun s => f s + g s :=
  ⟨h.cv.add k.cv, fun a s x y => add_le_add (h.anti a s x y) (k.anti a s x y), fun s x => add_nonneg (h.pos s x) (k.pos s x)⟩
theorem CD.const {c : ℝ} (h : 0 ≤ c) : CD fun _ => c := ⟨convexOn_const _ (convex_Ioi _), by simp, by simp [h]⟩
theorem CD.mul {f g} (h : CD f) (k : CD g) : CD fun s => f s * g s :=
  ⟨h.cv.mul k.cv h.pos k.pos (AntitoneOn.monovaryOn (fun a x s _ y => h.anti a s x y) (fun a x s _ y => k.anti a s x y)),
    fun a s x y => mul_le_mul (h.anti a s x y) (k.anti a s x y) (k.pos s (by linarith)) (h.pos a x),
    fun s x => mul_nonneg (h.pos s x) (k.pos s x)⟩
theorem CD.exp {a : ℝ} (h : 0 ≤ a) : CD fun s => Real.exp (-a * s) :=
  ⟨⟨convex_Ioi _, fun x _ y _ p q hp hq e => le_of_eq_of_le (by simp only [smul_eq_mul]; /-> ⊢ Real.exp (-a * (p * x + q * y)) = Real.exp (p * (-a * x) + q * (-a * y)) -/ ring_nf)
    (convexOn_exp.2 (x := -a * x) trivial (y := -a * y) trivial hp hq e)⟩,
    fun x s _ y => Real.exp_le_exp.2 (by nlinarith), fun _ _ => (Real.exp_pos _).le⟩
theorem CD.inv : CD fun s => s⁻¹ :=
  ⟨by simpa using convexOn_zpow (𝕜 := ℝ) (-1), fun a s x y => inv_anti₀ x y, fun s x => by positivity⟩
theorem CD.comp {f g : ℝ → ℝ} (h : CD f) (c : ConcaveOn ℝ (Set.Ici 0) g) (m : Monotone g) (p : ∀ s, 0 < s → 0 < g s) :
    CD fun s => f (g s) :=
  ⟨⟨convex_Ioi _, fun x hx y hy _ _ hp hq e =>
    (h.anti _ _ (convex_Ioi (0 : ℝ) (p x hx) (p y hy) hp hq e) (c.2 (Set.Ioi_subset_Ici_self hx) (Set.Ioi_subset_Ici_self hy) hp hq e)).trans
      (h.cv.2 (p x hx) (p y hy) hp hq e)⟩, fun a s x y => h.anti _ _ (p a x) (m y), fun s x => h.pos _ (p s x)⟩
theorem cd_yuk : CD yukS :=
  ((CD.exp (a := 0.16) (by norm_num)).mul .inv).comp Real.strictConcaveOn_sqrt.concaveOn
    (fun _ _ => Real.sqrt_le_sqrt) fun _ => Real.sqrt_pos.2
theorem cd_pos {f : ℕ} (h : ∀ j < gN f, 0 ≤ gA f j) (e : ℝ) : CD (gPos e f) := by
  unfold gPos
  --> ⊢ CD fun s => ∑ j ∈ range (gN f), if 0 < e * gC f j then e * gC f j * Real.exp (-gA f j * s) else 0
  generalize gN f = n at h
  --> n : ℕ;  h : ∀ j < n, 0 ≤ gA f j
  --> ⊢ CD fun s => ∑ j ∈ range n, if 0 < e * gC f j then e * gC f j * Real.exp (-gA f j * s) else 0
  induction n with
  --> h : ∀ j < 0, 0 ≤ gA f j
  --> ⊢ CD fun s => ∑ j ∈ range 0, if 0 < e * gC f j then e * gC f j * Real.exp (-gA f j * s) else 0
  | zero => simpa using CD.const le_rfl
  | succ n ih =>
    --> ih : (∀ j < n, 0 ≤ gA f j) → CD fun s => ∑ j ∈ range n, if 0 < e * gC f j then e * gC f j * Real.exp (-gA f j * s) else 0
    --> h : ∀ j < n + 1, 0 ≤ gA f j
    --> ⊢ CD fun s => ∑ j ∈ range (n + 1), if 0 < e * gC f j then e * gC f j * Real.exp (-gA f j * s) else 0
    simp only [sum_range_succ]
    --> ⊢ CD fun s => (∑ j ∈ range n, …) + if 0 < e * gC f n then e * gC f n * Real.exp (-gA f n * s) else 0
    refine (ih fun j hj => h j (by omega)).add ?_
    --> ⊢ CD fun s => if 0 < e * gC f n then e * gC f n * Real.exp (-gA f n * s) else 0
    split_ifs with t
    --> t : 0 < e * gC f n  ⊢ CD fun s => e * gC f n * Real.exp (-gA f n * s)
    exacts [(CD.const t.le).mul (.exp (h n (by omega))), .const le_rfl]
theorem gSum_eq (f s) : gSum f s = gPos 1 f s - gPos (-1) f s := by
  simp only [gSum, gPos, ← sum_sub_distrib]
  --> ⊢ ∑ j ∈ range (gN f), gC f j * Real.exp (-gA f j * s) = ∑ x ∈ range (gN f), ((if 0 < 1 * gC f x then 1 * gC f x * Real.exp (-gA f x * s) else 0) - if 0 < -1 * gC f x then -1 * gC f x * Real.exp (-gA f x * s) else 0)
  refine sum_congr rfl fun j _ => ?_
  --> j : ℕ;  x✝ : j ∈ range (gN f)
  --> ⊢ gC f j * Real.exp (-gA f j * s) = (if 0 < 1 * gC f j then 1 * gC f j * Real.exp (-gA f j * s) else 0) - if 0 < -1 * gC f j then -1 * gC f j * Real.exp (-gA f j * s) else 0
  split_ifs
  --> h✝¹ : 0 < 1 * gC f j;  h✝ : 0 < -1 * gC f j
  --> ⊢ gC f j * Real.exp (-gA f j * s) = 1 * gC f j * Real.exp (-gA f j * s) - -1 * gC f j * Real.exp (-gA f j * s)
  · linarith
  --> h✝¹ : 0 < 1 * gC f j;  h✝ : ¬0 < -1 * gC f j
  --> ⊢ gC f j * Real.exp (-gA f j * s) = 1 * gC f j * Real.exp (-gA f j * s) - 0
  · ring
  --> h✝¹ : ¬0 < 1 * gC f j;  h✝ : 0 < -1 * gC f j
  --> ⊢ gC f j * Real.exp (-gA f j * s) = 0 - -1 * gC f j * Real.exp (-gA f j * s)
  · ring
  --> h✝¹ : ¬0 < 1 * gC f j;  h✝ : ¬0 < -1 * gC f j  ⊢ gC f j * Real.exp (-gA f j * s) = 0 - 0
  · simp [show gC f j = 0 by linarith]
theorem cv_low {P Q : ℝ → ℝ} (hP : CD P) (hQ : CD Q) {a b s : ℝ} (ha : 0 < a) (hs : s ∈ Set.Icc a b) :
    min (P a - Q a) (P b - Q b) - (P a + P b - 2 * P ((a + b) / 2)) ≤ P s - Q s := by
  have hb : 0 < b := by linarith [hs.1, hs.2]
  obtain ⟨p, q, hp, hq, e, rfl⟩ := Icc_subset_segment hs
  --> p q : ℝ;  hp : 0 ≤ p;  hq : 0 ≤ q;  e : p + q = 1;  hs : p • a + q • b ∈ Set.Icc a b
  --> ⊢ min (P a - Q a) (P b - Q b) - (P a + P b - 2 * P ((a + b) / 2)) ≤ P (p • a + q • b) - Q (p • a + q • b)
  have e' : q + p = 1 := by linarith
  have h1 := hQ.cv.2 ha hb hp hq e
  --> h1 : Q (p • a + q • b) ≤ p • Q a + q • Q b
  have h2 := hP.cv.2 ha hb hq hp e'
  --> h2 : P (q • a + p • b) ≤ q • P a + p • P b
  have h3 := hP.cv.2 (convex_Ioi (0 : ℝ) ha hb hp hq e) (convex_Ioi (0 : ℝ) ha hb hq hp e') one_half_pos.le one_half_pos.le (by norm_num)
  --> h3 : P ((1 / 2) • (p • a + q • b) + (1 / 2) • (q • a + p • b)) ≤ (1 / 2) • P (p • a + q • b) + (1 / 2) • P (q • a + p • b)
  obtain rfl : q = 1 - p := by linarith
  --> ⊢ … ≤ P (p • a + (1 - p) • b) - Q (p • a + (1 - p) • b)
  simp only [smul_eq_mul] at *
  --> hs : p * a + (1 - p) * b ∈ Set.Icc a b;  h1 : Q (p * a + (1 - p) * b) ≤ p * Q a + (1 - p) * Q b
  --> h2 : P ((1 - p) * a + p * b) ≤ (1 - p) * P a + p * P b
  --> h3 : P (1 / 2 * (p * a + (1 - p) * b) + 1 / 2 * ((1 - p) * a + p * b)) ≤ 1 / 2 * P (p * a + (1 - p) * b) + 1 / 2 * P ((1 - p) * a + p * b)
  --> ⊢ … ≤ P (p * a + (1 - p) * b) - Q (p * a + (1 - p) * b)
  rw [show 1 / 2 * (p * a + (1 - p) * b) + 1 / 2 * ((1 - p) * a + p * b) = (a + b) / 2 by ring] at h3
  --> h3 : P ((a + b) / 2) ≤ 1 / 2 * P (p * a + (1 - p) * b) + 1 / 2 * P ((1 - p) * a + p * b)
  linarith [mul_le_mul_of_nonneg_left (min_le_left (P a - Q a) (P b - Q b)) hp,
    mul_le_mul_of_nonneg_left (min_le_right (P a - Q a) (P b - Q b)) hq]

def pVal (f g : ℕ) (y z e s : ℝ) : ℝ := gSum f s - gSum g s + y * yukS s + z / s - e / (s + 1 / 256)
theorem pVal_low (H : Point.Facts) {f g : ℕ} {y z e s : ℝ} (hf : f < gCount) (hg : g < gCount) (hz : 0 ≤ z) (he : 0 ≤ e) (hs : 0 < s) :
    (∀ a, s ≤ a → max (-y) 0 * √a ≤ z → pFirst f g y z e a ≤ pVal f g y z e s) ∧
    (∀ a b, 0 < a → s ∈ Set.Icc a b → pLow f g y z e a b ≤ pVal f g y z e s) ∧
    (∀ a, 0 < a → a ≤ s → -pDown f g y e a ≤ pVal f g y z e s) := by
  have F := cd_pos (H.1 f hf)
  --> F : ∀ (e : ℝ), CD (gPos e f)
  have G := cd_pos (H.1 g hg)
  --> G : ∀ (e : ℝ), CD (gPos e g)
  have U {z} (hz : 0 ≤ z) : CD (pUp f g y z) :=
    (((F 1).add (G (-1))).add ((CD.const (le_max_right _ _)).mul cd_yuk)).add ((CD.const hz).mul .inv)
  have D : CD (pDown f g y e) :=
    (((F (-1)).add (G 1)).add ((CD.const (le_max_right _ _)).mul cd_yuk)).add ((CD.const he).mul
      (CD.inv.comp (g := fun s => s + 1 / 256) ((concaveOn_id (convex_Ici _)).add_const _) (fun _ _ h => by simpa) fun _ _ => by positivity))
  have E : pVal f g y z e s = pUp f g y z s - pDown f g y e s := by
    simp only [pVal, pUp, pDown, gSum_eq]; /-> ⊢ gPos 1 f s - gPos (-1) f s - (gPos 1 g s - gPos (-1) g s) + y * yukS s + z / s - e / (s + 1 / 256) = gPos 1 f s + gPos (-1) g s + max y 0 * yukS s + z / s - (gPos (-1) f s + gPos 1 g s + max (-y) 0 * yukS s + e / (s + 1 / 256)) -/ linear_combination -yukS s * max_zero_sub_max_neg_zero_eq_self y
  rw [E]
  --> ⊢ (∀ (a : ℝ), s ≤ a → max (-y) 0 * √a ≤ z → pFirst f g y z e a ≤ pUp f g y z s - pDown f g y e s) ∧ (∀ (a b : ℝ), 0 < a → s ∈ Set.Icc a b → pLow f g y z e a b ≤ pUp f g y z s - pDown f g y e s) ∧ ∀ (a : ℝ), 0 < a → a ≤ s → -pDown f g y e a ≤ pUp f g y z s - pDown f g y e s
  refine ⟨fun a sa h => ?_, fun a b ha h => cv_low (U hz) D ha h, fun a ha h => by linarith [D.anti a s ha h, (U hz).pos s hs]⟩
  --> a : ℝ;  sa : s ≤ a;  h : max (-y) 0 * √a ≤ z  ⊢ pFirst f g y z e a ≤ pUp f g y z s - pDown f g y e s
  have h1 := (U (sub_nonneg.2 h)).anti s a hs sa
  --> h1 : pUp f g y (z - max (-y) 0 * √a) a ≤ pUp f g y (z - max (-y) 0 * √a) s
  have h2 (e) {f} (hf : f < gCount) : gPos e f s ≤ gPos e f 0 := sum_le_sum fun j hj => by
    --> hf✝ : f✝ < gCount;  he : 0 ≤ e✝;  F : ∀ (e : ℝ), CD (gPos e f✝)
    --> U : ∀ {z : ℝ}, 0 ≤ z → CD (pUp f✝ g y z);  D : CD (pDown f✝ g y e✝)
    --> E : pVal f✝ g y z e✝ s = pUp f✝ g y z s - pDown f✝ g y e✝ s
    --> h1 : pUp f✝ g y (z - max (-y) 0 * √a) a ≤ pUp f✝ g y (z - max (-y) 0 * √a) s;  j : ℕ
    --> hj : j ∈ range (gN f)
    --> ⊢ (if 0 < e * gC f j then e * gC f j * Real.exp (-gA f j * s) else 0) ≤ if 0 < e * gC f j then e * gC f j * Real.exp (-gA f j * 0) else 0
    have := H.1 f hf j (mem_range.1 hj)
    --> this : 0 ≤ gA f j
    split_ifs with t
    --> t : 0 < e * gC f j  ⊢ e * gC f j * Real.exp (-gA f j * s) ≤ e * gC f j * Real.exp (-gA f j * 0)
    exacts [mul_le_mul_of_nonneg_left (Real.exp_le_exp.2 (by nlinarith)) t.le, le_rfl]
  have h3 : yukS s ≤ √a / s := calc
    _ ≤ 1 / √s := div_le_div_of_nonneg_right (Real.exp_le_one_iff.2 (by linarith [Real.sqrt_nonneg s])) (Real.sqrt_nonneg s)
    _ ≤ _ := by rw [← Real.sqrt_div_self']; /-> ⊢ √s / s ≤ √a / s -/ gcongr
  have h4 := mul_le_mul_of_nonneg_left h3 (le_max_right (-y) 0)
  --> h4 : max (-y) 0 * yukS s ≤ max (-y) 0 * (√a / s)
  simp only [pFirst, pUp, pDown] at h1 ⊢
  --> h1 : gPos 1 f a + gPos (-1) g a + max y 0 * yukS a + (z - max (-y) 0 * √a) / a ≤ gPos 1 f s + gPos (-1) g s + max y 0 * yukS s + (z - max (-y) 0 * √a) / s
  --> ⊢ gPos 1 f a + gPos (-1) g a + max y 0 * yukS a + (z - max (-y) 0 * √a) / a - (gPos (-1) f 0 + gPos 1 g 0 + 256 * e) ≤ gPos 1 f s + gPos (-1) g s + max y 0 * yukS s + z / s - (gPos (-1) f s + gPos 1 g s + max (-y) 0 * yukS s + e / (s + 1 / 256))
  have h5 : e / (s + 1 / 256) ≤ 256 * e := by rw [div_le_iff₀ (by positivity)]; /-> ⊢ e ≤ 256 * e * (s + 1 / 256) -/ nlinarith
  rw [sub_div z _ s, mul_div_assoc _ _ s] at h1
  --> h1 : … ≤ … + (z / s - max (-y) 0 * (√a / s))
  linarith [h2 (-1) hf, h2 1 hg]
theorem mesh_cases (H : Point.Facts) (s : ℝ) : s ≤ mesh 0 ∨ (∃ i < meshN, 0 < mesh i ∧ s ∈ Set.Icc (mesh i) (mesh (i + 1))) ∨
    0 < mesh meshN ∧ mesh meshN ≤ s := by
  refine (le_total s (mesh 0)).imp id fun a => (le_total s (mesh meshN)).imp (fun b => ?_) fun b => ⟨H.2.1.2 _ (by omega), b⟩
  --> a : mesh 0 ≤ s;  b : s ≤ mesh meshN  ⊢ ∃ i < meshN, 0 < mesh i ∧ s ∈ Set.Icc (mesh i) (mesh (i + 1))
  obtain ⟨i, hi, h⟩ := exists_mesh_cell mesh H.2.1.1 ⟨a, b⟩
  --> i : ℕ;  hi : i < meshN;  h : s ∈ Set.Icc (mesh i) (mesh (i + 1))
  exact ⟨i, hi, H.2.1.2 _ (by omega), h⟩
theorem check (H : Point.Facts) {k : ℕ} (hk : k < 18) {s : ℝ} (hs : 0 < s) :
    gSum (cG k) s + cP k 2 / (s + 1 / 256) ≤ gSum (cF k) s + cP k 0 * yukS s + cP k 1 / s + cP k 3 := by
  obtain ⟨a, b, c, d, e, f, g⟩ := H.2.2.1 k hk
  --> a : cF k < gCount;  b : cG k < gCount;  c : 0 ≤ cP k 1;  d : 0 ≤ cP k 2
  --> e : max (-cP k 0) 0 * √(mesh 0) ≤ cP k 1
  --> f : 0 ≤ cP k 3 + pFirst (cF k) (cG k) (cP k 0) (cP k 1) (cP k 2) (mesh 0)
  --> g : pDown (cF k) (cG k) (cP k 0) (cP k 2) (mesh meshN) ≤ cP k 3
  obtain ⟨p, q, r⟩ := pVal_low H (y := cP k 0) a b c d hs
  --> p : ∀ (a : ℝ), s ≤ a → max (-cP k 0) 0 * √a ≤ cP k 1 → pFirst (cF k) (cG k) (cP k 0) (cP k 1) (cP k 2) a ≤ pVal (cF k) (cG k) (cP k 0) (cP k 1) (cP k 2) s
  --> q : ∀ (a b : ℝ), 0 < a → s ∈ Set.Icc a b → pLow (cF k) (cG k) (cP k 0) (cP k 1) (cP k 2) a b ≤ pVal (cF k) (cG k) (cP k 0) (cP k 1) (cP k 2) s
  --> r : ∀ (a : ℝ), 0 < a → a ≤ s → -pDown (cF k) (cG k) (cP k 0) (cP k 2) a ≤ pVal (cF k) (cG k) (cP k 0) (cP k 1) (cP k 2) s
  simp only [pVal] at p q r
  --> p : ∀ (a : ℝ), s ≤ a → max (-cP k 0) 0 * √a ≤ cP k 1 → … ≤ gSum (cF k) s - gSum (cG k) s + cP k 0 * yukS s + cP k 1 / s - cP k 2 / (s + 1 / 256)
  --> q : ∀ (a b : ℝ), 0 < a → s ∈ Set.Icc a b → … ≤ gSum (cF k) s - gSum (cG k) s + cP k 0 * yukS s + cP k 1 / s - cP k 2 / (s + 1 / 256)
  --> r : ∀ (a : ℝ), 0 < a → a ≤ s → … ≤ gSum (cF k) s - gSum (cG k) s + cP k 0 * yukS s + cP k 1 / s - cP k 2 / (s + 1 / 256)
  rcases mesh_cases H s with h | ⟨i, hi, h, h'⟩ | ⟨h, h'⟩
  --> h : s ≤ mesh 0
  · linarith [p _ h e]
  --> i : ℕ;  hi : i < meshN;  h : 0 < mesh i;  h' : s ∈ Set.Icc (mesh i) (mesh (i + 1))
  · linarith [q _ _ h h', H.2.2.2.1 i hi k hk]
  --> h : 0 < mesh meshN;  h' : mesh meshN ≤ s
  · linarith [r _ h h']
end My
end
end

-- Module Herm
def Herm.Facts : Prop :=
  (((Numerics.«gN» (Numerics.«cG» (10 : ℕ))) = (0 : ℕ)) ∧ (((Numerics.«cP» (10 : ℕ) (0 : ℕ)) = (0 : ℝ)) ∧ (((Numerics.«cP» (10 : ℕ) (1 : ℕ)) = (0 : ℝ)) ∧ ((Numerics.«cP» (10 : ℕ) (2 : ℕ)) = ((1 : ℝ) / (2 : ℝ)))))) ∧
  True
section
noncomputable section
namespace My
open QM Finset Numerics QM.HermiteGaussian

def vec (P : ℕ → ℝ) : Space := !₂[P 0, P 1, P 2]
def tv (t u v : ℕ) : Fin 3 → ℕ := ![t, u, v]
def cen (c : ℕ) : Space := vec (posX c)
theorem nsq (X : Space) : ‖X‖ ^ 2 = X 0 ^ 2 + X 1 ^ 2 + X 2 ^ 2 := by simp [EuclideanSpace.norm_sq_eq, Fin.sum_univ_three]
theorem dist2_eq (b c) : ‖cen b - cen c‖ ^ 2 = dist2 b c := nsq _
theorem ss_sum {ι} (t : Finset ι) (f : ι → SS) (x) : (∑ i ∈ t, f i) x = ∑ i ∈ t, f i x := by simp
theorem ss_smul (c : ℝ) (f : SS) (x) : (c • f) x = c * f x := rfl
theorem bl (B : BF) {ι} (t : Finset ι) (c : ι → ℝ) (f : ι → SS) (g) : B (∑ i ∈ t, c i • f i) g = ∑ i ∈ t, c i * B (f i) g := by simp
theorem br (B : BF) {ι} (t : Finset ι) (c : ι → ℝ) (f : ι → SS) (g) : B g (∑ i ∈ t, c i • f i) = ∑ i ∈ t, c i * B g (f i) := by simp
theorem blc {B : BF} {n} {c r : ℕ → ℝ} {f : ℕ → SS} {g} (h : ∀ i < n, B (f i) g = r i) : B (∑ i ∈ range n, c i • f i) g = ∑ i ∈ range n, c i * r i :=
  (bl ..).trans (sc fun i hi => by rw [h i hi])
theorem brc {B : BF} {n} {c r : ℕ → ℝ} {f : ℕ → SS} {g} (h : ∀ i < n, B g (f i) = r i) : B g (∑ i ∈ range n, c i • f i) = ∑ i ∈ range n, c i * r i :=
  (br ..).trans (sc fun i hi => by rw [h i hi])
theorem gc_hom (n : ℕ) : ∀ t x, qm_gauss_coefficient t n x = qm_gauss_coefficient t n 1 * x ^ (2 * n - t) := …  -- left out, as it's proved elsewhere
theorem D_gc (t p x) : D t p x = ∑ i ∈ range (t / 2 + 1), gcT t i * x ^ (t - 2 * i) * ((-2 * p) ^ (t - i) * Real.exp (-p * x ^ 2)) := by
  rw [D_eq_sum t.lt_succ_self, ← sum_range_reflect, ← sum_subset (s₁ := range (t / 2 + 1)) (range_mono (by omega))]
  --> ⊢ ∑ x_1 ∈ range (t / 2 + 1), qm_gauss_coefficient t (t.succ - 1 - x_1) x * ((-2 * p) ^ (t.succ - 1 - x_1) * Real.exp (-p * x ^ 2)) = …
  · refine sc fun i hi => ?_
    --> i : ℕ;  hi : i < t / 2 + 1
    --> ⊢ qm_gauss_coefficient t (t.succ - 1 - i) x * ((-2 * p) ^ (t.succ - 1 - i) * Real.exp (-p * x ^ 2)) = …
    rw [gc_hom, show 2 * (t.succ - 1 - i) - t = t - 2 * i by omega]; /-> ⊢ qm_gauss_coefficient t (t.succ - 1 - i) 1 * x ^ (t - 2 * i) * … = … -/ rfl
  --> ⊢ ∀ x_1 ∈ range t.succ, x_1 ∉ range (t / 2 + 1) → qm_gauss_coefficient t (t.succ - 1 - x_1) x * ((-2 * p) ^ (t.succ - 1 - x_1) * Real.exp (-p * x ^ 2)) = 0
  · intro i a b; rw [mem_range] at a b; /-> i : ℕ;  a : i < t.succ;  b : ¬i < t / 2 + 1  ⊢ qm_gauss_coefficient t (t.succ - 1 - i) x * ((-2 * p) ^ (t.succ - 1 - i) * Real.exp (-p * x ^ 2)) = 0 -/ rw [coefficient_eq_zero (by omega), zero_mul]
theorem D_gq (t p x) : D t p x = ∑ i ∈ range (t / 2 + 1), gq t i x * ((-2 * p) ^ (t - i) * Real.exp (-p * x ^ 2)) := by
  rcases t with _ | _ | t
  --> ⊢ D 0 p x = ∑ i ∈ range (0 / 2 + 1), gq 0 i x * ((-2 * p) ^ (0 - i) * Real.exp (-p * x ^ 2))
  · simp [D_zero, gq]
  --> ⊢ D (0 + 1) p x = ∑ i ∈ range ((0 + 1) / 2 + 1), gq (0 + 1) i x * ((-2 * p) ^ (0 + 1 - i) * Real.exp (-p * x ^ 2))
  · simp [D_succ, D_zero, gq]; /-> ⊢ 2 * p * (x * Real.exp (-(p * x ^ 2))) = x * (2 * p * Real.exp (-(p * x ^ 2))) -/ ring
  --> ⊢ D (t + 1 + 1) p x = ∑ i ∈ range ((t + 1 + 1) / 2 + 1), gq (t + 1 + 1) i x * ((-2 * p) ^ (t + 1 + 1 - i) * Real.exp (-p * x ^ 2))
  · rw [D_gc]; /-> ⊢ ∑ i ∈ range ((t + 1 + 1) / 2 + 1), gcT (t + 1 + 1) i * x ^ (t + 1 + 1 - 2 * i) * … = ∑ i ∈ range ((t + 1 + 1) / 2 + 1), gq (t + 1 + 1) i x * ((-2 * p) ^ (t + 1 + 1 - i) * Real.exp (-p * x ^ 2)) -/ rfl
def RR (F : ℕ → ℝ) (t u v : ℕ) (x y z : ℝ) : ℝ := ∑ i ∈ range (t / 2 + 1), gq t i x *
  ∑ j ∈ range (u / 2 + 1), gq u j y * ∑ k ∈ range (v / 2 + 1), gq v k z * F (t - i + (u - j) + (v - k))
theorem RR_sum (s : Finset ℕ) (c : ℕ → ℝ) (F : ℕ → ℕ → ℝ) (t u v x y z) :
    ∑ e ∈ s, c e * RR (F e) t u v x y z = RR (fun n => ∑ e ∈ s, c e * F e n) t u v x y z := by
  simp only [RR, swapm s]
theorem RR_mul (c : ℝ) (F t u v x y z) : c * RR F t u v x y z = RR (fun n => c * F n) t u v x y z := by
  simpa using RR_sum {0} (fun _ => c) (fun _ => F) t u v x y z
theorem RR_add (F G t u v x y z) : RR F t u v x y z + RR G t u v x y z = RR (fun n => F n + G n) t u v x y z := by
  simp only [RR, mul_add, sum_add_distrib]
theorem RR_cg {F G : ℕ → ℝ} {t u v} (x y z) (h : ∀ n ≤ t + u + v, F n = G n) : RR F t u v x y z = RR G t u v x y z :=
  sc fun _ _ => congrArg _ <| sc fun _ _ => congrArg _ <| sc fun _ _ => congrArg _ <| h _ (by omega)
theorem hg_prod (p t u v X) : hermiteGauss p (tv t u v) X = D t p (X 0) * (D u p (X 1) * D v p (X 2)) := by
  rw [hermiteGauss_eq_prod, Fin.prod_univ_three, mul_assoc]; /-> ⊢ D (tv t u v 0) p (X.ofLp 0) * (D (tv t u v 1) p (X.ofLp 1) * D (tv t u v 2) p (X.ofLp 2)) = … -/ rfl
theorem tri_mul (a b c : ℕ) (f g h : ℕ → ℝ) : (∑ i ∈ range a, f i) * ((∑ j ∈ range b, g j) * ∑ k ∈ range c, h k) =
    ∑ i ∈ range a, ∑ j ∈ range b, ∑ k ∈ range c, f i * (g j * h k) := by
  rw [sum_mul_sum _ _ g, sum_mul_sum]; /-> ⊢ ∑ i ∈ range a, ∑ j ∈ range b, f i * ∑ j_1 ∈ range c, g j * h j_1 = … -/ simp only [mul_sum]
theorem hg_RR (p t u v X) : hermiteGauss p (tv t u v) X =
    RR (fun n => (-2 * p) ^ n * Real.exp (-p * (X 0 ^ 2 + X 1 ^ 2 + X 2 ^ 2))) t u v (X 0) (X 1) (X 2) := by
  rw [hg_prod, D_gq, D_gq, D_gq, tri_mul]; simp only [RR, mul_sum, mul_add, Real.exp_add, pow_add]
  exact sc fun _ _ => sc fun _ _ => sc fun _ _ => by ring
def d2 (P Q : ℕ → ℝ) : ℝ := (P 0 - Q 0) ^ 2 + (P 1 - Q 1) ^ 2 + (P 2 - Q 2) ^ 2
/-- `B` has the radial function `F`. -/
def Rad (B : BF) (F : ℝ → ℝ → ℝ → ℕ → ℝ) : Prop := ∀ p q, 0 < p → 0 < q → ∀ t u v a b c P Q,
  B (HG p (tv t u v) (vec P)) (HG q (tv a b c) (vec Q)) = (-1) ^ (a + b + c) * RR (F p q (d2 P Q)) (t + a) (u + b) (v + c) (P 0 - Q 0) (P 1 - Q 1) (P 2 - Q 2)
theorem Rad.sum {n} {B : ℕ → BF} {F : ℕ → _} (c : ℕ → ℝ) (h : ∀ k < n, Rad (B k) (F k)) :
    Rad (∑ k ∈ range n, c k • B k) fun p q R m => ∑ k ∈ range n, c k * F k p q R m := fun p q hp hq t u v a b c P Q => by
  --> ⊢ ((∑ k ∈ range n, c✝ k • B k) (HG p (tv t u v) (vec P))) (HG q (tv a b c) (vec Q)) = (-1) ^ (a + b + c) * RR ((fun p q R m => ∑ k ∈ range n, c✝ k * F k p q R m) p q (d2 P Q)) (t + a) (u + b) (v + c) (P 0 - Q 0) (P 1 - Q 1) (P 2 - Q 2)
  simp only [LinearMap.sum_apply, LinearMap.smul_apply, smul_eq_mul]
  --> ⊢ ∑ x ∈ range n, c✝ x * ((B x) (HG p (tv t u v) (vec P))) (HG q (tv a b c) (vec Q)) = (-1) ^ (a + b + c) * RR (fun m => ∑ k ∈ range n, c✝ k * F k p q (d2 P Q) m) (t + a) (u + b) (v + c) (P 0 - Q 0) (P 1 - Q 1) (P 2 - Q 2)
  rw [← RR_sum, mul_sum]; /-> ⊢ … = ∑ i ∈ range n, (-1) ^ (a + b + c) * (c✝ i * RR (F i p q (d2 P Q)) (t + a) (u + b) (v + c) (P 0 - Q 0) (P 1 - Q 1) (P 2 - Q 2)) -/ exact sc fun k hk => by rw [h k hk p q hp hq]; /-> k : ℕ;  hk : k < n  ⊢ c✝ k * ((-1) ^ (a + b + c) * RR (F k p q (d2 P Q)) (t + a) (u + b) (v + c) (P 0 - Q 0) (P 1 - Q 1) (P 2 - Q 2)) = (-1) ^ (a + b + c) * (c✝ k * RR (F k p q (d2 P Q)) (t + a) (u + b) (v + c) (P 0 - Q 0) (P 1 - Q 1) (P 2 - Q 2)) -/ ring
theorem Rad.cg {B F G} (h : Rad B F) (e : ∀ p q R n, F p q R n = G p q R n) : Rad B G := by
  convert h; ext; /-> x✝³ x✝² x✝¹ : ℝ;  x✝ : ℕ  ⊢ G x✝³ x✝² x✝¹ x✝ = F x✝³ x✝² x✝¹ x✝ -/ exact (e ..).symm
theorem rad_HB {s} (hs : 0 ≤ s) : Rad (HB s) fun p q R n => pi32 * 2 ^ n * hterm s (p + q) (p * q) R n := fun p q hp hq t u v a b c P Q => by
  --> ⊢ ((HB s) (HG p (tv t u v) (vec P))) (HG q (tv a b c) (vec Q)) = (-1) ^ (a + b + c) * RR ((fun p q R n => pi32 * 2 ^ n * hterm s (p + q) (p * q) R n) p q (d2 P Q)) (t + a) (u + b) (v + c) (P 0 - Q 0) (P 1 - Q 1) (P 2 - Q 2)
  rw [HB_HG hp hq hs, show tv t u v + tv a b c = tv (t + a) (u + b) (v + c) by simp [tv], hg_RR, mul_assoc, RR_mul]
  --> ⊢ (-1) ^ (tv a b c 0 + tv a b c 1 + tv a b c 2) * RR (fun n => √(Real.pi / (p + q + p * q * s)) ^ 3 * ((-2 * (p * q / (p + q + p * q * s))) ^ n * Real.exp (-(p * q / (p + q + p * q * s)) * ((vec P - vec Q).ofLp 0 ^ 2 + (vec P - vec Q).ofLp 1 ^ 2 + (vec P - vec Q).ofLp 2 ^ 2)))) (t + a) (u + b) (v + c) ((vec P - vec Q).ofLp 0) ((vec P - vec Q).ofLp 1) ((vec P - vec Q).ofLp 2) = …
  refine congrArg _ (RR_cg _ _ _ fun n _ => ?_)
  --> n : ℕ;  x✝ : n ≤ t + a + (u + b) + (v + c)  ⊢ … = … p q (d2 P Q) n
  have d0 : 0 < p + q + p * q * s := by positivity
  show _ * (_ * Real.exp (_ * d2 P Q)) = _
  --> ⊢ … * (… * Real.exp (-(p * q / (p + q + p * q * s)) * d2 P Q)) = …
  simp only [hterm, pi32]
  --> ⊢ … = √Real.pi ^ 3 * 2 ^ n * (1 / (p + q + p * q * s) * √(1 / (p + q + p * q * s)) * (-(p * q) * (1 / (p + q + p * q * s))) ^ n * Real.exp (-(p * q) * (1 / (p + q + p * q * s)) * d2 P Q))
  generalize p + q + p * q * s = d at d0
  --> d : ℝ;  d0 : 0 < d
  --> ⊢ √(Real.pi / d) ^ 3 * ((-2 * (p * q / d)) ^ n * Real.exp (-(p * q / d) * d2 P Q)) = √Real.pi ^ 3 * 2 ^ n * (1 / d * √(1 / d) * (-(p * q) * (1 / d)) ^ n * Real.exp (-(p * q) * (1 / d) * d2 P Q))
  rw [div_eq_mul_one_div Real.pi, Real.sqrt_mul Real.pi_pos.le, mul_pow, pow_succ √(1 / d), Real.sq_sqrt (by positivity),
    show -2 * (p * q / d) = 2 * (-(p * q) * (1 / d)) by ring, mul_pow 2, show -(p * q / d) = -(p * q) * (1 / d) by ring]
  --> ⊢ √Real.pi ^ 3 * (1 / d * √(1 / d)) * (2 ^ n * (-(p * q) * (1 / d)) ^ n * …) = √Real.pi ^ 3 * 2 ^ n * (1 / d * √(1 / d) * (-(p * q) * (1 / d)) ^ n * Real.exp (-(p * q) * (1 / d) * d2 P Q))
  ring
def BG (g : ℕ) : BF := if g = 0 then OB else
  KB (gN (cF 10) + 1) (fun k => if k = 0 then cP 10 3 else gC (cF 10) (k - 1)) fun k => if k = 0 then 0 else gA (cF 10) (k - 1)
theorem BG_comm (g f h) : BG g f h = BG g h f := by unfold BG; split_ifs; /-> h✝ : g = 0  ⊢ (OB f) h = (OB h) f -/ exacts [OB_comm .., KB_comm ..]
theorem gF_pos (H : Point.Facts) {k} (hk : k < 18) : ∀ j < gN (cF k), 0 ≤ gA (cF k) j := H.1 _ (H.2.2.1 k hk).1
theorem gG_pos (H : Point.Facts) {k} (hk : k < 18) : ∀ j < gN (cG k), 0 ≤ gA (cG k) j := H.1 _ (H.2.2.1 k hk).2.1
theorem BG_s (H : Point.Facts) : ∀ k < gN (cF 10) + 1, 0 ≤ if k = 0 then 0 else gA (cF 10) (k - 1) := fun k hk => by
  --> ⊢ 0 ≤ if k = 0 then 0 else gA (cF 10) (k - 1)
  split_ifs; /-> h✝ : k = 0  ⊢ 0 ≤ 0 -/ exacts [le_rfl, gF_pos H (by omega) _ (by omega)]
theorem rad_BG (H : Point.Facts) (g) : Rad (BG g) (hrad g) := by
  unfold BG; split_ifs with h
  --> h : g = 0  ⊢ Rad OB (hrad g)
  · have := rad_HB le_rfl; rw [HB, if_pos rfl] at this
    --> this : Rad OB fun p q R n => pi32 * 2 ^ n * hterm 0 (p + q) (p * q) R n
    exact this.cg (by simp [hrad, h])
  --> h : ¬g = 0
  --> ⊢ Rad (KB (gN (cF 10) + 1) (fun k => if k = 0 then cP 10 3 else gC (cF 10) (k - 1)) fun k => if k = 0 then 0 else gA (cF 10) (k - 1)) (hrad g)
  · refine (Rad.sum _ fun k hk => rad_HB (BG_s H k hk)).cg fun p q R n => ?_
    --> p q R : ℝ;  n : ℕ
    --> ⊢ ∑ k ∈ range (gN (cF 10) + 1), (if k = 0 then cP 10 3 else gC (cF 10) (k - 1)) * (pi32 * 2 ^ n * hterm (if k = 0 then 0 else gA (cF 10) (k - 1)) (p + q) (p * q) R n) = hrad g p q R n
    simp only [hrad, if_neg h, sum_range_succ', mul_add, mul_sum]
    rw [add_comm]; simp [mul_left_comm]
theorem BG_res (H : Point.Facts) (K : Herm.Facts) (f u : SS) : 2 * OB f u ≤ BG 1 f f + TB (1 / 128) u u := by
  refine resolvent (by norm_num) (BG_s H) (fun t ht => ?_) f u
  --> t : ℝ;  ht : t > 0
  --> ⊢ 1 / (2 * t + 1 / 128) ≤ ∑ k ∈ range (gN (cF 10) + 1), (if k = 0 then cP 10 3 else gC (cF 10) (k - 1)) * Real.exp ((-if k = 0 then 0 else gA (cF 10) (k - 1)) * t)
  have := check H (k := 10) (by omega) ht
  --> this : gSum (cG 10) t + cP 10 2 / (t + 1 / 256) ≤ gSum (cF 10) t + cP 10 0 * yukS t + cP 10 1 / t + cP 10 3
  obtain ⟨⟨a, b, c, d⟩, -⟩ := K
  --> a : gN (cG 10) = 0;  b : cP 10 0 = 0;  c : cP 10 1 = 0;  d : cP 10 2 = 1 / 2
  rw [show 1 / (2 * t + 1 / 128) = 1 / 2 / (t + 1 / 256) by field_simp; /-> ⊢ 2 * 128 * (t * 256 + 1) = (2 * t * 128 + 1) * 256 -/ ring]
  --> ⊢ 1 / 2 / (t + 1 / 256) ≤ …
  simpa [gSum, a, b, c, d, sum_range_succ'] using this

def HS (p : ℝ) (P : ℕ → ℝ) (L : ℕ → ℕ) (E : ℕ → ℕ → ℝ) : SS :=
  ∑ t ∈ range (L 0 + 1), E 0 t • ∑ u ∈ range (L 1 + 1), E 1 u • ∑ v ∈ range (L 2 + 1), E 2 v • HG p (tv t u v) (vec P)
def ES (L : ℕ → ℕ) (E : ℕ → ℕ → ℝ) (f : ℕ → ℕ → ℕ → ℝ) : ℝ :=
  ∑ t ∈ range (L 0 + 1), E 0 t * ∑ u ∈ range (L 1 + 1), E 1 u * ∑ v ∈ range (L 2 + 1), E 2 v * f t u v
theorem HS_apply {p} (hp : 0 < p) (P L E x) : HS p P L E x = (∑ t ∈ range (L 0 + 1), E 0 t * D t p (P 0 - x 0)) *
    ((∑ t ∈ range (L 1 + 1), E 1 t * D t p (P 1 - x 1)) * ∑ t ∈ range (L 2 + 1), E 2 t * D t p (P 2 - x 2)) := by
  rw [tri_mul]; simp only [HS, ss_sum, ss_smul, HG_apply hp, hg_prod, mul_sum]
  --> ⊢ ∑ x_1 ∈ range (L 0 + 1), ∑ x_2 ∈ range (L 1 + 1), ∑ i ∈ range (L 2 + 1), E 0 x_1 * (E 1 x_2 * (E 2 i * (D x_1 p ((vec P - x).ofLp 0) * (D x_2 p ((vec P - x).ofLp 1) * D i p ((vec P - x).ofLp 2))))) = ∑ x_1 ∈ range (L 0 + 1), ∑ x_2 ∈ range (L 1 + 1), ∑ x_3 ∈ range (L 2 + 1), E 0 x_1 * D x_1 p (P 0 - x.ofLp 0) * (E 1 x_2 * D x_2 p (P 1 - x.ofLp 1) * (E 2 x_3 * D x_3 p (P 2 - x.ofLp 2)))
  exact sc fun _ _ => sc fun _ _ => sc fun _ _ => by simp [vec]; /-> x✝⁵ : ℕ;  x✝⁴ : x✝⁵ < L 0 + 1;  x✝³ : ℕ;  x✝² : x✝³ < L 1 + 1;  x✝¹ : ℕ;  x✝ : x✝¹ < L 2 + 1  ⊢ E 0 x✝⁵ * (E 1 x✝³ * (E 2 x✝¹ * (D x✝⁵ p (P 0 - x.ofLp 0) * (D x✝³ p (P 1 - x.ofLp 1) * D x✝¹ p (P 2 - x.ofLp 2))))) = E 0 x✝⁵ * D x✝⁵ p (P 0 - x.ofLp 0) * (E 1 x✝³ * D x✝³ p (P 1 - x.ofLp 1) * (E 2 x✝¹ * D x✝¹ p (P 2 - x.ofLp 2))) -/ ring
theorem HS_l {B : BF} {p P L E g f} (h : ∀ t u v, B (HG p (tv t u v) (vec P)) g = f t u v) : B (HS p P L E) g = ES L E f :=
  blc fun _ _ => blc fun _ _ => blc fun _ _ => h ..
theorem Rad.hs {B F} (h : Rad B F) {p q} (hp : 0 < p) (hq : 0 < q) (P L E Q M G) : B (HS p P L E) (HS q Q M G) =
    ES L E fun t u v => ES M (fun d t => (-1) ^ t * G d t) fun a b c =>
      RR (F p q (d2 P Q)) (t + a) (u + b) (v + c) (P 0 - Q 0) (P 1 - Q 1) (P 2 - Q 2) := HS_l fun t u v => by
  --> ⊢ (B (HG p (tv t u v) (vec P))) (HS q Q M G) = ES M (fun d t => (-1) ^ t * G d t) fun a b c => RR (F p q (d2 P Q)) (t + a) (u + b) (v + c) (P 0 - Q 0) (P 1 - Q 1) (P 2 - Q 2)
  simp only [HS, br, ES, h p q hp hq, mul_sum]
  exact sc fun _ _ => sc fun _ _ => sc fun _ _ => by ring
theorem D_mul {a b : ℝ} (h : a + b ≠ 0) (i A B x) : ∑ t ∈ range (i + 1),
    (∑ m ∈ range (i / 2 + 1), gcT i m * (-2 * a) ^ (i - m) * (-1) ^ (i - 2 * m) * qm_product a A (i - 2 * m) b B 0 t) *
      D t (a + b) ((a * A + b * B) / (a + b) - x) = Real.exp (-b * (x - B) ^ 2) * D i a (A - x) := by
  simp only [sum_mul]; rw [sum_comm, D_gc i, mul_sum]; refine sc fun m _ => ?_
  --> m : ℕ;  x✝ : m < i / 2 + 1
  --> ⊢ ∑ x_1 ∈ range (i + 1), … * qm_product a A (i - 2 * m) b B 0 x_1 * D x_1 (a + b) ((a * A + b * B) / (a + b) - x) = Real.exp (-b * (x - B) ^ 2) * (gcT i m * (A - x) ^ (i - 2 * m) * ((-2 * a) ^ (i - m) * Real.exp (-a * (A - x) ^ 2)))
  simp only [mul_assoc _ (qm_product ..), ← mul_sum]
  --> ⊢ … * ∑ i_1 ∈ range (i + 1), qm_product a A (i - 2 * m) b B 0 i_1 * D i_1 (a + b) ((a * A + b * B) / (a + b) - x) = …
  rw [← sum_subset (s₁ := range (i - 2 * m + 0 + 1)) (range_mono (by omega)) fun t _ h => by
    --> t : ℕ;  x✝ : t ∈ range (i + 1);  h : t ∉ range (i - 2 * m + 0 + 1)
    --> ⊢ qm_product a A (i - 2 * m) b B 0 t * D t (a + b) ((a * A + b * B) / (a + b) - x) = 0
    rw [qm_product_eq_zero (by rw [mem_range] at h; omega), zero_mul], ← Gaussian.line_mul (i := i - 2 * m) (j := 0) h, ← neg_sub x A, neg_sq, neg_pow (x - A)]
  --> ⊢ … * (Gaussian.line a A (i - 2 * m) x * Gaussian.line b B 0 x) = Real.exp (-b * (x - B) ^ 2) * (gcT i m * ((-1) ^ (i - 2 * m) * (x - A) ^ (i - 2 * m)) * ((-2 * a) ^ (i - m) * Real.exp (-a * (x - A) ^ 2)))
  simp only [Gaussian.line]; /-> ⊢ … * ((x - A) ^ (i - 2 * m) * Real.exp (-a * (x - A) ^ 2) * ((x - B) ^ 0 * Real.exp (-b * (x - B) ^ 2))) = … -/ ring
theorem D_he {t N : ℕ} (h : t < N) (r x : ℝ) :
    D t (r ^ 2 / 2) x = (-r) ^ t * Real.exp (-(r ^ 2 / 2) * x ^ 2) * ∑ m ∈ range N, heC t m * (r * x) ^ m := by
  simp only [heC, sum_mul]; rw [sum_comm, D_gc, mul_sum]; refine sc fun i hi => ?_
  --> i : ℕ;  hi : i < t / 2 + 1
  --> ⊢ gcT t i * x ^ (t - 2 * i) * ((-2 * (r ^ 2 / 2)) ^ (t - i) * Real.exp (-(r ^ 2 / 2) * x ^ 2)) = … * ∑ x_1 ∈ range N, (if t - 2 * i = x_1 then gcT t i * (-1) ^ i else 0) * (r * x) ^ x_1
  obtain ⟨k, rfl⟩ : ∃ k, t = k + 2 * i := ⟨t - 2 * i, by omega⟩
  --> ⊢ gcT (k + 2 * i) i * x ^ (k + 2 * i - 2 * i) * ((-2 * (r ^ 2 / 2)) ^ (k + 2 * i - i) * Real.exp (-(r ^ 2 / 2) * x ^ 2)) = (-r) ^ (k + 2 * i) * Real.exp (-(r ^ 2 / 2) * x ^ 2) * ∑ x_1 ∈ range N, (if k + 2 * i - 2 * i = x_1 then gcT (k + 2 * i) i * (-1) ^ i else 0) * (r * x) ^ x_1
  simp only [ite_mul, zero_mul, sum_ite_eq, mem_range, Nat.add_sub_cancel, show k < N by omega, if_true, show k + 2 * i - i = k + i by omega]
  --> ⊢ gcT (k + 2 * i) i * x ^ k * ((-2 * (r ^ 2 / 2)) ^ (k + i) * Real.exp (-(r ^ 2 / 2) * x ^ 2)) = … * (gcT (k + 2 * i) i * (-1) ^ i * (r * x) ^ k)
  rw [show -2 * (r ^ 2 / 2) = -1 * r ^ 2 by ring, pow_add (-r), pow_mul, neg_sq, neg_pow r, mul_pow]; /-> ⊢ gcT (k + 2 * i) i * x ^ k * ((-1) ^ (k + i) * (r ^ 2) ^ (k + i) * Real.exp (-(r ^ 2 / 2) * x ^ 2)) = (-1) ^ k * r ^ k * (r ^ 2) ^ i * Real.exp (-(r ^ 2 / 2) * x ^ 2) * … -/ ring
theorem hobson {n l : ℕ} {c : ℕ → ℝ} {t : ℕ → ℕ → ℕ} (hd : ∀ j < n, t j 0 + t j 1 + t j 2 = l)
    (h : ∀ x < l + 1, ∀ y < l + 1, ∀ z < l + 1, ∑ j ∈ range n, c j * (heC (t j 0) x * heC (t j 1) y * heC (t j 2) z) =
      ∑ j ∈ range n, c j * ((if t j 0 = x then 1 else 0) * (if t j 1 = y then 1 else 0) * (if t j 2 = z then 1 else 0)))
    {a : ℝ} (ha : 0 < a) (X : Space) : ∑ j ∈ range n, c j * hermiteGauss a (tv (t j 0) (t j 1) (t j 2)) X =
      (-2 * a) ^ l * Real.exp (-a * ‖X‖ ^ 2) * ∑ j ∈ range n, c j * (X 0 ^ t j 0 * X 1 ^ t j 1 * X 2 ^ t j 2) := by
  obtain ⟨r, rfl⟩ : ∃ r : ℝ, a = r ^ 2 / 2 := ⟨√(2 * a), by rw [Real.sq_sqrt (by positivity)]; /-> ⊢ a = 2 * a / 2 -/ ring⟩
  --> ⊢ ∑ j ∈ range n, c j * hermiteGauss (r ^ 2 / 2) (tv (t j 0) (t j 1) (t j 2)) X = (-2 * (r ^ 2 / 2)) ^ l * Real.exp (-(r ^ 2 / 2) * ‖X‖ ^ 2) * …
  let P (f : ℕ → ℕ → ℝ) := ∑ j ∈ range n, c j * ((∑ m ∈ range (l + 1), f (t j 0) m * (r * X 0) ^ m) *
    ((∑ m ∈ range (l + 1), f (t j 1) m * (r * X 1) ^ m) * ∑ m ∈ range (l + 1), f (t j 2) m * (r * X 2) ^ m))
  have e (f : ℕ → ℕ → ℝ) : P f = ∑ x ∈ range (l + 1), ∑ y ∈ range (l + 1), ∑ z ∈ range (l + 1),
      (r * X 0) ^ x * (r * X 1) ^ y * (r * X 2) ^ z * ∑ j ∈ range n, c j * (f (t j 0) x * f (t j 1) y * f (t j 2) z) := by
    simp only [P, tri_mul]; simp only [mul_sum, sum_comm (s := range n)]
    --> ⊢ ∑ x ∈ range (l + 1), ∑ x_1 ∈ range (l + 1), ∑ y ∈ range (l + 1), ∑ x_2 ∈ range n, c x_2 * (f (t x_2 0) x * (r * X.ofLp 0) ^ x * (f (t x_2 1) x_1 * (r * X.ofLp 1) ^ x_1 * (f (t x_2 2) y * (r * X.ofLp 2) ^ y))) = ∑ x ∈ range (l + 1), ∑ x_1 ∈ range (l + 1), ∑ x_2 ∈ range (l + 1), ∑ i ∈ range n, (r * X.ofLp 0) ^ x * (r * X.ofLp 1) ^ x_1 * (r * X.ofLp 2) ^ x_2 * (c i * (f (t i 0) x * f (t i 1) x_1 * f (t i 2) x_2))
    exact sc fun _ _ => sc fun _ _ => sc fun _ _ => sc fun _ _ => by ring
  have k : P heC = P fun (t m : ℕ) => if t = m then 1 else 0 := by
    refine (e heC).trans (Eq.trans ?_ (e fun t m => if t = m then 1 else 0).symm); exact sc fun x a => sc fun y b => sc fun z c => by rw [h x a y b z c]
  trans (-r) ^ l * Real.exp (-(r ^ 2 / 2) * ‖X‖ ^ 2) * P heC
  --> ⊢ … = (-r) ^ l * Real.exp (-(r ^ 2 / 2) * ‖X‖ ^ 2) * P heC
  · rw [mul_sum]; refine sc fun j hj => ?_
    --> j : ℕ;  hj : j < n
    --> ⊢ … = … * (c j * ((∑ m ∈ range (l + 1), heC (t j 0) m * (r * X.ofLp 0) ^ m) * ((∑ m ∈ range (l + 1), heC (t j 1) m * (r * X.ofLp 1) ^ m) * ∑ m ∈ range (l + 1), heC (t j 2) m * (r * X.ofLp 2) ^ m)))
    have := hd j hj
    --> this : t j 0 + t j 1 + t j 2 = l
    rw [hg_prod, D_he (N := l + 1) (by omega), D_he (N := l + 1) (by omega), D_he (N := l + 1) (by omega), nsq,
      show (-r) ^ l = (-r) ^ (t j 0 + t j 1 + t j 2) by rw [this]]
    simp only [mul_add, Real.exp_add, pow_add]; ring
  --> ⊢ (-r) ^ l * Real.exp (-(r ^ 2 / 2) * ‖X‖ ^ 2) * P heC = …
  · rw [k, mul_sum, mul_sum]; refine sc fun j hj => ?_
    --> j : ℕ;  hj : j < n
    --> ⊢ … * (c j * ((∑ m ∈ range (l + 1), (fun t m => if t = m then 1 else 0) (t j 0) m * (r * X.ofLp 0) ^ m) * ((∑ m ∈ range (l + 1), (fun t m => if t = m then 1 else 0) (t j 1) m * (r * X.ofLp 1) ^ m) * ∑ m ∈ range (l + 1), (fun t m => if t = m then 1 else 0) (t j 2) m * (r * X.ofLp 2) ^ m))) = … * (c j * …)
    have := hd j hj
    --> this : t j 0 + t j 1 + t j 2 = l
    simp only [ite_mul, zero_mul, one_mul, sum_ite_eq, mem_range, show t j 0 < l + 1 by omega, show t j 1 < l + 1 by omega, show t j 2 < l + 1 by omega, if_true]
    --> ⊢ … * (c j * ((r * X.ofLp 0) ^ t j 0 * ((r * X.ofLp 1) ^ t j 1 * (r * X.ofLp 2) ^ t j 2))) = …
    rw [show -2 * (r ^ 2 / 2) = -r * r by ring, mul_pow (-r), ← this]; /-> ⊢ (-r) ^ (t j 0 + t j 1 + t j 2) * Real.exp (-(r ^ 2 / 2) * ‖X‖ ^ 2) * … = (-r) ^ (t j 0 + t j 1 + t j 2) * r ^ (t j 0 + t j 1 + t j 2) * Real.exp (-(r ^ 2 / 2) * ‖X‖ ^ 2) * … -/ ring
end My
end
end

-- Module Fast
section
noncomputable section
namespace My
open QM Finset Numerics
def S1 (t : ℕ) (x : ℝ) (f : ℕ → ℝ) : ℝ := if t = 0 then f 0 else if t = 1 then x * f 1 else if t = 2 then x * x * f 2 + f 1 else ∑ i ∈ range (t / 2 + 1), gq t i x * f (t - i)
theorem S1_eq (t x f) : S1 t x f = ∑ i ∈ range (t / 2 + 1), gq t i x * f (t - i) := by
  unfold S1; split_ifs with h h h
  --> h : t = 0  ⊢ f 0 = ∑ i ∈ range (t / 2 + 1), gq t i x * f (t - i)
  · simp [h, gq]
  --> h✝ : ¬t = 0;  h : t = 1  ⊢ x * f 1 = ∑ i ∈ range (t / 2 + 1), gq t i x * f (t - i)
  · simp [h, gq]
  --> h✝¹ : ¬t = 0;  h✝ : ¬t = 1;  h : t = 2
  --> ⊢ x * x * f 2 + f 1 = ∑ i ∈ range (t / 2 + 1), gq t i x * f (t - i)
  · have c0 : qm_gauss_coefficient 0 0 1 = 1 := by rw [qm_gauss_coefficient]; /-> ⊢ (if 0 < 0 ∨ 2 * 0 < 0 then 0 else if 0 = 0 then 1 else 1 * qm_gauss_coefficient (0 - 1) (0 - 1) 1 + ↑(0 - 1) * qm_gauss_coefficient (0 - 2) (0 - 1) 1) = 1 -/ simp
    have c1 : qm_gauss_coefficient 1 0 1 = 0 := HermiteGaussian.coefficient_eq_zero (by simp) _
    have c2 : qm_gauss_coefficient 0 1 1 = 0 := HermiteGaussian.coefficient_eq_zero (by simp) _
    simp [h, gq, gcT, sum_range_succ, sq, HermiteGaussian.coefficient_succ, c0, c1, c2]
  --> h✝¹ : ¬t = 0;  h✝ : ¬t = 1;  h : ¬t = 2
  --> ⊢ ∑ i ∈ range (t / 2 + 1), gq t i x * f (t - i) = ∑ i ∈ range (t / 2 + 1), gq t i x * f (t - i)
  · rfl
theorem RS_eq (F : ℕ → ℝ) (t u v x y z) : (S1 t x fun i => S1 u y fun j => S1 v z fun k => F (i + j + k)) = RR F t u v x y z := by simp only [S1_eq, RR]
def E1 (L : ℕ) (E f : ℕ → ℝ) : ℝ := if L = 0 then E 0 * f 0 else ∑ t ∈ range (L + 1), E t * f t
theorem EE_eq (L : ℕ → ℕ) (E : ℕ → ℕ → ℝ) (M : ℕ → ℕ) (G : ℕ → ℕ → ℝ) (f : ℕ → ℕ → ℕ → ℝ) : (E1 (L 0) (E 0) fun t => E1 (L 1) (E 1) fun u => E1 (L 2) (E 2) fun v =>
    E1 (M 0) (G 0) fun a => E1 (M 1) (G 1) fun b => E1 (M 2) (G 2) fun c => f (t + a) (u + b) (v + c)) =
    ES L E fun t u v => ES M G fun a b c => f (t + a) (u + b) (v + c) := by
  have e (L E f) : E1 L E f = ∑ t ∈ range (L + 1), E t * f t := by unfold E1; /-> ⊢ (if L = 0 then E 0 * f 0 else ∑ t ∈ range (L + 1), E t * f t) = ∑ t ∈ range (L + 1), E t * f t -/ split_ifs with h <;> simp [h]
  simp only [e, ES]
theorem schur_sq {m n : ℕ} {X A : ℕ → ℕ → ℝ}
    (h : psd (m + n) fun i j => if i < m then (if i = j then 1 else 0) else if j < m then 2 * X (i - m) j else A (i - m) (j - m)) (y : ℕ → ℝ) :
    0 ≤ quad n A y - ∑ j ∈ range m, (∑ i ∈ range n, y i * X i j) ^ 2 := by
  obtain ⟨x, a, b⟩ : ∃ x : ℕ → ℝ, (∀ j < m, x j = -∑ i ∈ range n, y i * X i j) ∧ ∀ i, x (m + i) = y i :=
    ⟨fun j => if j < m then -∑ i ∈ range n, y i * X i j else y (j - m), fun i h => if_pos h, by simp⟩
  have q := h x
  have k (i : ℕ) : ¬m + i < m := by omega
  rw [sum_range_add, sc (n := m) (g := fun j => (∑ i ∈ range n, y i * X i j) ^ 2) fun j hj => by simp [hj, show j < m + n by omega, a j hj, sq]] at q
  --> q : 0 ≤ ∑ i ∈ range m, (∑ i_1 ∈ range n, y i_1 * X i_1 i) ^ 2 + ∑ x_1 ∈ range n, ∑ j ∈ range (m + n), x (m + x_1) * … (m + x_1) j * x j
  simp only [sum_range_add, k, if_false, b, Nat.add_sub_cancel_left, sum_add_distrib] at q
  --> q : 0 ≤ … + (∑ x_1 ∈ range n, ∑ x_2 ∈ range m, (y x_1 * if x_2 < m then 2 * X x_1 x_2 else A x_1 (x_2 - m)) * x x_2 + ∑ x ∈ range n, ∑ x_1 ∈ range n, y x * A x x_1 * y x_1)
  rw [sum_comm (t := range m), sc (n := m) (f := fun j => ∑ i ∈ range n, y i * (if j < m then 2 * X i j else A i (j - m)) * x j) (g := fun j => -2 * (∑ i ∈ range n, y i * X i j) ^ 2) fun j hj => by
    --> q : 0 ≤ … + (∑ y_1 ∈ range m, ∑ x_1 ∈ range n, (y x_1 * if y_1 < m then 2 * X x_1 y_1 else A x_1 (y_1 - m)) * x y_1 + …)
    --> j : ℕ;  hj : j < m
    --> ⊢ ∑ i ∈ range n, (y i * if j < m then 2 * X i j else A i (j - m)) * x j = -2 * (∑ i ∈ range n, y i * X i j) ^ 2
    simp only [hj, if_true, ← sum_mul, mul_left_comm _ (2 : ℝ), ← mul_sum, a j hj]; ring, ← mul_sum] at q
  --> q : 0 ≤ … + (-2 * ∑ i ∈ range m, (∑ i_1 ∈ range n, y i_1 * X i_1 i) ^ 2 + …)
  unfold quad; linarith
end My
end
end

-- Module Sys
section
noncomputable section
namespace My
open QM Finset Numerics
set_option maxHeartbeats 300000

def SYS : Particles 28 := screened (fun r => Real.exp (-0.16 * r) / r) 28 14 nuclei
theorem yuk_eq (X : Space) : Real.exp (-0.16 * ‖X‖) / ‖X‖ = yukS (‖X‖ ^ 2) := by rw [yukS, Real.sqrt_sq (norm_nonneg _)]
theorem pot_eq (x) : SYS.potential x = enn + ∑ i, (∑ j ∈ Iio i, yukS (‖x i - x j‖ ^ 2) - ∑ b ∈ range 5, nucZ b * yukS (‖x i - cen b‖ ^ 2)) := by
  have n : nuclei = [(nucZ 0, cen 0), (nucZ 1, cen 1), (nucZ 2, cen 2), (nucZ 3, cen 3), (nucZ 4, cen 4)] := rfl
  simp only [SYS, screened, n, screenedRepulsion, List.map_cons, List.map_nil, List.sum_cons, List.sum_nil, yuk_eq, dist2_eq, enn, sum_range_succ, sum_range_zero]
  congr 1; ring; exact sum_congr rfl fun _ _ => by ring
theorem yuk_abs (X : Space) : |yukS (‖X‖ ^ 2)| ≤ |1 / ‖X‖| := by
  rw [← yuk_eq, abs_div, abs_div, Real.abs_exp, abs_one]; gcongr; /-> ⊢ Real.exp (-0.16 * ‖X‖) ≤ 1 -/ exact Real.exp_le_one_iff.2 (by linarith [norm_nonneg X])
theorem regular : Regular SYS := by
  refine Mild.regular ?_ (fun _ => one_pos) (sector_pauli 14)
  --> ⊢ Mild SYS.potential
  have a (i j : Fin 28) : Mild fun x : Config 28 => yukS (‖x i - x j‖ ^ 2) :=
    Mild.mono (W := fun x => 1 / ‖x i - x j‖) (by fun_prop) (Measurable.aestronglyMeasurable (by unfold yukS; fun_prop)) fun _ => yuk_abs _
  have b (i : Fin 28) (b) : Mild fun x : Config 28 => yukS (‖x i - cen b‖ ^ 2) :=
    Mild.mono (W := fun x => 1 / ‖x i - cen b‖) (by fun_prop) (Measurable.aestronglyMeasurable (by unfold yukS; fun_prop)) fun _ => yuk_abs _
  rw [funext pot_eq]
  --> ⊢ Mild fun x => enn + ∑ i, (∑ j < i, yukS (‖x i - x j‖ ^ 2) - ∑ b ∈ range 5, nucZ b * yukS (‖x i - cen b‖ ^ 2))
  exact (by intro f g _ _; fun_prop : ∀ (f : Fin 28 → Fin 28 → Config 28 → ℝ) (g : Fin 28 → ℕ → Config 28 → ℝ), (∀ i j, Mild (f i j)) → (∀ i b, Mild (g i b)) →
    Mild fun x => enn + ∑ i, (∑ j ∈ Iio i, f i j x - ∑ b ∈ range 5, nucZ b * g i b x)) _ _ a b

/-- The mean of `V` in `ψ` is `r`. -/
def Ex (ψ V : Config 28 → ℝ) (r : ℝ) : Prop := Integrable (fun x => V x * ψ x ^ 2) ∧ ∫ x, V x * ψ x ^ 2 = r
section
variable {ψ V W : Config 28 → ℝ} {r s : ℝ}
theorem Ex.of (h : Test ψ) (w : Weight V) : Ex ψ V (∫ x, V x * ψ x ^ 2) := ⟨by fun_prop, rfl⟩
theorem Ex.const (h : Test ψ) (n : ∫ x, ψ x ^ 2 = 1) (c : ℝ) : Ex ψ (fun _ => c) c := ⟨by fun_prop, by rw [integral_const_mul, n, mul_one]⟩
theorem Ex.add (h : Ex ψ V r) (k : Ex ψ W s) : Ex ψ (fun x => V x + W x) (r + s) := by
  simp only [Ex, add_mul]; /-> ⊢ Integrable (fun x => V x * ψ x ^ 2 + W x * ψ x ^ 2) volume ∧ ∫ (x : Config 28), V x * ψ x ^ 2 + W x * ψ x ^ 2 = r + s -/ exact ⟨h.1.add k.1, by rw [integral_add h.1 k.1, h.2, k.2]⟩
theorem Ex.mul (h : Ex ψ V r) (c : ℝ) : Ex ψ (fun x => c * V x) (c * r) := by
  simp only [Ex, mul_assoc]; /-> ⊢ Integrable (fun x => c * (V x * ψ x ^ 2)) volume ∧ ∫ (x : Config 28), c * (V x * ψ x ^ 2) = c * r -/ exact ⟨h.1.const_mul c, by rw [integral_const_mul, h.2]⟩
theorem Ex.sum {ι} (t : Finset ι) {V : ι → Config 28 → ℝ} {r : ι → ℝ} (h : ∀ i ∈ t, Ex ψ (V i) (r i)) : Ex ψ (fun x => ∑ i ∈ t, V i x) (∑ i ∈ t, r i) := by
  simp only [Ex, sum_mul]
  --> ⊢ Integrable (fun x => ∑ i ∈ t, V i x * ψ x ^ 2) volume ∧ ∫ (x : Config 28), ∑ i ∈ t, V i x * ψ x ^ 2 = ∑ i ∈ t, r i
  exact ⟨integrable_finsetSum _ fun i hi => (h i hi).1, by rw [integral_finsetSum _ fun i hi => (h i hi).1]; /-> ⊢ ∑ i ∈ t, ∫ (a : Config 28), V i a * ψ a ^ 2 = ∑ i ∈ t, r i -/ exact sum_congr rfl fun i hi => (h i hi).2⟩
theorem Ex.le (h : Ex ψ V r) (k : Ex ψ W s) (l : ∀ x : Config 28, (∀ i j, i ≠ j → x i ≠ x j) → (∀ i b, x i ≠ cen b) → V x ≤ W x) : r ≤ s := by
  rw [← h.2, ← k.2]; refine integral_mono_ae h.1 k.1 ?_
  --> ⊢ (fun x => V x * ψ x ^ 2) ≤ᵐ[volume] fun x => W x * ψ x ^ 2
  filter_upwards [ae_distinct, ae_all_iff.2 fun i : Fin 28 => ae_all_iff.2 fun b => ae_particle (volume.ae_ne (cen b)) i] with x a b
  --> x : Config 28;  a : ∀ (i j : Fin 28), i ≠ j → x i ≠ x j;  b : ∀ (i : Fin 28) (i_1 : ℕ), x i ≠ cen i_1
  --> ⊢ V x * ψ x ^ 2 ≤ W x * ψ x ^ 2
  exact mul_le_mul_of_nonneg_right (l x a b) (sq_nonneg _)
end
theorem pairs_const (c : ℝ) : ∑ i : Fin 28, ∑ _j ∈ Iio i, c = 378 * c := by
  simp only [sum_const, Fin.card_Iio, nsmul_eq_mul, ← sum_mul]; congr 1; /-> ⊢ ∑ i, ↑↑i = 378 -/ exact_mod_cast (by decide : ∑ i : Fin 28, (i : ℕ) = 378)
end My
end
end

-- Module Cid
section
noncomputable section
namespace My
open QM Finset
set_option maxHeartbeats 400000

structure CAR (I W : Type) [DecidableEq I] [AddCommGroup W] [Module ℝ W] where
  B : W →ₗ[ℝ] W →ₗ[ℝ] ℝ
  (q k : I → Module.End ℝ W)
  Φ : W
  symm : ∀ u v, B u v = B v u
  adj : ∀ p u v, B (k p u) v = B u (q p v)
  qk : ∀ p r u, q p (k r u) = (if p = r then 1 else 0 : ℝ) • u - k r (q p u)
  vac : ∀ p, q p Φ = 0
  one : B Φ Φ = 1
def dl {I : Type} [DecidableEq I] (i j : I) : ℝ := if i = j then 1 else 0
namespace CAR
variable {I W : Type} [DecidableEq I] [Fintype I] [AddCommGroup W] [Module ℝ W] (C : CAR I W)
def up (v : I → W) : W := ∑ p, C.k p (v p)
def K1 (f : I → ℝ) : W := C.up fun p => f p • C.Φ
def K2 (f : I → I → ℝ) : W := (2 : ℝ)⁻¹ • C.up fun p => C.K1 (f p)
def K3 (f : I → I → I → ℝ) : W := (3 : ℝ)⁻¹ • C.up fun p => C.K2 (f p)
def K4 (f : I → I → I → I → ℝ) : W := (4 : ℝ)⁻¹ • C.up fun p => C.K3 (f p)
theorem q_up {r} {v u : I → W} (h : ∀ p, C.q r (v p) = -u p) : C.q r (C.up v) = v r + C.up u := by simp [up, C.qk, h, sum_add_distrib]
theorem up_neg (v : I → W) : C.up (fun p => -v p) = -C.up v := by simp [up]
theorem q1 (r f) : C.q r (C.K1 f) = f r • C.Φ := by simp [K1, up, C.qk, C.vac]
theorem q2 {f : I → I → ℝ} (a : ∀ p q, f p q = -f q p) (r) : C.q r (C.K2 f) = C.K1 (f r) := by
  rw [K2, map_smul, C.q_up (u := fun p => f r p • C.Φ) fun p => by rw [q1, a, neg_smul], ← K1]; /-> ⊢ 2⁻¹ • (C.K1 (f r) + C.K1 (f r)) = C.K1 (f r) -/ module
theorem q3 {f : I → I → I → ℝ} (a : ∀ p q r, f p q r = -f q p r) (b : ∀ p q r, f p q r = -f p r q) (r) : C.q r (C.K3 f) = C.K2 (f r) := by
  rw [K3, map_smul, C.q_up (u := fun p => C.K1 (f r p)) fun p => by rw [C.q2 (b p)]; simp only [K1, ← up_neg, ← neg_smul, ← a], K2]; /-> ⊢ 3⁻¹ • ((2⁻¹ • C.up fun p => C.K1 (f r p)) + C.up fun p => C.K1 (f r p)) = 2⁻¹ • C.up fun p => C.K1 (f r p) -/ module
theorem q4 {f : I → I → I → I → ℝ} (a : ∀ p q r s, f p q r s = -f q p r s) (b : ∀ p q r s, f p q r s = -f p r q s) (c : ∀ p q r s, f p q r s = -f p q s r) (r) :
    C.q r (C.K4 f) = C.K3 (f r) := by
  rw [K4, map_smul, C.q_up (u := fun p => C.K2 (f r p)) fun p => by rw [C.q3 (b p) (c p), K2, K2, ← smul_neg]; simp only [K1, ← up_neg, ← neg_smul, ← a], K3]; /-> ⊢ 4⁻¹ • ((3⁻¹ • C.up fun p => C.K2 (f r p)) + C.up fun p => C.K2 (f r p)) = 3⁻¹ • C.up fun p => C.K2 (f r p) -/ module
theorem adj' (p u v) : C.B u (C.k p v) = C.B (C.q p u) v := by rw [C.symm, C.adj, C.symm]
theorem words {f : I → I → I → I → ℝ} (a : ∀ p q r s, f p q r s = -f q p r s) (b : ∀ p q r s, f p q r s = -f p r q s) (c : ∀ p q r s, f p q r s = -f p q s r)
    {Ψ} (h : Ψ = C.Φ + C.K4 f) : C.B Ψ Ψ = 1 + (∑ p, ∑ q, ∑ r, ∑ s, f p q r s * f p q r s) / 24 ∧
    (∀ p q, C.B Ψ (C.k p (C.q q Ψ)) = (∑ x, ∑ y, ∑ z, f p x y z * f q x y z) / 6 ∧ C.B Ψ (C.k p (C.k q Ψ)) = 0 ∧ C.B Ψ (C.q p (C.q q Ψ)) = 0) ∧
    ∀ p q r s, C.B Ψ (C.k p (C.k q (C.q r (C.q s Ψ)))) = (∑ x, ∑ y, f p q x y * f s r x y) / 2 ∧ C.B Ψ (C.k p (C.k q (C.k r (C.k s Ψ)))) = f p q r s ∧
      C.B Ψ (C.q p (C.q q (C.q r (C.q s Ψ)))) = f s r q p ∧ C.B Ψ (C.k p (C.k q (C.k r (C.q s Ψ)))) = 0 ∧ C.B Ψ (C.k p (C.q q (C.q r (C.q s Ψ)))) = 0 := by
  have u (v w) : C.B (C.up v) w = ∑ p, C.B (v p) (C.q p w) := by simp [up, C.adj]
  have z (v) : C.B C.Φ (C.up v) = 0 := by rw [C.symm]; /-> ⊢ (C.B (C.up v)) C.Φ = 0 -/ simp [u, C.vac]
  have b1 (f w) : C.B (C.K1 f) w = ∑ p, f p * C.B C.Φ (C.q p w) := by simp [K1, u]
  have b2 (f w) : C.B (C.K2 f) w = 2⁻¹ * ∑ p, C.B (C.K1 (f p)) (C.q p w) := by simp [K2, u]
  have b3 (f w) : C.B (C.K3 f) w = 3⁻¹ * ∑ p, C.B (C.K2 (f p)) (C.q p w) := by simp [K3, u]
  have b4 (f w) : C.B (C.K4 f) w = 4⁻¹ * ∑ p, C.B (C.K3 (f p)) (C.q p w) := by simp [K4, u]
  have zz : (∀ f, C.B C.Φ (C.K1 f) = 0) ∧ (∀ f, C.B C.Φ (C.K2 f) = 0) ∧ (∀ f, C.B C.Φ (C.K3 f) = 0) ∧ ∀ f, C.B C.Φ (C.K4 f) = 0 := by simp [K1, K2, K3, K4, z]
  refine ⟨?_, fun p q => ?_, fun p q r s => ?_⟩ <;>
    (try simp only [adj']) <;> simp [h, C.q4 a b c, fun p => C.q3 (b p) (c p), fun p q => C.q2 (c p q), q1, C.vac, C.one, b1, b2, b3, b4, zz, ← mul_sum] <;> ring
end CAR
open Sum
section
variable {O V W : Type} [DecidableEq O] [Fintype O] [DecidableEq V] [Fintype V] [AddCommGroup W] [Module ℝ W] (t : O → O → V → V → ℝ)
def tau4 : O ⊕ V → O ⊕ V → O ⊕ V → O ⊕ V → ℝ
  | inl i, inl j, inr a, inr b => t i j a b
  | inl i, inr a, inl j, inr b => -t i j a b
  | inl i, inr a, inr b, inl j => t i j a b
  | inr a, inl i, inl j, inr b => t i j a b
  | inr a, inl i, inr b, inl j => -t i j a b
  | inr a, inr b, inl i, inl j => t i j a b
  | inl _, inl _, inl _, inl _ => 0
  | inl _, inl _, inl _, inr _ => 0
  | inl _, inl _, inr _, inl _ => 0
  | inl _, inr _, inl _, inl _ => 0
  | inl _, inr _, inr _, inr _ => 0
  | inr _, inl _, inl _, inl _ => 0
  | inr _, inl _, inr _, inr _ => 0
  | inr _, inr _, inl _, inr _ => 0
  | inr _, inr _, inr _, inl _ => 0
  | inr _, inr _, inr _, inr _ => 0
def blk1 (A : O → O → ℝ) (B : V → V → ℝ) : O ⊕ V → O ⊕ V → ℝ
  | inl i, inl j => A i j
  | inr a, inr b => B a b
  | inl _, inr _ => 0
  | inr _, inl _ => 0
def blk2 (A : O → O → O → O → ℝ) (J K L : O → O → V → V → ℝ) (B : V → V → V → V → ℝ) : O ⊕ V → O ⊕ V → O ⊕ V → O ⊕ V → ℝ
  | inl i, inl k, inl j, inl l => A i k j l
  | inl i, inl j, inr a, inr b => J i j a b
  | inr a, inr b, inl i, inl j => J i j a b
  | inl i, inr a, inr b, inl j => K i j a b
  | inr b, inl j, inl i, inr a => K i j a b
  | inl i, inr a, inl j, inr b => L i j a b
  | inr a, inl i, inr b, inl j => L i j a b
  | inr a, inr c, inr b, inr d => B a c b d
  | inl _, inl _, inl _, inr _ => 0
  | inl _, inl _, inr _, inl _ => 0
  | inl _, inr _, inl _, inl _ => 0
  | inl _, inr _, inr _, inr _ => 0
  | inr _, inl _, inl _, inl _ => 0
  | inr _, inl _, inr _, inr _ => 0
  | inr _, inr _, inl _, inr _ => 0
  | inr _, inr _, inr _, inl _ => 0
def sN : ℝ := 1 + (∑ i, ∑ j, ∑ a, ∑ b, t i j a b * t i j a b) / 4
def sA (a b : V) : ℝ := (∑ i, ∑ j, ∑ c, t i j a c * t i j b c) / 2
def sH (i j : O) : ℝ := (∑ k, ∑ a, ∑ b, t i k a b * t j k a b) / 2
def sWt (i j : O) (a b : V) : ℝ := ∑ k, ∑ c, t i k a c * t j k b c
def CAR.an (C : CAR (O ⊕ V) W) : O ⊕ V → Module.End ℝ W := Sum.elim (fun i => C.k (inl i)) fun a => C.q (inr a)
theorem vo (f : V → O → ℝ) : ∑ a, ∑ i, f a i = ∑ i, ∑ a, f a i := sum_comm
macro "taus" : tactic => `(tactic| ((try simp only [Fintype.sum_sum_type]); (try simp only [tau4]); (try simp only [mul_zero, zero_mul, sum_const_zero, add_zero, zero_add, sum_add_distrib, mul_neg, neg_mul, neg_neg, sum_neg_distrib, neg_zero])))
theorem rdms (C : CAR (O ⊕ V) W) (x : ∀ i j a b, t i j a b = -t j i a b) (y : ∀ i j a b, t i j a b = -t i j b a) {Ψ} (h : Ψ = C.Φ + C.K4 (tau4 t)) :
    C.B Ψ Ψ = sN t ∧ (∀ p q, C.B (C.an p Ψ) (C.an q Ψ) = blk1 (fun i j => dl i j * sN t - sH t j i) (sA t) p q) ∧
    ∀ p q r s, C.B (C.an r (C.an p Ψ)) (C.an s (C.an q Ψ)) = blk2
      (fun i k j l => (dl i k * dl j l - dl i l * dl j k) * sN t - dl i k * sH t l j - dl j l * sH t k i + dl i l * sH t k j + dl j k * sH t l i + (∑ a, ∑ b, t l k a b * t j i a b) / 2)
      (fun i j a b => dl i j * sA t a b - sWt t j i a b) (fun i j a b => sWt t j i b a - dl i j * sA t b a) (fun i j a b => t j i a b)
      (fun a c b d => (∑ i, ∑ j, t i j a b * t i j c d) / 2) p q r s := by
  have vv (f : V → O → ℝ) : ∑ a, ∑ i, f a i = ∑ i, ∑ a, f a i := sum_comm
  have x' (i j a b) := (x i j a b).symm
  --> x' : ∀ (i j : O) (a b : V), -t j i a b = t i j a b
  have y' (i j a b) := (y i j a b).symm
  --> y' : ∀ (i j : O) (a b : V), -t i j b a = t i j a b
  obtain ⟨w0, w1, w2⟩ := C.words (f := tau4 t)
    (by rintro (p | p) (q | q) (r | r) (s | s) <;> simp only [tau4, neg_neg, neg_zero] <;> first | apply x | apply y | apply x' | apply y')
    (by rintro (p | p) (q | q) (r | r) (s | s) <;> simp only [tau4, neg_neg, neg_zero] <;> first | apply x | apply y | apply x' | apply y')
    (by rintro (p | p) (q | q) (r | r) (s | s) <;> simp only [tau4, neg_neg, neg_zero] <;> first | apply x | apply y | apply x' | apply y') h
  --> w0 : (C.B Ψ) Ψ = 1 + (∑ p, ∑ q, ∑ r, ∑ s, tau4 t p q r s * tau4 t p q r s) / 24
  --> w1 : ∀ (p q : O ⊕ V), (C.B Ψ) ((C.k p) ((C.q q) Ψ)) = (∑ x, ∑ y, ∑ z, tau4 t p x y z * tau4 t q x y z) / 6 ∧ (C.B Ψ) ((C.k p) ((C.k q) Ψ)) = 0 ∧ (C.B Ψ) ((C.q p) ((C.q q) Ψ)) = 0
  --> w2 : ∀ (p q r s : O ⊕ V), (C.B Ψ) ((C.k p) ((C.k q) ((C.q r) ((C.q s) Ψ)))) = (∑ x, ∑ y, tau4 t p q x y * tau4 t s r x y) / 2 ∧ (C.B Ψ) ((C.k p) ((C.k q) ((C.k r) ((C.k s) Ψ)))) = tau4 t p q r s ∧ (C.B Ψ) ((C.q p) ((C.q q) ((C.q r) ((C.q s) Ψ)))) = tau4 t s r q p ∧ (C.B Ψ) ((C.k p) ((C.k q) ((C.k r) ((C.q s) Ψ)))) = 0 ∧ (C.B Ψ) ((C.k p) ((C.q q) ((C.q r) ((C.q s) Ψ)))) = 0
  have n : C.B Ψ Ψ = sN t := by rw [w0]; taus; simp only [vv, sN]; /-> ⊢ 1 + (∑ x, ∑ x_1, ∑ x_2, ∑ a₂, t x x_1 x_2 a₂ * t x x_1 x_2 a₂ + (∑ x, ∑ i, ∑ a, ∑ x_1, t x i a x_1 * t x i a x_1 + ∑ x, ∑ x_1, ∑ x_2, ∑ a₂, t x x_1 x_2 a₂ * t x x_1 x_2 a₂) + (∑ x, ∑ x_1, ∑ x_2, ∑ a₂, t x x_1 x_2 a₂ * t x x_1 x_2 a₂ + ∑ x, ∑ i, ∑ a, ∑ x_1, t x i a x_1 * t x i a x_1 + ∑ x, ∑ x_1, ∑ x_2, ∑ a₂, t x x_1 x_2 a₂ * t x x_1 x_2 a₂)) / 24 = 1 + (∑ x, ∑ x_1, ∑ x_2, ∑ a₂, t x x_1 x_2 a₂ * t x x_1 x_2 a₂) / 4 -/ ring
  have qk (p r u) : C.q p (C.k r u) = dl p r • u - C.k r (C.q p u) := C.qk p r u
  have d : (∀ i j : O, dl (inl i : O ⊕ V) (inl j) = dl i j) ∧ (∀ (i : O) (a : V), dl (inl i) (inr a) = 0 ∧ dl (inr a) (inl i) = 0) := by simp [dl]
  have a1 (p u v) : C.B (C.q p u) v = C.B u (C.k p v) := (C.adj' p u v).symm
  have a2 (p u v) : C.B (C.k p u) v = C.B u (C.q p v) := C.adj p u v
  refine ⟨n, ?_, ?_⟩
  --> ⊢ ∀ (p q : O ⊕ V), (C.B ((C.an p) Ψ)) ((C.an q) Ψ) = blk1 (fun i j => dl i j * sN t - sH t j i) (sA t) p q
  · rintro (p | p) (q | q) <;> simp only [CAR.an, elim_inl, elim_inr, a1, a2] <;> simp only [qk, map_sub, map_smul, smul_eq_mul, w1, n, d, blk1, sH, sA] <;> taus <;> (try simp only [vv]) <;> ring
  · rintro (p | p) (q | q) (r | r) (s | s) <;>
      simp only [CAR.an, elim_inl, elim_inr, a1, a2] <;> simp only [qk, map_sub, map_smul, smul_eq_mul, w1, w2, n, d, blk2, sH, sA, sWt, zero_mul] <;> taus <;> (try simp only [vv]) <;> ring

def spn (i j : O × Fin 2) (a b : V × Fin 2) : ℝ := dl i.2 a.2 * dl j.2 b.2 * t i.1 j.1 a.1 b.1 - dl i.2 b.2 * dl j.2 a.2 * t i.1 j.1 b.1 a.1
def tl (i j : O) (a b : V) : ℝ := 2 * t i j a b - t i j b a
def cN : ℝ := 1 + ∑ i, ∑ j, ∑ a, ∑ b, tl t i j a b * t i j a b
def cO (k l i j : O) : ℝ := ∑ a, ∑ b, tl t k l a b * t i j a b
def cV (a b c d : V) : ℝ := ∑ i, ∑ j, tl t i j a b * t i j c d
def cA (a b : V) : ℝ := 2 * ∑ c, cV t a c b c
def cH (i j : O) : ℝ := 2 * ∑ k, cO t i k j k
def cS (i j : O) (a b : V) : ℝ := ∑ k, ∑ c, tl t i k a c * tl t j k b c
def cT (i j : O) (a b : V) : ℝ := ∑ k, ∑ c, t i k c a * t j k c b
def cOO (i k j l : O) : ℝ := (4 * dl i k * dl j l - 2 * dl i l * dl j k) * cN t - 2 * dl i k * cH t l j - 2 * dl j l * cH t k i + dl i l * cH t k j + dl j k * cH t l i + 2 * cO t l k j i
def cJ (i j : O) (a b : V) : ℝ := 2 * dl i j * cA t a b - (cS t j i a b + 3 * cT t j i a b)
def cK (i j : O) (a b : V) : ℝ := 2 * cS t j i b a - dl i j * cA t b a
def ws (s : Fin 2) : O ⊕ V → O × Fin 2 ⊕ V × Fin 2 := Sum.map (·, s) (·, s)
theorem crdms (C : CAR (O × Fin 2 ⊕ V × Fin 2) W) (x : ∀ i j a b, t i j a b = t j i b a) {Ψ} (h : Ψ = C.Φ + C.K4 (tau4 (spn t))) :
    C.B Ψ Ψ = cN t ∧ (∀ p q, ∑ s, C.B (C.an (ws s p) Ψ) (C.an (ws s q) Ψ) = blk1 (fun i j => 2 * dl i j * cN t - cH t j i) (cA t) p q) ∧
    ∀ p q r s, ∑ x, ∑ y, C.B (C.an (ws y r) (C.an (ws x p) Ψ)) (C.an (ws y s) (C.an (ws x q) Ψ)) =
      blk2 (cOO t) (cJ t) (cK t) (fun i j a b => -2 * tl t j i b a) (fun a c b d => 2 * cV t a b c d) p q r s := by
  obtain ⟨r0, r1, r2⟩ := rdms (spn t) C (fun i j a b => by rw [spn, spn, x j.1 i.1, x j.1 i.1]; ring) (fun _ _ _ _ => by simp only [spn]; ring) h
  --> r0 : (C.B Ψ) Ψ = sN (spn t)
  --> r1 : ∀ (p q : O × Fin 2 ⊕ V × Fin 2), (C.B ((C.an p) Ψ)) ((C.an q) Ψ) = blk1 (fun i j => dl i j * sN (spn t) - sH (spn t) j i) (sA (spn t)) p q
  have raw {X : Type} [Fintype X] (f g : X → X → ℝ) : 4 * ∑ a, ∑ b, (2 * f a b - f b a) * g a b = ∑ a, ∑ b, 2 * ((2 * f a b - f b a) * g a b + (2 * f b a - f a b) * g b a) := by
    simp only [← mul_sum, sum_add_distrib]; rw [sum_comm (f := fun a b => (2 * f b a - f a b) * g b a)]; /-> ⊢ … = 2 * (∑ x, ∑ x_1, (2 * f x x_1 - f x_1 x) * g x x_1 + ∑ y, ∑ x, (2 * f y x - f x y) * g y x) -/ ring
  have o (k l i j) : ∑ x, ∑ y, ∑ a, ∑ b, spn t (k, x) (l, y) a b * spn t (i, x) (j, y) a b = 4 * cO t k l i j := by
    refine .trans ?_ (raw (t k l) (t i j)).symm
    --> ⊢ … = ∑ a, ∑ b, 2 * ((2 * t k l a b - t k l b a) * t i j a b + (2 * t k l b a - t k l a b) * t i j b a)
    simp only [Fintype.sum_prod_type, Fin.sum_univ_two, ← sum_add_distrib]
    refine sum_congr rfl fun _ _ => sum_congr rfl fun _ _ => ?_; simp [spn, dl]; ring
  have v (a b c d) : ∑ x, ∑ y, ∑ i, ∑ j, spn t i j (a, x) (b, y) * spn t i j (c, x) (d, y) = 4 * cV t a b c d := by
    rw [cV]; simp only [tl]; conv_rhs => enter [2, 2, i, 2, j, 1, 2]; rw [x]
    --> ⊢ … = 4 * ∑ i, ∑ j, (2 * t i j a b - t j i a b) * t i j c d
    rw [raw (fun i j => t i j a b) fun i j => t i j c d]
    --> ⊢ … = ∑ a_1, ∑ b_1, 2 * ((2 * t a_1 b_1 a b - t b_1 a_1 a b) * t a_1 b_1 c d + (2 * t b_1 a_1 a b - t a_1 b_1 a b) * t b_1 a_1 c d)
    simp only [Fintype.sum_prod_type, Fin.sum_univ_two, ← sum_add_distrib]
    refine sum_congr rfl fun i _ => sum_congr rfl fun j _ => ?_; rw [x j i, x j i]; simp [spn, dl]; /-> i : O;  x✝¹ : i ∈ univ;  j : O;  x✝ : j ∈ univ  ⊢ (t i j a b - t i j b a) * (t i j c d - t i j d c) + (t i j a b * t i j c d + t i j b a * t i j d c) + (t i j b a * t i j d c + t i j a b * t i j c d + (t i j a b - t i j b a) * (t i j c d - t i j d c)) = 2 * ((2 * t i j a b - t i j b a) * t i j c d + (2 * t i j b a - t i j a b) * t i j d c) -/ ring
  have hH (i j) : sH (spn t) (i, 0) (j, 0) = cH t i j - sH (spn t) (i, 1) (j, 1) := by
    rw [eq_sub_iff_add_eq, sH, sH, cH, ← add_div, ← sum_add_distrib, Fintype.sum_prod_type, sum_div, mul_sum]
    --> ⊢ ∑ i_1, (∑ y, (∑ a, ∑ b, spn t (i, 0) (i_1, y) a b * spn t (j, 0) (i_1, y) a b + ∑ a, ∑ b, spn t (i, 1) (i_1, y) a b * spn t (j, 1) (i_1, y) a b)) / 2 = ∑ i_1, 2 * cO t i i_1 j i_1
    refine sum_congr rfl fun k _ => ?_; have := o i k j k; simp only [Fin.sum_univ_two] at this ⊢; linarith
  have hA (a b) : sA (spn t) (a, 0) (b, 0) = cA t a b - sA (spn t) (a, 1) (b, 1) := by
    have vv (f : O × Fin 2 → V × Fin 2 → ℝ) : ∑ a, ∑ i, f a i = ∑ i, ∑ a, f a i := sum_comm
    simp only [sA, vv]
    --> ⊢ (∑ i, ∑ a_1, ∑ a_2, spn t a_1 a_2 (a, 0) i * spn t a_1 a_2 (b, 0) i) / 2 = cA t a b - (∑ i, ∑ a_1, ∑ a_2, spn t a_1 a_2 (a, 1) i * spn t a_1 a_2 (b, 1) i) / 2
    rw [eq_sub_iff_add_eq, cA, ← add_div, ← sum_add_distrib, Fintype.sum_prod_type, sum_div, mul_sum]
    --> ⊢ ∑ i, (∑ y, (∑ a_1, ∑ a_2, spn t a_1 a_2 (a, 0) (i, y) * spn t a_1 a_2 (b, 0) (i, y) + ∑ a_1, ∑ a_2, spn t a_1 a_2 (a, 1) (i, y) * spn t a_1 a_2 (b, 1) (i, y))) / 2 = ∑ i, 2 * cV t a i b i
    refine sum_congr rfl fun k _ => ?_; have := v a k b k; simp only [Fin.sum_univ_two] at this ⊢; linarith
  have hN : sN (spn t) = cN t := by
    rw [sN, cN]; congr 1
    --> ⊢ (∑ i, ∑ j, ∑ a, ∑ b, spn t i j a b * spn t i j a b) / 4 = ∑ i, ∑ j, ∑ a, ∑ b, tl t i j a b * t i j a b
    have v1 (f : O × Fin 2 → ℝ) := Fintype.sum_prod_type f
    --> v1 : ∀ (f : O × Fin 2 → ℝ), ∑ x, f x = ∑ x, ∑ y, f (x, y)
    have v2 (f : Fin 2 → O → ℝ) : ∑ a, ∑ i, f a i = ∑ i, ∑ a, f a i := sum_comm
    simp only [v1, v2, o, ← mul_sum, cO]; /-> ⊢ (4 * ∑ i, ∑ i_1, ∑ a, ∑ b, tl t i i_1 a b * t i i_1 a b) / 4 = ∑ i, ∑ j, ∑ a, ∑ b, tl t i j a b * t i j a b -/ ring
  have w1 (i j a b) : ∑ x, ∑ y, sWt (spn t) (i, x) (j, x) (a, y) (b, y) = cS t i j a b + 3 * cT t i j a b := by
    simp only [sWt, cS, cT, mul_sum, Fintype.sum_prod_type, Fin.sum_univ_two, ← sum_add_distrib]
    refine sum_congr rfl fun _ _ => sum_congr rfl fun _ _ => ?_; simp [spn, dl, tl]; /-> x✝² : x✝³ ∈ univ;  x✝ : x✝¹ ∈ univ  ⊢ (t i x✝³ a x✝¹ - t i x✝³ x✝¹ a) * (t j x✝³ b x✝¹ - t j x✝³ x✝¹ b) + t i x✝³ a x✝¹ * t j x✝³ b x✝¹ + t i x✝³ x✝¹ a * t j x✝³ x✝¹ b + (t i x✝³ x✝¹ a * t j x✝³ x✝¹ b + (t i x✝³ a x✝¹ * t j x✝³ b x✝¹ + (t i x✝³ a x✝¹ - t i x✝³ x✝¹ a) * (t j x✝³ b x✝¹ - t j x✝³ x✝¹ b))) = (2 * t i x✝³ a x✝¹ - t i x✝³ x✝¹ a) * (2 * t j x✝³ b x✝¹ - t j x✝³ x✝¹ b) + 3 * (t i x✝³ x✝¹ a * t j x✝³ x✝¹ b) -/ ring
  have w2 (i j a b) : ∑ x, ∑ y, sWt (spn t) (i, x) (j, y) (a, x) (b, y) = 2 * cS t i j a b := by
    simp only [sWt, cS, mul_sum, Fintype.sum_prod_type, Fin.sum_univ_two, ← sum_add_distrib]
    refine sum_congr rfl fun _ _ => sum_congr rfl fun _ _ => ?_; simp [spn, dl, tl]; /-> x✝² : x✝³ ∈ univ;  x✝ : x✝¹ ∈ univ  ⊢ (long) -/ ring
  have o' (k l i j) := eq_div_of_mul_eq (four_ne_zero (α := ℝ)) ((mul_comm ..).trans (o k l i j).symm)
  --> o' : ∀ (k l i j : O), cO t k l i j = (∑ x, ∑ y, ∑ a, ∑ b, spn t (k, x) (l, y) a b * spn t (i, x) (j, y) a b) / 4
  have v' (k l i j) := eq_div_of_mul_eq (four_ne_zero (α := ℝ)) ((mul_comm ..).trans (v k l i j).symm)
  --> v' : ∀ (k l i j : V), cV t k l i j = (∑ x, ∑ y, ∑ i_1, ∑ j_1, spn t i_1 j_1 (k, x) (l, y) * spn t i_1 j_1 (i, x) (j, y)) / 4
  have d (i j : O) (x y : Fin 2) : dl (i, x) (j, y) = if x = y then dl i j else 0 := by by_cases x = y <;> simp [dl, *]
  refine ⟨r0.trans hN, ?_, ?_⟩
  --> ⊢ ∀ (p q : O ⊕ V), …
  · rintro (p | p) (q | q) <;> simp only [r1, ws, Sum.map_inl, Sum.map_inr, blk1, Fin.sum_univ_two, hH, hA, hN, d, if_true] <;> ring
  --> ⊢ ∀ (p q r s : O ⊕ V), ∑ x, ∑ y, (C.B ((C.an (ws y r)) ((C.an (ws x p)) Ψ))) ((C.an (ws y s)) ((C.an (ws x q)) Ψ)) = blk2 (cOO t) (cJ t) (cK t) (fun i j a b => -2 * tl t j i b a) (fun a c b d => 2 * cV t a b c d) p q r s
  · rintro (p | p) (q | q) (r | r) (s | s) <;>
      simp only [r2, ws, Sum.map_inl, Sum.map_inr, blk2, cOO, cJ, cK, ← w1, ← w2, o', v', Fin.sum_univ_two, hH, hA, hN, d, if_true, zero_ne_one, one_ne_zero, if_false] <;>
      first | ring1 | (simp [spn, dl, tl]; ring)
theorem sum_blk2 (g : O ⊕ V → O ⊕ V → O ⊕ V → O ⊕ V → ℝ) (x : ∀ p q r s, g p q r s = g q p r s) (y : ∀ p q r s, g p q r s = g r s p q) (A J K L B) :
    ∑ p, ∑ q, ∑ r, ∑ s, g p q r s * blk2 A J K L B p q r s = ∑ i, ∑ k, ∑ j, ∑ l, g (inl i) (inl k) (inl j) (inl l) * A i k j l +
      2 * ∑ i, ∑ j, ∑ a, ∑ b, (g (inl i) (inl j) (inr a) (inr b) * J i j a b + g (inl i) (inr a) (inl j) (inr b) * (K i j a b + L i j a b)) +
      ∑ a, ∑ c, ∑ b, ∑ d, g (inr a) (inr c) (inr b) (inr d) * B a c b d := by
  have vv (f : V → O → ℝ) : ∑ a, ∑ i, f a i = ∑ i, ∑ a, f a i := sum_comm
  have z (p q r s) : g p q r s = g p q s r := by rw [y, x, y]
  have e : ∑ j, ∑ i, ∑ b, ∑ a, g (inl j) (inr b) (inl i) (inr a) * K i j a b = ∑ i, ∑ j, ∑ a, ∑ b, g (inl i) (inr a) (inl j) (inr b) * K i j a b := by
    rw [sum_comm]; refine sum_congr rfl fun _ _ => sum_congr rfl fun _ _ => ?_
    --> x✝³ : O;  x✝² : x✝³ ∈ univ;  x✝¹ : O;  x✝ : x✝¹ ∈ univ
    --> ⊢ ∑ b, ∑ a, g (inl x✝¹) (inr b) (inl x✝³) (inr a) * K x✝³ x✝¹ a b = ∑ a, ∑ b, g (inl x✝³) (inr a) (inl x✝¹) (inr b) * K x✝³ x✝¹ a b
    rw [sum_comm]; /-> ⊢ ∑ y, ∑ x, g (inl x✝¹) (inr x) (inl x✝³) (inr y) * K x✝³ x✝¹ y x = … -/ exact sum_congr rfl fun _ _ => sum_congr rfl fun _ _ => by rw [y]
  simp only [Fintype.sum_sum_type]; simp only [blk2]
  simp only [mul_zero, sum_const_zero, add_zero, zero_add, sum_add_distrib, vv, mul_add,
    fun a i => x (inr a) (inl i), fun p q a i => z p q (inr a) (inl i), fun a b i j => y (inr a) (inr b) (inl i) (inl j)]
  linarith
end

def sp {nv : ℕ} : Fin 14 ⊕ Fin nv → ℕ := Sum.elim (↑) (14 + ·)
open CI in
theorem cid {nv : ℕ} (t : Fin 14 → Fin 14 → Fin nv → Fin nv → ℝ) (x : ∀ i j a b, t i j a b = t j i b a) :
    ∃ v ∈ sector (2 * (14 + nv)) (· % 2) 14 14, dot (2 * (14 + nv)) v v = cN t ∧ ∀ c (h : ℕ → ℕ → ℝ) (g : ℕ → ℕ → ℕ → ℕ → ℝ),
      element (2 * (14 + nv)) (· % 2) c (fun p q => h (p / 2) (q / 2)) (fun p q r s => g (p / 2) (q / 2) (r / 2) (s / 2)) v v =
      c * cN t + ∑ p, ∑ q, h (sp p) (sp q) * blk1 (fun i j => 2 * dl i j * cN t - cH t j i) (cA t) p q +
      (∑ p, ∑ q, ∑ r, ∑ s, g (sp p) (sp q) (sp r) (sp s) * blk2 (cOO t) (cJ t) (cK t) (fun i j a b => -2 * tl t j i b a) (fun a c b d => 2 * cV t a b c d) p q r s) / 2 := by
  let o (i : Fin 14 × Fin 2) : ℕ := 2 * i.1 + i.2
  let e (a : Fin nv × Fin 2) : ℕ := 2 * (14 + a.1) + a.2
  have ol (i) : o i < 28 := by simp only [o]; /-> ⊢ 2 * ↑i.1 + ↑i.2 < 28 -/ omega
  have el (a) : ¬e a < 28 ∧ e a < 2 * (14 + nv) := by simp only [e]; /-> ⊢ ¬2 * (14 + ↑a.1) + ↑a.2 < 28 ∧ 2 * (14 + ↑a.1) + ↑a.2 < 2 * (14 + nv) -/ omega
  have om (i) : o i < 2 * (14 + nv) := by have := ol i; /-> this : o i < 28 -/ omega
  let C : CAR (Fin 14 × Fin 2 ⊕ Fin nv × Fin 2) CI.Vec := {
    B := dot (2 * (14 + nv)), q := Sum.elim (fun i => cre (o i)) fun a => ann (e a), k := Sum.elim (fun i => ann (o i)) fun a => cre (e a), Φ := basis (range 28)
    symm := dot_comm
    adj := by
      --> ⊢ ∀ (p : Fin 14 × Fin 2 ⊕ Fin nv × Fin 2) (u v : Vec), ((dot (2 * (14 + nv))) ((Sum.elim (fun i => ann (o i)) (fun a => cre (e a)) p) u)) v = ((dot (2 * (14 + nv))) u) ((Sum.elim (fun i => cre (o i)) (fun a => ann (e a)) p) v)
      rintro (i | a) u v
      --> i : Fin 14 × Fin 2;  u v : Vec
      --> ⊢ ((dot (2 * (14 + nv))) ((Sum.elim (fun i => ann (o i)) (fun a => cre (e a)) (inl i)) u)) v = ((dot (2 * (14 + nv))) u) ((Sum.elim (fun i => cre (o i)) (fun a => ann (e a)) (inl i)) v)
      exacts [((dot_comm ..).trans (dot_cre (om i) ..).symm).trans (dot_comm ..), dot_cre (el a).2 ..]
    qk := by
      --> ⊢ ∀ (p r : Fin 14 × Fin 2 ⊕ Fin nv × Fin 2) (u : Vec), (Sum.elim (fun i => cre (o i)) (fun a => ann (e a)) p) ((Sum.elim (fun i => ann (o i)) (fun a => cre (e a)) r) u) = (if p = r then 1 else 0) • u - (Sum.elim (fun i => ann (o i)) (fun a => cre (e a)) r) ((Sum.elim (fun i => cre (o i)) (fun a => ann (e a)) p) u)
      rintro (i | a) (j | b) u <;> simp only [Sum.elim_inl, Sum.elim_inr]
      --> i j : Fin 14 × Fin 2;  u : Vec
      --> ⊢ (cre (o i)) ((ann (o j)) u) = (if inl i = inl j then 1 else 0) • u - (ann (o j)) ((cre (o i)) u)
      · simp [ann_cre, show o j = o i ↔ i = j by simp only [o, Prod.ext_iff]; /-> ⊢ 2 * ↑j.1 + ↑j.2 = 2 * ↑i.1 + ↑i.2 ↔ i.1 = j.1 ∧ i.2 = j.2 -/ omega]
      --> i : Fin 14 × Fin 2;  b : Fin nv × Fin 2;  u : Vec
      --> ⊢ (cre (o i)) ((cre (e b)) u) = (if inl i = inr b then 1 else 0) • u - (cre (e b)) ((cre (o i)) u)
      · rw [cre_cre]; /-> ⊢ -(cre (e b)) ((cre (o i)) u) = (if inl i = inr b then 1 else 0) • u - (cre (e b)) ((cre (o i)) u) -/ simp
      --> a : Fin nv × Fin 2;  j : Fin 14 × Fin 2;  u : Vec
      --> ⊢ (ann (e a)) ((ann (o j)) u) = (if inr a = inl j then 1 else 0) • u - (ann (o j)) ((ann (e a)) u)
      · rw [ann_ann]; /-> ⊢ -(ann (o j)) ((ann (e a)) u) = (if inr a = inl j then 1 else 0) • u - (ann (o j)) ((ann (e a)) u) -/ simp
      --> a b : Fin nv × Fin 2;  u : Vec
      --> ⊢ (ann (e a)) ((cre (e b)) u) = (if inr a = inr b then 1 else 0) • u - (cre (e b)) ((ann (e a)) u)
      · simp [ann_cre, show e a = e b ↔ a = b by simp only [e, Prod.ext_iff]; /-> ⊢ 2 * (14 + ↑a.1) + ↑a.2 = 2 * (14 + ↑b.1) + ↑b.2 ↔ a.1 = b.1 ∧ a.2 = b.2 -/ omega]
    vac := by rintro (i | a); simp [cre_basis, ol]; /-> a : Fin nv × Fin 2  ⊢ (Sum.elim (fun i => cre (o i)) (fun a => ann (e a)) (inr a)) (basis (range 28)) = 0 -/ simp only [Sum.elim_inr, ann_basis, mem_range, el, if_false]
    one := by rw [dot_basis (range_mono (by omega))]; simp [basis] }
  obtain ⟨r0, r1, r2⟩ := crdms t C x rfl
  --> r0 : (C.B (C.Φ + C.K4 (tau4 (spn t)))) (C.Φ + C.K4 (tau4 (spn t))) = cN t
  --> r1 : ∀ (p q : Fin 14 ⊕ Fin nv), ∑ s, (C.B ((C.an (ws s p)) (C.Φ + C.K4 (tau4 (spn t))))) ((C.an (ws s q)) (C.Φ + C.K4 (tau4 (spn t)))) = blk1 (fun i j => 2 * dl i j * cN t - cH t j i) (cA t) p q
  --> r2 : ∀ (p q r s : Fin 14 ⊕ Fin nv), ∑ x, ∑ y, (C.B ((C.an (ws y r)) ((C.an (ws x p)) (C.Φ + C.K4 (tau4 (spn t)))))) ((C.an (ws y s)) ((C.an (ws x q)) (C.Φ + C.K4 (tau4 (spn t))))) = blk2 (cOO t) (cJ t) (cK t) (fun i j a b => -2 * tl t j i b a) (fun a c b d => 2 * cV t a b c d) p q r s
  have m0 : C.Φ ∈ sector (2 * (14 + nv)) (· % 2) 14 14 := basis_mem ⟨range_mono (by omega), by decide⟩
  refine ⟨C.Φ + C.K4 (tau4 (spn t)), add_mem m0 ?_, r0, fun c h g => ?_⟩
  --> ⊢ C.K4 (tau4 (spn t)) ∈ sector (2 * (14 + nv)) (fun x => x % 2) 14 14
  · have ac (i a u) : ann (o i) (cre (e a) u) = -cre (e a) (ann (o i) u) := by
      rw [ann_cre, if_neg (by have := ol i; have := el a; omega), zero_sub]
    have k (i j a b) (r : ℝ) : (dl i.2 a.2 * dl j.2 b.2 * r) • cre (e a) (cre (e b) (ann (o i) (ann (o j) C.Φ))) ∈ sector (2 * (14 + nv)) (· % 2) 14 14 := by
      unfold dl; split_ifs with p q
      --> p : i.2 = a.2;  q : j.2 = b.2  ⊢ (1 * 1 * r) • … ∈ …
      · have := excite_mem (q := o i) (excite_mem (q := o j) m0 (el b).2 (by simp only [o, e]; omega)) (el a).2 (by simp only [o, e]; /-> ⊢ (2 * (14 + ↑a.1) + ↑a.2) % 2 = (2 * ↑i.1 + ↑i.2) % 2 -/ omega)
        --> this : (cre (e a)) ((ann (o i)) ((cre (e b)) ((ann (o j)) C.Φ))) ∈ sector (2 * (14 + nv)) (fun x => x % 2) 14 14
        rw [ac, map_neg, neg_mem_iff] at this; /-> this : (cre (e a)) ((cre (e b)) ((ann (o i)) ((ann (o j)) C.Φ))) ∈ sector (2 * (14 + nv)) (fun x => x % 2) 14 14 -/ exact Submodule.smul_mem _ _ this
      --> p : i.2 = a.2;  q : ¬j.2 = b.2  ⊢ (1 * 0 * r) • … ∈ …
      all_goals simp
    have k' (i j a b) : spn t i j a b • cre (e a) (cre (e b) (ann (o i) (ann (o j) C.Φ))) ∈ sector (2 * (14 + nv)) (· % 2) 14 14 := by
      rw [spn, sub_smul]; refine sub_mem (k _ _ _ _ _) ?_; rw [cre_cre, smul_neg]; /-> ⊢ -((dl i.2 b.2 * dl j.2 a.2 * t i.1 j.1 b.1 a.1) • (cre (e b)) ((cre (e a)) ((ann (o i)) ((ann (o j)) C.Φ)))) ∈ … -/ exact neg_mem (k _ _ _ _ _)
    have k1 (i) : C.k (inl i) = ann (o i) := rfl
    have k2 (a) : C.k (inr a) = cre (e a) := rfl
    simp only [CAR.K4, CAR.K3, CAR.K2, CAR.K1, CAR.up, map_smul, map_sum]
    --> ⊢ 4⁻¹ • ∑ x, 3⁻¹ • ∑ x_1, 2⁻¹ • ∑ x_2, ∑ x_3, tau4 (spn t) x x_1 x_2 x_3 • (C.k x) ((C.k x_1) ((C.k x_2) ((C.k x_3) C.Φ))) ∈ …
    refine Submodule.smul_mem _ _ (sum_mem fun p _ => Submodule.smul_mem _ _ (sum_mem fun q _ => Submodule.smul_mem _ _ (sum_mem fun r _ => sum_mem fun s _ => ?_)))
    --> p : Fin 14 × Fin 2 ⊕ Fin nv × Fin 2;  x✝³ : p ∈ univ;  q : Fin 14 × Fin 2 ⊕ Fin nv × Fin 2
    --> x✝² : q ∈ univ;  r : Fin 14 × Fin 2 ⊕ Fin nv × Fin 2;  x✝¹ : r ∈ univ
    --> s : Fin 14 × Fin 2 ⊕ Fin nv × Fin 2;  x✝ : s ∈ univ
    --> ⊢ tau4 (spn t) p q r s • (C.k p) ((C.k q) ((C.k r) ((C.k s) C.Φ))) ∈ …
    rcases p with p | p <;> rcases q with q | q <;> rcases r with r | r <;> rcases s with s | s <;>
      simp only [tau4, zero_smul, zero_mem, k1, k2, ac, map_neg, neg_smul, smul_neg, neg_mem_iff, k']
  --> c : ℝ;  h : ℕ → ℕ → ℝ;  g : ℕ → ℕ → ℕ → ℕ → ℝ
  --> ⊢ element (2 * (14 + nv)) (fun x => x % 2) c (fun p q => h (p / 2) (q / 2)) … (C.Φ + C.K4 (tau4 (spn t))) (C.Φ + C.K4 (tau4 (spn t))) = …
  have an (s p) : C.an (ws s p) = ann (2 * sp p + s) := by cases p <;> rfl
  have b : C.B = dot (2 * (14 + nv)) := rfl
  generalize C.Φ + C.K4 (tau4 (spn t)) = Ψ at *
  --> Ψ : Vec;  r0 : (C.B Ψ) Ψ = cN t
  --> r1 : ∀ (p q : Fin 14 ⊕ Fin nv), ∑ s, (C.B ((C.an (ws s p)) Ψ)) ((C.an (ws s q)) Ψ) = …
  --> r2 : ∀ (p q r s : Fin 14 ⊕ Fin nv), ∑ x, ∑ y, (C.B ((C.an (ws y r)) ((C.an (ws x p)) Ψ))) ((C.an (ws y s)) ((C.an (ws x q)) Ψ)) = …
  --> ⊢ element (2 * (14 + nv)) (fun x => x % 2) c (fun p q => h (p / 2) (q / 2)) … Ψ Ψ = …
  have s (f : ℕ → ℝ) : ∑ p ∈ range (2 * (14 + nv)), f p = ∑ p : Fin 14 ⊕ Fin nv, (f (2 * sp p) + f (2 * sp p + 1)) := by
    have this (n : ℕ) : ∑ p ∈ range (2 * n), f p = ∑ p ∈ range n, (f (2 * p) + f (2 * p + 1)) := by
      induction n with
      --> ⊢ ∑ p ∈ range (2 * 0), f p = ∑ p ∈ range 0, (f (2 * p) + f (2 * p + 1))
      | zero => rfl
      --> ih : ∑ p ∈ range (2 * n), f p = ∑ p ∈ range n, (f (2 * p) + f (2 * p + 1))
      --> ⊢ ∑ p ∈ range (2 * (n + 1)), f p = ∑ p ∈ range (n + 1), (f (2 * p) + f (2 * p + 1))
      | succ n ih => rw [Nat.mul_succ, sum_range_succ, sum_range_succ, sum_range_succ, ih, add_assoc]
    rw [this, sum_range_add, Fintype.sum_sum_type, sum_range, sum_range]; /-> ⊢ ∑ i, (f (2 * ↑i) + f (2 * ↑i + 1)) + ∑ i, (f (2 * (14 + ↑i)) + f (2 * (14 + ↑i) + 1)) = ∑ a₁, (f (2 * sp (inl a₁)) + f (2 * sp (inl a₁) + 1)) + ∑ a₂, (f (2 * sp (inr a₂)) + f (2 * sp (inr a₂) + 1)) -/ rfl
  have dv (n : ℕ) : (2 * n + 1) / 2 = n := by omega
  simp only [← r1, ← r2]; simp only [element, ← r0, an, b, s, dv, ← sum_add_distrib]
  refine congrArg₂ _ (congrArg _ ?_) (congrArg (· / 2) ?_)
  · refine sum_congr rfl fun _ _ => sum_congr rfl fun _ _ => ?_; simp; ring
  · refine sum_congr rfl fun _ _ => sum_congr rfl fun _ _ => sum_congr rfl fun _ _ => sum_congr rfl fun _ _ => ?_; simp; /-> x✝⁷ : Fin 14 ⊕ Fin nv;  x✝⁶ : x✝⁷ ∈ univ;  x✝⁵ : Fin 14 ⊕ Fin nv;  x✝⁴ : x✝⁵ ∈ univ;  x✝³ : Fin 14 ⊕ Fin nv;  x✝² : x✝³ ∈ univ;  x✝¹ : Fin 14 ⊕ Fin nv;  x✝ : x✝¹ ∈ univ  ⊢ (long) -/ ring
end My
end
end

-- Module Upper
def Upper.Facts : Prop :=
  (∀ «p» : ℕ, «p» < (Numerics.«uN») → (((0 : ℝ) < (Numerics.«uA» (Numerics.«uS» «p»))) ∧ ((((Numerics.«uL» «p» (0 : ℕ)) + (Numerics.«uL» «p» (1 : ℕ))) + (Numerics.«uL» «p» (2 : ℕ))) ≤ (2 : ℕ)))) ∧
  (∀ «p» : ℕ, «p» < (Numerics.«uN») → (∀ «q» : ℕ, «q» < (Numerics.«uN») → … (the rest restates the numerics in Lean)
section
noncomputable section
namespace My
open QM Finset Numerics
set_option maxHeartbeats 100000

def ub (p : ℕ) : Space → ℝ := gto (uA (uS p)) (cen (uC (uS p))) fun k => uL p k
def mo : ℕ → Space → ℝ := combine uN ub uU
def gU (ρ σ : Space → ℝ) : ℝ := ∫ y, ∫ z, ρ y * σ z * gSum (cF 11) (‖y - z‖ ^ 2)
def vU' (x : Space) : ℝ := ∑ b ∈ range 5, nucZ b * gSum (cG 12) (‖x - cen b‖ ^ 2)
def BU : BF := KB (gN (cF 11)) ukC ukS
def DS (m : ℕ) : SS := HS (upA (dP m)) (upP (dP m)) (dD m) (dE m)
theorem gSum_bdd {f} (h : ∀ j < gN f, 0 ≤ gA f j) (r : ℝ) : |gSum f (r ^ 2)| ≤ ∑ j ∈ range (gN f), |gC f j| :=
  (abs_sum_le_sum_abs _ _).trans (sle fun j hj => by rw [abs_mul]; /-> ⊢ |gC f j| * |Real.exp (-gA f j * r ^ 2)| ≤ |gC f j| -/ exact mul_le_of_le_one_right (abs_nonneg _) (gs_le (h j hj) _))
theorem guard' {c : Prop} [Decidable c] (a : ℝ) : (if c then (if c then a else 0) else a) = a := by split_ifs <;> rfl
theorem natdot (n) (f g : ℕ → ℕ) : ((∑ k ∈ range n, f k * g k : ℕ) : ℝ) - (134217728 * ∑ k ∈ range n, ((f k : ℝ) - 67108864) + 134217728 * ∑ k ∈ range n, ((g k : ℝ) - 67108864)) =
    ∑ k ∈ range n, ((f k : ℝ) - 134217728) * (g k - 134217728) := by
  simp only [Nat.cast_sum, Nat.cast_mul, mul_sum, ← sum_add_distrib, ← sum_sub_distrib]; /-> ⊢ ∑ x ∈ range n, (↑(f x) * ↑(g x) - (134217728 * (↑(f x) - 67108864) + 134217728 * (↑(g x) - 67108864))) = … -/ exact sc fun _ _ => by ring
theorem natdot' (n) (f g : ℕ → ℕ) : ((∑ k ∈ range n, f k * g k : ℕ) : ℝ) - (33554432 * ∑ k ∈ range n, ((f k : ℝ) - 16777216) + 33554432 * ∑ k ∈ range n, ((g k : ℝ) - 16777216)) =
    ∑ k ∈ range n, ((f k : ℝ) - 33554432) * (g k - 33554432) := …  -- left out, as it's much like another proof
theorem uT_sym (i j a b) : uT i j a b = uT j i b a := by simp only [uT, uTn, add_comm]
def XX (T : ℕ → ℕ → ℝ) (p q : ℕ) : ℝ := ∑ a ∈ range uV, uU (14 + a) p * ∑ b ∈ range uV, uU (14 + b) q * T a b
theorem uX_eq (i j p q) : uX i j p q = XX (uT i j) p q := by
  simp only [uX, uX2, uX1, uX1T, guard', XX]; split_ifs
  --> h✝ : j ≤ i
  --> ⊢ ∑ x ∈ range uV, uU (14 + x) p * ∑ b ∈ range uV, uU (14 + b) q * uT i j x b = ∑ x ∈ range uV, uU (14 + x) p * ∑ b ∈ range uV, uU (14 + b) q * uT i j x b
  · rfl
  --> h✝¹ : ¬j ≤ i;  h✝ : i ≤ j
  --> ⊢ ∑ x ∈ range uV, uU (14 + x) q * ∑ b ∈ range uV, uU (14 + b) p * uT j i x b = ∑ x ∈ range uV, uU (14 + x) p * ∑ b ∈ range uV, uU (14 + b) q * uT i j x b
  · rw [swapm]; /-> ⊢ ∑ j_1 ∈ range uV, uU (14 + j_1) p * ∑ i_1 ∈ range uV, uU (14 + i_1) q * uT j i i_1 j_1 = … -/ simp only [uT_sym j i]
  --> h✝¹ : ¬j ≤ i;  h✝ : ¬i ≤ j
  --> ⊢ 0 = ∑ x ∈ range uV, uU (14 + x) p * ∑ b ∈ range uV, uU (14 + b) q * uT i j x b
  · omega
theorem uTwo_eq : uTwo = eTwo := by
  unfold uTwo
  extract_lets -underBinder iradT iR iRT iF iQ iQT iG iH1 iK2 iJ2 iK3 iJ3 iK4 iJ4 iJ iK iV
  --> iradT : ℕ → ℕ → ℕ → ℝ;  iR : ℕ → ℕ → ℕ → ℕ → ℕ → ℝ;  iRT iF : ℕ → ℕ → ℕ → ℝ;  iQ iQT iG : ℕ → ℕ → ℝ
  --> iH1 : ℕ → ℕ → ℕ → ℝ;  iK2 : ℕ → ℕ → ℕ → ℕ → ℝ;  iJ2 : ℕ → ℕ → ℕ → ℝ
  --> iK3 iJ3 iK4 iJ4 iJ iK : ℕ → ℕ → ℕ → ℕ → ℝ;  iV : ℕ → ℕ → ℝ
  --> ⊢ ∑ i ∈ range 14, ∑ k ∈ range 14, ∑ j ∈ range 14, ∑ l ∈ range 14, iJ i k j l * uOO i k j l + 2 * ∑ i ∈ range 14, ∑ j ∈ range 14, ∑ a ∈ range uV, ∑ b ∈ range uV, (iJ i j (14 + a) (14 + b) * uJ i j a b + iK i j (14 + a) (14 + b) * uK i j a b) + 2 * ∑ p ∈ range uN, ∑ r ∈ range uN, iV p r = eTwo
  have h : iradT = eradT := by unfold eradT; /-> ⊢ iradT = fun x y n => if y ≤ x ∧ n ≤ upL x + upL y then uRad x y n else 0 -/ rfl
  clear_value iradT; subst h
  have h : iR = eR := by unfold eR; rfl
  clear_value iR; subst h
  have h : iRT = eRT := by unfold eRT; /-> ⊢ iRT = fun x y i => if y ≤ x ∧ i < uCnt (upL x + upL y) then eR x y (uTuv i 0) (uTuv i 1) (uTuv i 2) else 0 -/ rfl
  clear_value iRT; subst h
  have h : iF = eF := by unfold eF; /-> ⊢ iF = fun x y i => if y ≤ x ∧ i < uCnt (upL x + upL y) then eRT x y i else eR x y (uTuv i 0) (uTuv i 1) (uTuv i 2) -/ rfl
  clear_value iF; subst h
  have h : iQ = eQ := by unfold eQ; rfl
  clear_value iQ; subst h
  have h : iQT = eQT := by unfold eQT; /-> ⊢ iQT = fun m n => if n ≤ m then eQ m n else 0 -/ rfl
  clear_value iQT; subst h
  have h : iG = eG := by unfold eG; /-> ⊢ iG = fun m n => if n ≤ m then eQT m n else eQT n m -/ rfl
  clear_value iG; subst h
  have h : iH1 = eH1 := by unfold eH1; /-> ⊢ iH1 = fun m i q => ∑ p ∈ range (uLen i), uU i p * eG m (dI q p) -/ rfl
  clear_value iH1; subst h
  have h : iK2 = eK2 := by unfold eK2; /-> ⊢ iK2 = fun s i j q => ∑ r ∈ range uN, uU j r * eH1 (dI s r) i q -/ rfl
  clear_value iK2; subst h
  have h : iJ2 = eJ2 := by unfold eJ2; /-> ⊢ iJ2 = fun i j m => ∑ q ∈ range uN, uU j q * eH1 m i q -/ rfl
  clear_value iJ2; subst h
  have h : iK3 = eK3 := by unfold eK3; /-> ⊢ iK3 = fun i j a s => if j ≤ i then ∑ q ∈ range uN, uU a q * eK2 s i j q else 0 -/ rfl
  clear_value iK3; subst h
  have h : iJ3 = eJ3 := by unfold eJ3; /-> ⊢ iJ3 = fun i j a s => if j ≤ i then ∑ q ∈ range uN, uU a q * eJ2 i j (dI s q) else 0 -/ rfl
  clear_value iJ3; subst h
  have h : iK4 = eK4 := by unfold eK4; /-> ⊢ iK4 = fun i j a b => if j ≤ i then ∑ s ∈ range uN, uU b s * eK3 i j a s else 0 -/ rfl
  clear_value iK4; subst h
  have h : iJ4 = eJ4 := by unfold eJ4; /-> ⊢ iJ4 = fun i j a b => if j ≤ i then ∑ s ∈ range uN, uU b s * eJ3 i j a s else 0 -/ rfl
  clear_value iJ4; subst h
  have h : iJ = eJ := by unfold eJ; /-> ⊢ iJ = fun i j a b => if j ≤ i then eJ4 i j a b else eJ4 j i a b -/ rfl
  clear_value iJ; subst h
  --> ⊢ ∑ i ∈ range 14, ∑ k ∈ range 14, ∑ j ∈ range 14, ∑ l ∈ range 14, eJ i k j l * uOO i k j l + 2 * ∑ i ∈ range 14, ∑ j ∈ range 14, ∑ a ∈ range uV, ∑ b ∈ range uV, (eJ i j (14 + a) (14 + b) * uJ i j a b + …) + … = eTwo
  have h : iK = eK := by unfold eK; /-> ⊢ iK = fun i j a b => if j ≤ i then eK4 i j a b else eK4 j i b a -/ rfl
  clear_value iK; subst h
  --> ⊢ … + 2 * ∑ i ∈ range 14, ∑ j ∈ range 14, ∑ a ∈ range uV, ∑ b ∈ range uV, (… + eK i j (14 + a) (14 + b) * uK i j a b) + … = eTwo
  have h : iV = eV := by unfold eV; /-> ⊢ iV = fun p r => ∑ q ∈ range uN, if p < q then 0 else (if p = q then 1 else 2) * (xaS (p * uN + q) * ∑ s ∈ range uN, vTerm (eG (dI p r) (dI q s)) (p * uN + q) (r * uN + s)) -/ rfl
  clear_value iV; subst h
  --> ⊢ … + 2 * ∑ p ∈ range uN, ∑ r ∈ range uN, eV p r = eTwo
  rw [eTwo]
theorem eR_eq (x y t u v) : eR x y t u v = RR (uRad x y) t u v (upP x 0 - upP y 0) (upP x 1 - upP y 1) (upP x 2 - upP y 2) :=
  (RS_eq (fun n => if y ≤ x ∧ n ≤ upL x + upL y then eradT x y n else uRad x y n) t u v (upP x 0 - upP y 0) (upP x 1 - upP y 1) (upP x 2 - upP y 2)).trans (RR_cg _ _ _ fun n _ => guard' (uRad x y n))
variable (P : Point.Facts) (H : Upper.Facts)
include H
theorem BU_eq (f g : SS) : BU f g = gU f g := by
  have a := H.2.2.2.2.1.2.2.2.2.2.2.2
  --> a : ∀ k < gN (cF 11), 0 < gA (cF 11) k
  have i (k) (hk : k ∈ range (gN (cF 11))) := (gb_int (gA (cF 11) k) f g).const_mul (gC (cF 11) k)
  --> i : ∀ k ∈ range (gN (cF 11)), Integrable (fun x => gC (cF 11) k * (f x.1 * g x.2 * Real.exp (-|gA (cF 11) k| * ‖x.1 - x.2‖ ^ 2))) (volume.prod volume)
  have e (y z) : f y * g z * gSum (cF 11) (‖y - z‖ ^ 2) = ∑ k ∈ range (gN (cF 11)), gC (cF 11) k * (f y * g z * Real.exp (-|gA (cF 11) k| * ‖y - z‖ ^ 2)) := by
    rw [gSum, mul_sum]; /-> ⊢ ∑ i ∈ range (gN (cF 11)), f y * g z * (gC (cF 11) i * Real.exp (-gA (cF 11) i * ‖y - z‖ ^ 2)) = … -/ exact sc fun k hk => by rw [abs_of_pos (a k hk)]; /-> k : ℕ;  hk : k < gN (cF 11)  ⊢ f y * g z * (gC (cF 11) k * Real.exp (-gA (cF 11) k * ‖y - z‖ ^ 2)) = gC (cF 11) k * (f y * g z * Real.exp (-gA (cF 11) k * ‖y - z‖ ^ 2)) -/ ring
  simp only [gU, e, BU, KB, LinearMap.sum_apply]
  --> ⊢ ∑ d ∈ range (gN (cF 11)), ((ukC d • HB (ukS d)) f) g = ∫ (y : Space) (z : Space), ∑ k ∈ range (gN (cF 11)), gC (cF 11) k * (f y * g z * Real.exp (-|gA (cF 11) k| * ‖y - z‖ ^ 2))
  rw [integral_integral (integrable_finsetSum _ i), integral_finsetSum _ i]; refine sc fun k hk => ?_
  --> k : ℕ;  hk : k < gN (cF 11)
  --> ⊢ ((ukC k • HB (ukS k)) f) g = ∫ (a : Space × Space), gC (cF 11) k * (f a.1 * g a.2 * Real.exp (-|gA (cF 11) k| * ‖a.1 - a.2‖ ^ 2)) ∂volume.prod volume
  have := a k hk
  --> this : 0 < gA (cF 11) k
  have s : 0 < ukS k := by unfold ukS; /-> ⊢ 0 < 1 / gA (cF 11) k -/ positivity
  rw [integral_const_mul, integral_prod _ (gb_int _ f g), HB, if_neg s.ne', smul_smul, ukC, mul_inv_cancel_right₀ (by positivity), ukS, one_div, inv_inv]; /-> ⊢ ((gC (cF 11) k • GB (gA (cF 11) k)) f) g = gC (cF 11) k * ∫ (x : Space) (y : Space), f (x, y).1 * g (x, y).2 * Real.exp (-|gA (cF 11) k| * ‖(x, y).1 - (x, y).2‖ ^ 2) -/ rfl
theorem upA_pos {m} (hm : m < uDens) : 0 < upA (dP m) := by
  have a := H.2.2.1 m hm 0 (by omega); have b := H.2.2.1 m hm 1 (by omega)
  --> a : dM m 0 < uN ∧ upS (dP m) 0 = uS (dM m 0);  b : dM m 1 < uN ∧ upS (dP m) 1 = uS (dM m 1)
  rw [upA, a.2, b.2]; /-> ⊢ 0 < uA (uS (dM m 0)) + uA (uS (dM m 1)) -/ exact add_pos (H.1 _ a.1).1 (H.1 _ b.1).1
theorem DS_apply {p q} (hp : p < uN) (hq : q < uN) (x) : DS (dI p q) x = ub p x * ub q x := by
  obtain ⟨hm, h⟩ := H.2.1 p hp q hq
  --> hm : dI p q < uDens
  --> h : dM (dI p q) 0 = p ∧ dM (dI p q) 1 = q ∨ dM (dI p q) 0 = q ∧ dM (dI p q) 1 = p
  generalize dI p q = m at *
  --> m : ℕ;  hm : m < uDens;  h : dM m 0 = p ∧ dM m 1 = q ∨ dM m 0 = q ∧ dM m 1 = p
  --> ⊢ (DS m) x = ub p x * ub q x
  have a := H.2.2.1 m hm 0 (by omega); have b := H.2.2.1 m hm 1 (by omega)
  --> a : dM m 0 < uN ∧ upS (dP m) 0 = uS (dM m 0);  b : dM m 1 < uN ∧ upS (dP m) 1 = uS (dM m 1)
  have o := upA_pos H hm
  --> o : 0 < upA (dP m)
  have : DS m x = ub (dM m 0) x * ub (dM m 1) x := by
    simp only [DS, HS, ss_sum, ss_smul, HG_apply o]
    --> ⊢ ∑ x_1 ∈ range (dD m 0 + 1), dE m 0 x_1 * ∑ x_2 ∈ range (dD m 1 + 1), dE m 1 x_2 * ∑ x_3 ∈ range (dD m 2 + 1), dE m 2 x_3 * hermiteGauss (upA (dP m)) (tv x_1 x_2 x_3) (vec (upP (dP m)) - x) = ub (dM m 0) x * ub (dM m 1) x
    rw [upA, a.2, b.2] at o
    --> o : 0 < uA (uS (dM m 0)) + uA (uS (dM m 1))
    rw [ub, ub, gto_mul o, upA, a.2, b.2, show vec (upP (dP m)) = productCentre (uA (uS (dM m 0))) (cen (uC (uS (dM m 0)))) (uA (uS (dM m 1))) (cen (uC (uS (dM m 1)))) by
      ext k; /-> k : Fin 3  ⊢ (vec (upP (dP m))).ofLp k = (productCentre (uA (uS (dM m 0))) (cen (uC (uS (dM m 0)))) (uA (uS (dM m 1))) (cen (uC (uS (dM m 1))))).ofLp k -/ fin_cases k <;> simp [vec, upP, upA, a.2, b.2, productCentre, cen]]
    rfl
  rcases h with ⟨a, b⟩ | ⟨a, b⟩ <;> rw [this, a, b]; /-> a : dM m 0 = q;  b : dM m 1 = p  ⊢ ub q x * ub p x = ub p x * ub q x -/ exact mul_comm _ _
theorem eQ_eq {m n} (hm : m < uDens) (hn : n < uDens) : eQ m n = BU (DS m) (DS n) := by
  have r : Rad BU uRadP := (Rad.sum _ fun k hk => rad_HB (one_div_pos.2 (H.2.2.2.2.1.2.2.2.2.2.2.2 k hk)).le).cg fun p q R n => by
    --> hn : n✝ < uDens;  p q R : ℝ
    --> ⊢ ∑ k ∈ range (gN (cF 11)), ukC k * (pi32 * 2 ^ n * hterm (1 / gA (cF 11) k) (p + q) (p * q) R n) = uRadP p q R n
    simp only [uRadP, mul_sum]; /-> ⊢ … = ∑ i ∈ range (gN (cF 11)), pi32 * 2 ^ n * (ukC i * hterm (ukS i) (p + q) (p * q) R n) -/ exact sc fun _ _ => mul_left_comm ..
  have d {m} (hm : m < uDens) : dD m 0 + dD m 1 + dD m 2 ≤ 4 := by
    have a := (H.1 _ (H.2.2.1 m hm 0 (by omega)).1).2; have b := (H.1 _ (H.2.2.1 m hm 1 (by omega)).1).2
    --> a : uL (dM m 0) 0 + uL (dM m 0) 1 + uL (dM m 0) 2 ≤ 2
    --> b : uL (dM m 1) 0 + uL (dM m 1) 1 + uL (dM m 1) 2 ≤ 2
    unfold dD; /-> ⊢ uL (dM m 0) 0 + uL (dM m 1) 0 + (uL (dM m 0) 1 + uL (dM m 1) 1) + (uL (dM m 0) 2 + uL (dM m 1) 2) ≤ 4 -/ omega
  have := d hm; have := d hn
  --> this✝ : dD m 0 + dD m 1 + dD m 2 ≤ 4;  this : dD n 0 + dD n 1 + dD n 2 ≤ 4
  rw [DS, DS, r.hs (upA_pos H hm) (upA_pos H hn)]
  --> ⊢ eQ m n = ES (dD m) (dE m) fun t u v => ES (dD n) (fun d t => (-1) ^ t * dE n d t) fun a b c => RR (uRadP (upA (dP m)) (upA (dP n)) (d2 (upP (dP m)) (upP (dP n)))) (t + a) (u + b) (v + c) (upP (dP m) 0 - upP (dP n) 0) (upP (dP m) 1 - upP (dP n) 1) (upP (dP m) 2 - upP (dP n) 2)
  refine (EE_eq (dD m) (dE m) (dD n) (dF n) fun t u v => eF (dP m) (dP n) (uIdx t u v)).trans ?_
  --> ⊢ (ES (dD m) (dE m) fun t u v => ES (dD n) (dF n) fun a b c => eF (dP m) (dP n) (uIdx (t + a) (u + b) (v + c))) = …
  simp only [eF, eRT, guard']
  --> ⊢ (ES (dD m) (dE m) fun t u v => ES (dD n) (dF n) fun a b c => eR (dP m) (dP n) (uTuv (uIdx (t + a) (u + b) (v + c)) 0) (uTuv (uIdx (t + a) (u + b) (v + c)) 1) (uTuv (uIdx (t + a) (u + b) (v + c)) 2)) = …
  refine sc fun t _ => congrArg _ <| sc fun u _ => congrArg _ <| sc fun v _ => congrArg _ <| sc fun a _ => congrArg _ <| sc fun b _ => congrArg _ <| sc fun c _ => congrArg _ ?_
  --> t : ℕ;  x✝⁵ : t < dD m 0 + 1;  u : ℕ;  x✝⁴ : u < dD m 1 + 1;  v : ℕ;  x✝³ : v < dD m 2 + 1;  a : ℕ
  --> x✝² : a < dD n 0 + 1;  b : ℕ;  x✝¹ : b < dD n 1 + 1;  c : ℕ;  x✝ : c < dD n 2 + 1
  --> ⊢ (fun a b c => …) a b c = (fun a b c => …) a b c
  obtain ⟨x, y, z⟩ := H.2.2.2.1 (t + a) (by omega) (u + b) (by omega) (v + c) (by omega)
  --> x : uTuv (uIdx (t + a) (u + b) (v + c)) 0 = t + a;  y : uTuv (uIdx (t + a) (u + b) (v + c)) 1 = u + b
  --> z : uTuv (uIdx (t + a) (u + b) (v + c)) 2 = v + c
  beta_reduce; rw [x, y, z]; rw [eR_eq]; /-> ⊢ RR (uRad (dP m) (dP n)) (t + a) (u + b) (v + c) (upP (dP m) 0 - upP (dP n) 0) (upP (dP m) 1 - upP (dP n) 1) (upP (dP m) 2 - upP (dP n) 2) = … -/ rfl
theorem eG_eq {p q r s} (hp : p < uN) (hq : q < uN) (hr : r < uN) (hs : s < uN) : BU (DS (dI p q)) (DS (dI r s)) = eG (dI p q) (dI r s) := by
  have a := (H.2.1 p hp q hq).1; have b := (H.2.1 r hr s hs).1
  --> a : dI p q < uDens;  b : dI r s < uDens
  unfold eG eQT; split_ifs
  --> h✝ : dI r s ≤ dI p q  ⊢ (BU (DS (dI p q))) (DS (dI r s)) = eQ (dI p q) (dI r s)
  · rw [eQ_eq H a b]
  --> h✝¹ : ¬dI r s ≤ dI p q;  h✝ : dI p q ≤ dI r s
  --> ⊢ (BU (DS (dI p q))) (DS (dI r s)) = eQ (dI r s) (dI p q)
  · rw [eQ_eq H b a]; /-> ⊢ (BU (DS (dI p q))) (DS (dI r s)) = (BU (DS (dI r s))) (DS (dI p q)) -/ exact KB_comm ..
  --> h✝¹ : ¬dI r s ≤ dI p q;  h✝ : ¬dI p q ≤ dI r s  ⊢ (BU (DS (dI p q))) (DS (dI r s)) = 0
  · omega
def MM (i j : ℕ) : SS := ∑ p ∈ range uN, uU i p • ∑ q ∈ range uN, uU j q • DS (dI p q)
theorem MM_eq (i j) : ⇑(MM i j) = mo i * mo j := by
  ext x; simp only [MM, ss_sum, ss_smul, Pi.mul_apply, mo, combine, sum_mul_sum]; simp only [mul_sum]
  --> x : Space
  --> ⊢ ∑ x_1 ∈ range uN, ∑ i_1 ∈ range uN, uU i x_1 * (uU j i_1 * (DS (dI x_1 i_1)) x) = ∑ i_1 ∈ range uN, ∑ j_1 ∈ range uN, uU i i_1 * ub i_1 x * (uU j j_1 * ub j_1 x)
  exact sc fun p hp => sc fun q hq => by rw [DS_apply H hp hq]; /-> p : ℕ;  hp : p < uN;  q : ℕ;  hq : q < uN  ⊢ uU i p * (uU j q * (ub p x * ub q x)) = uU i p * ub p x * (uU j q * ub q x) -/ ring
theorem MM_comm (i j) : MM i j = MM j i := DFunLike.coe_injective (by simp only [MM_eq H, mul_comm])
theorem eH1_eq (m i q) : eH1 m i q = ∑ p ∈ range uN, uU i p * eG m (dI q p) := by
  unfold eH1 uLen; split_ifs with h
  swap; /-> h : ¬i < 14  ⊢ ∑ x ∈ range uN, uU i x * eG m (dI q x) = ∑ x ∈ range uN, uU i x * eG m (dI q x) -/ rfl
  --> h : i < 14  ⊢ ∑ x ∈ range (uLn i), uU i x * eG m (dI q x) = ∑ x ∈ range uN, uU i x * eG m (dI q x)
  obtain ⟨a, b⟩ := H.2.2.2.2.2.2.2.2.2.1 i h
  --> a : uLn i ≤ uN;  b : ∀ p < uN, p < uLn i ∨ uU i p = 0
  exact sum_subset (range_mono a) fun p x y => by rw [mem_range] at x y; /-> p : ℕ;  x : p < uN;  y : ¬p < uLn i  ⊢ uU i p * eG m (dI q p) = 0 -/ rw [(b p x).resolve_left y, zero_mul]
theorem eJ_eq (i j a b) : BU (MM i j) (MM a b) = eJ i j a b := by
  have k {i j} (h : j ≤ i) : BU (MM i j) (MM a b) = eJ4 i j a b := by
    rw [MM_comm H i, MM_comm H a]; simp only [eJ4, eJ3, eJ2, eH1_eq H, h, if_true]
    --> ⊢ (BU (MM j i)) (MM b a) = ∑ x ∈ range uN, uU b x * ∑ x_1 ∈ range uN, uU a x_1 * ∑ x_2 ∈ range uN, uU j x_2 * ∑ p ∈ range uN, uU i p * eG (dI x x_1) (dI x_2 p)
    exact (KB_comm ..).trans <| blc fun _ p => blc fun _ q => brc fun _ r => brc fun _ s => eG_eq H p q r s
  unfold eJ; split_ifs with h; /-> h : j ≤ i  ⊢ (BU (MM i j)) (MM a b) = eJ4 i j a b -/ exacts [k h, by rw [MM_comm H i, k (by omega)]]
theorem eK_eq (i j a b) : BU (MM i a) (MM j b) = eK i j a b := by
  have k {i j} (a b) (h : j ≤ i) : BU (MM j b) (MM i a) = eK4 i j a b := by
    rw [MM_comm H i, MM_comm H j]; simp only [eK4, eK3, eK2, eH1_eq H, h, if_true]
    --> ⊢ (BU (MM b j)) (MM a i) = ∑ x ∈ range uN, uU b x * ∑ x_1 ∈ range uN, uU a x_1 * ∑ x_2 ∈ range uN, uU j x_2 * ∑ p ∈ range uN, uU i p * eG (dI x x_2) (dI x_1 p)
    refine blc fun _ p => ?_; rw [swapm]; /-> p : x✝ < uN  ⊢ (BU (∑ q ∈ range uN, uU j q • DS (dI x✝ q))) (MM a i) = ∑ j_1 ∈ range uN, uU j j_1 * ∑ i_1 ∈ range uN, uU a i_1 * ∑ p ∈ range uN, uU i p * eG (dI x✝ j_1) (dI i_1 p) -/ exact blc fun _ q => brc fun _ r => brc fun _ s => eG_eq H p q r s
  unfold eK; split_ifs with h; /-> h : j ≤ i  ⊢ (BU (MM i a)) (MM j b) = eK4 i j a b -/ exacts [(KB_comm ..).trans (k a b h), k b a (by omega)]
theorem vTerm_le (g : ℝ) {x y} (hx : x < uN * uN) (hy : y < uN * uN) : g * ∑ k ∈ range 196, xaX x k * xbX y k ≤ xaS x * vTerm g x y := by
  rw [vTerm, xaM, xbM, natdot, show vErr = ∑ _k ∈ range 196, (268435457 : ℝ) by norm_num [vErr]]
  --> ⊢ … ≤ xaS x * (xbS y * (g * ∑ k ∈ range 196, (↑(xaN x k) - 134217728) * (↑(xbN y k) - 134217728) + |g| * ∑ _k ∈ range 196, 268435457))
  simp only [mul_sum, ← sum_add_distrib]; refine sle fun k hk => ?_
  --> k : ℕ;  hk : k < 196
  --> ⊢ g * (xaX x k * xbX y k) ≤ xaS x * (xbS y * (g * ((↑(xaN x k) - 134217728) * (↑(xbN y k) - 134217728)) + |g| * 268435457))
  obtain ⟨a, a'⟩ := H.2.2.2.2.2.2.2.1 x hx k hk
  --> a : |xaX x k - xaS x * (↑(xaN x k) - 134217728)| ≤ xaS x;  a' : xaN x k ≤ 268435456
  obtain ⟨b, b'⟩ := H.2.2.2.2.2.2.2.2.1 y hy k hk
  --> b : |xbX y k - xbS y * (↑(xbN y k) - 134217728)| ≤ xbS y;  b' : xbN y k ≤ 268435456
  have bd {n : ℕ} (h : n ≤ 268435456) : |(n : ℝ) - 134217728| ≤ 134217728 := by
    have : (n : ℝ) ≤ 268435456 := mod_cast h
    exact abs_le.2 ⟨by linarith [n.cast_nonneg (α := ℝ)], by linarith⟩
  replace a' := bd a'; replace b' := bd b'
  --> a' : |↑(xaN x k) - 134217728| ≤ 134217728;  b' : |↑(xbN y k) - 134217728| ≤ 134217728
  generalize (xaN x k : ℝ) - 134217728 = m at *; generalize (xbN y k : ℝ) - 134217728 = n at *
  --> m : ℝ;  a : |xaX x k - xaS x * m| ≤ xaS x;  a' : |m| ≤ 134217728;  n : ℝ
  --> b : |xbX y k - xbS y * n| ≤ xbS y;  b' : |n| ≤ 134217728
  --> ⊢ g * (xaX x k * xbX y k) ≤ xaS x * (xbS y * (g * (m * n) + |g| * 268435457))
  generalize xaX x k = X at *; generalize xbX y k = Y at *; generalize xaS x = s at *; generalize xbS y = t at *
  --> X Y s : ℝ;  a : |X - s * m| ≤ s;  t : ℝ;  b : |Y - t * n| ≤ t
  --> ⊢ g * (X * Y) ≤ s * (t * (g * (m * n) + |g| * 268435457))
  have s0 := (abs_nonneg _).trans a; have t0 := (abs_nonneg _).trans b
  --> s0 : 0 ≤ s;  t0 : 0 ≤ t
  have : |(X - s * m) * (Y - t * n) + s * m * (Y - t * n) + t * n * (X - s * m)| ≤ s * t + s * 134217728 * t + t * 134217728 * s := by
    refine (abs_add_three _ _ _).trans ?_; simp only [abs_mul, abs_of_nonneg s0, abs_of_nonneg t0]; /-> ⊢ |X - s * m| * |Y - t * n| + s * |m| * |Y - t * n| + t * |n| * |X - s * m| ≤ … -/ gcongr
  have := ((le_abs_self _).trans_eq (abs_mul g _)).trans (mul_le_mul_of_nonneg_left this (abs_nonneg g))
  --> this : g * (… + t * n * (X - s * m)) ≤ |g| * (s * t + s * 134217728 * t + t * 134217728 * s)
  linarith
theorem vvvv : ∑ a ∈ range uV, ∑ c ∈ range uV, ∑ b ∈ range uV, ∑ d ∈ range uV, BU (MM (14 + a) (14 + c)) (MM (14 + b) (14 + d)) *
    ∑ i ∈ range 14, ∑ j ∈ range 14, uTl i j a b * uT i j c d ≤ ∑ p ∈ range uN, ∑ r ∈ range uN, eV p r := by
  have e (a c b d) : BU (MM a c) (MM b d) = ∑ p ∈ range uN, uU a p * ∑ r ∈ range uN, uU c r * ∑ q ∈ range uN, uU b q * ∑ s ∈ range uN, uU d s * eG (dI p r) (dI q s) :=
    blc fun _ p => blc fun _ q => brc fun _ r => brc fun _ s => eG_eq H p q r s
  have sw (f : ℕ → ℕ → ℝ) : ∑ a ∈ range uV, ∑ p ∈ range uN, f a p = ∑ p ∈ range uN, ∑ a ∈ range uV, f a p := sum_comm
  have sw' (f : ℕ → ℕ → ℝ) : ∑ a ∈ range uV, ∑ p ∈ range 196, f a p = ∑ p ∈ range 196, ∑ a ∈ range uV, f a p := sum_comm
  have dm (p) {q} (h : q < uN) : (p * uN + q) / uN = p ∧ (p * uN + q) % uN = q := (Nat.div_mod_unique (by omega)).2 ⟨by ring, h⟩
  let F (p r q s) := eG (dI p r) (dI q s) * ∑ k ∈ range 196, xaX (p * uN + q) k * xbX (r * uN + s) k
  have tr := quad_tri (n := uN) (A := fun p q => ∑ r ∈ range uN, ∑ s ∈ range uN, F p r q s) (fun _ => 1) fun p hp q hq => sum_comm.trans <| sc fun s hs => sc fun r hr => by
    --> p : ℕ;  hp : p < uN;  q : ℕ;  hq : q < uN;  s : ℕ;  hs : s < uN;  r : ℕ;  hr : r < uN
    --> ⊢ F p r q s = F q s p r
    have sy : eG (dI p r) (dI q s) = eG (dI q s) (dI p r) := by rw [← eG_eq H hp hr hq hs, ← eG_eq H hq hs hp hr]; /-> ⊢ (BU (DS (dI p r))) (DS (dI q s)) = (BU (DS (dI q s))) (DS (dI p r)) -/ exact KB_comm ..
    simp only [F, sy]; refine congrArg _ ?_
    --> ⊢ ∑ k ∈ range 196, xaX (p * uN + q) k * xbX (r * uN + s) k = ∑ k ∈ range 196, xaX (q * uN + p) k * xbX (s * uN + r) k
    simp only [xaX, xbX, dm _ hq, dm _ hs, dm _ hp, dm _ hr]
    --> ⊢ ∑ x ∈ range 196, (2 * uX (x / 14) (x % 14) p q - uX (x / 14) (x % 14) q p) * uX (x / 14) (x % 14) r s = ∑ x ∈ range 196, (2 * uX (x / 14) (x % 14) q p - uX (x / 14) (x % 14) p q) * uX (x / 14) (x % 14) s r
    refine (sum_range_div_mod 14 14 fun i j => (2 * uX i j p q - uX i j q p) * uX i j r s).trans (sum_comm.trans (.trans ?_
      (sum_range_div_mod 14 14 fun i j => (2 * uX i j q p - uX i j p q) * uX i j s r).symm))
    --> ⊢ ∑ y ∈ range 14, ∑ x ∈ range 14, (2 * uX x y p q - uX x y q p) * uX x y r s = ∑ i ∈ range 14, ∑ j ∈ range 14, (2 * uX i j q p - uX i j p q) * uX i j s r
    refine sc fun i _ => sc fun j _ => ?_
    --> i : ℕ;  x✝¹ : i < 14;  j : ℕ;  x✝ : j < 14
    --> ⊢ (2 * uX j i p q - uX j i q p) * uX j i r s = (2 * uX i j q p - uX i j p q) * uX i j s r
    have (p q : ℕ) : uX j i p q = uX i j q p := by rw [uX_eq, uX_eq, XX, swapm]; /-> ⊢ ∑ j_1 ∈ range uV, uU (14 + j_1) q * ∑ i_1 ∈ range uV, uU (14 + i_1) p * uT j i i_1 j_1 = XX (uT i j) q p -/ simp only [XX, uT_sym j i]
    simp only [this]
  --> tr : (quad uN (fun i j => if i < j then 0 else (if i = j then 1 else 2) * ∑ r ∈ range uN, ∑ s ∈ range uN, F i r j s) fun x => 1) = quad uN (fun p q => ∑ r ∈ range uN, ∑ s ∈ range uN, F p r q s) fun x => 1
  refine le_of_eq_of_le (b := ∑ p ∈ range uN, ∑ r ∈ range uN, ∑ q ∈ range uN, ∑ s ∈ range uN, F p r q s) ?_ ?_
  swap
  --> ⊢ ∑ p ∈ range uN, ∑ r ∈ range uN, ∑ q ∈ range uN, ∑ s ∈ range uN, F p r q s ≤ …
  · simp only [quad, one_mul, mul_one] at tr
    --> tr : (∑ x ∈ range uN, ∑ x_1 ∈ range uN, if x < x_1 then 0 else (if x = x_1 then 1 else 2) * ∑ r ∈ range uN, ∑ s ∈ range uN, F x r x_1 s) = ∑ x ∈ range uN, ∑ x_1 ∈ range uN, ∑ r ∈ range uN, ∑ s ∈ range uN, F x r x_1 s
    refine ((sc fun _ _ => sum_comm).trans tr.symm).trans_le (sle fun p hp => le_of_le_of_eq (sle fun q hq => ?_) sum_comm)
    --> p : ℕ;  hp : p < uN;  q : ℕ;  hq : q < uN
    --> ⊢ (if p < q then 0 else (if p = q then 1 else 2) * ∑ r ∈ range uN, ∑ s ∈ range uN, F p r q s) ≤ ∑ y ∈ range uN, if p < q then 0 else (if p = q then 1 else 2) * (xaS (p * uN + q) * ∑ s ∈ range uN, vTerm (eG (dI p y) (dI q s)) (p * uN + q) (y * uN + s))
    by_cases c : p < q
    --> c : p < q
    · simp only [c, if_true, sum_const_zero, le_refl]
    --> c : ¬p < q
    simp only [c, if_false]; rw [← mul_sum]; refine mul_le_mul_of_nonneg_left (sle fun r hr => ?_) (by positivity)
    --> r : ℕ;  hr : r < uN
    --> ⊢ ∑ s ∈ range uN, F p r q s ≤ xaS (p * uN + q) * ∑ s ∈ range uN, vTerm (eG (dI p r) (dI q s)) (p * uN + q) (r * uN + s)
    rw [mul_sum]; /-> ⊢ ∑ s ∈ range uN, F p r q s ≤ ∑ i ∈ range uN, xaS (p * uN + q) * vTerm (eG (dI p r) (dI q i)) (p * uN + q) (r * uN + i) -/ exact sle fun s hs => vTerm_le H _ (by nlinarith only [hp, hq]) (by nlinarith only [hr, hs])
  --> ⊢ … = ∑ p ∈ range uN, ∑ r ∈ range uN, ∑ q ∈ range uN, ∑ s ∈ range uN, F p r q s
  clear tr
  simp only [e, sum_mul (range uN), mul_sum (range uN), sw, F]
  refine sc fun p hp => sc fun r hr => sc fun q hq => sc fun s hs => ?_
  --> p : ℕ;  hp : p < uN;  r : ℕ;  hr : r < uN;  q : ℕ;  hq : q < uN;  s : ℕ;  hs : s < uN
  --> ⊢ ∑ a ∈ range uV, ∑ a_1 ∈ range uV, ∑ a_2 ∈ range uV, ∑ a_3 ∈ range uV, uU (14 + a) p * (uU (14 + a_1) r * (uU (14 + a_2) q * (uU (14 + a_3) s * eG (dI p r) (dI q s)))) * ∑ i ∈ range 14, ∑ j ∈ range 14, uTl i j a a_2 * uT i j a_1 a_3 = eG (dI p r) (dI q s) * ∑ k ∈ range 196, xaX (p * uN + q) k * xbX (r * uN + s) k
  have l (i j) : 2 * XX (uT i j) p q - XX (uT i j) q p = XX (uTl i j) p q := by
    rw [XX, XX, swapm _ _ (fun a => uU (14 + a) q)]; simp only [XX, uTl, mul_sum, ← sum_sub_distrib]; /-> ⊢ ∑ x ∈ range uV, ∑ x_1 ∈ range uV, (2 * (uU (14 + x) p * (uU (14 + x_1) q * uT i j x x_1)) - uU (14 + x) p * (uU (14 + x_1) q * uT i j x_1 x)) = ∑ a ∈ range uV, ∑ i_1 ∈ range uV, uU (14 + a) p * (uU (14 + i_1) q * (2 * uT i j a i_1 - uT i j i_1 a)) -/ exact sc fun _ _ => sc fun _ _ => by ring
  simp only [xaX, xbX, dm p hq, dm r hs, uX_eq, l, ← sum_range_div_mod 14 14, Nat.reduceMul, mul_sum (range 196), sw']
  --> ⊢ ∑ p_1 ∈ range 196, ∑ a ∈ range uV, ∑ a_1 ∈ range uV, ∑ a_2 ∈ range uV, ∑ a_3 ∈ range uV, … * (uTl (p_1 / 14) (p_1 % 14) a a_2 * uT (p_1 / 14) (p_1 % 14) a_1 a_3) = ∑ i ∈ range 196, eG (dI p r) (dI q s) * (XX (uTl (i / 14) (i % 14)) p q * XX (uT (i / 14) (i % 14)) r s)
  refine sc fun k _ => ?_
  --> k : ℕ;  x✝ : k < 196
  --> ⊢ ∑ a ∈ range uV, ∑ a_1 ∈ range uV, ∑ a_2 ∈ range uV, ∑ a_3 ∈ range uV, … * (uTl (k / 14) (k % 14) a a_2 * uT (k / 14) (k % 14) a_1 a_3) = eG (dI p r) (dI q s) * (XX (uTl (k / 14) (k % 14)) p q * XX (uT (k / 14) (k % 14)) r s)
  rw [XX, XX, sum_mul_sum, mul_sum]; refine sc fun a _ => ?_; rw [mul_sum]; refine sc fun c _ => ?_
  --> a : ℕ;  x✝¹ : a < uV;  c : ℕ;  x✝ : c < uV
  --> ⊢ ∑ a_1 ∈ range uV, ∑ a_2 ∈ range uV, uU (14 + a) p * (uU (14 + c) r * (uU (14 + a_1) q * (uU (14 + a_2) s * eG (dI p r) (dI q s)))) * (uTl (k / 14) (k % 14) a a_1 * uT (k / 14) (k % 14) c a_2) = eG (dI p r) (dI q s) * ((uU (14 + a) p * ∑ b ∈ range uV, uU (14 + b) q * uTl (k / 14) (k % 14) a b) * (uU (14 + c) r * ∑ b ∈ range uV, uU (14 + b) s * uT (k / 14) (k % 14) c b))
  rw [mul_mul_mul_comm, sum_mul_sum]; simp only [mul_sum]; /-> ⊢ … = ∑ x ∈ range uV, ∑ i ∈ range uV, eG (dI p r) (dI q s) * (uU (14 + a) p * uU (14 + c) r * (uU (14 + x) q * uTl (k / 14) (k % 14) a x * (uU (14 + i) s * uT (k / 14) (k % 14) c i))) -/ exact sc fun _ _ => sc fun _ _ => by ring
theorem uDot_eq (k l : Fin 14) (a : Fin uV) (i j b) : uDot k l a i j b = ∑ c ∈ range uV, uTl k l a c * uT i j b c := by
  rw [uDot, uSm, uSn, natdot', mul_sum]; refine sc fun c hc => ?_
  --> c : ℕ;  hc : c < uV
  --> ⊢ uStep2 * ((↑(uTm (↑k) (↑l) (↑a) c) - 33554432) * (↑(uTn i j b c) - 33554432)) = uTl (↑k) (↑l) (↑a) c * uT i j b c
  rw [uTm, Nat.cast_sub (H.2.2.2.2.2.2.1 k k.2 l l.2 c hc a a.2)]; simp only [uTl, uT, uStep2]; push_cast; /-> ⊢ uStep ^ 2 * ((2 * ↑(uTn (↑k) (↑l) (↑a) c) - ↑(uTn (↑k) (↑l) c ↑a) - 33554432) * (↑(uTn i j b c) - 33554432)) = (2 * (uStep * (↑(uTn (↑k) (↑l) (↑a) c) - 33554432)) - uStep * (↑(uTn (↑k) (↑l) c ↑a) - 33554432)) * (uStep * (↑(uTn i j b c) - 33554432)) -/ ring
def tt (i j : Fin 14) (a b : Fin uV) : ℝ := uT i j a b
theorem cST (i j a b) : cS tt i j a b = zaD (a * 14 + i) (b * 14 + j) ∧ cT tt i j a b = zbD (a * 14 + i) (b * 14 + j) := by
  have dm (a : ℕ) (i : Fin 14) : (a * 14 + i) / 14 = a ∧ (a * 14 + i) % 14 = i := by omega
  have s (f : ℕ → ℕ → ℝ) : ∑ k : Fin 14, ∑ c : Fin uV, f c k = ∑ x ∈ range (uV * 14), f (x / 14) (x % 14) := by
    rw [sum_range_div_mod, sum_comm]; /-> ⊢ ∑ y, ∑ x, f ↑y ↑x = ∑ i ∈ range uV, ∑ j ∈ range 14, f i j -/ simp only [sum_range]
  rw [zaD, zbD, zaM, zaM, zbM, zbM, natdot', natdot', mul_sum, mul_sum]; constructor
  --> ⊢ cS tt i j a b = ∑ i_1 ∈ range (uV * 14), uStep ^ 2 * ((↑(zaN (↑a * 14 + ↑i) i_1) - 33554432) * (↑(zaN (↑b * 14 + ↑j) i_1) - 33554432))
  · refine (s fun c k => uTl i k a c * uTl j k b c).trans (sc fun x hx => ?_)
    --> x : ℕ;  hx : x < uV * 14
    --> ⊢ uTl (↑i) (x % 14) (↑a) (x / 14) * uTl (↑j) (x % 14) (↑b) (x / 14) = uStep ^ 2 * ((↑(zaN (↑a * 14 + ↑i) x) - 33554432) * (↑(zaN (↑b * 14 + ↑j) x) - 33554432))
    have l (i : Fin 14) (a : Fin uV) := Nat.cast_sub (R := ℝ) (H.2.2.2.2.2.2.1 i i.2 (x % 14) (by omega) (x / 14) (by omega) a a.2)
    --> l : ∀ (i : Fin 14) (a : Fin uV), ↑(2 * uTn (↑i) (x % 14) (↑a) (x / 14) - uTn (↑i) (x % 14) (x / 14) ↑a) = ↑(2 * uTn (↑i) (x % 14) (↑a) (x / 14)) - ↑(uTn (↑i) (x % 14) (x / 14) ↑a)
    simp only [zaN, dm, uTl, uT]; rw [l i a, l j b]; push_cast; ring
  --> ⊢ cT tt i j a b = ∑ i_1 ∈ range (uV * 14), uStep ^ 2 * ((↑(zbN (↑a * 14 + ↑i) i_1) - 33554432) * (↑(zbN (↑b * 14 + ↑j) i_1) - 33554432))
  · refine (s fun c k => uT i k c a * uT j k c b).trans (sc fun x hx => ?_)
    --> x : ℕ;  hx : x < uV * 14
    --> ⊢ uT (↑i) (x % 14) (x / 14) ↑a * uT (↑j) (x % 14) (x / 14) ↑b = uStep ^ 2 * ((↑(zbN (↑a * 14 + ↑i) x) - 33554432) * (↑(zbN (↑b * 14 + ↑j) x) - 33554432))
    simp only [zbN, dm, uT]; /-> ⊢ uStep * (↑(uTn (↑i) (x % 14) (x / 14) ↑a) - 33554432) * (uStep * (↑(uTn (↑j) (x % 14) (x / 14) ↑b) - 33554432)) = uStep ^ 2 * ((↑(uTn (↑i) (x % 14) (x / 14) ↑a) - 33554432) * (↑(uTn (↑j) (x % 14) (x / 14) ↑b) - 33554432)) -/ ring
def SU : Particles 28 := ⟨fun _ => 1, fun x => uConst / uEps + ∑ i, -vU' (x i) / uEps + ∑ i, ∑ j ∈ Iio i, gSum (cF 11) (‖x i - x j‖ ^ 2) / uEps, Pauli 14⟩
include P
theorem uEps_pos : 0 < uEps := by have := (P.2.2.1 11 (by omega)).2.2.1; unfold uEps; /-> this : 0 ≤ cP 11 1  ⊢ 0 < 1 + 224 * cP 11 1 -/ positivity
theorem two : TwoBody SU.potential (uConst / uEps) (fun x => -vU' x / uEps) fun y z => gSum (cF 11) (‖y - z‖ ^ 2) / uEps :=
  ⟨fun _ => rfl, fun _ _ => by rw [norm_sub_rev], (Slow.of_bounded (f := fun x => -vU' x) (by unfold vU' gSum; fun_prop) _ fun x => (abs_neg _).trans_le <|
    (abs_sum_le_sum_abs _ _).trans (sle fun b _ => (abs_mul _ _).trans_le (mul_le_mul_of_nonneg_left (gSum_bdd (gG_pos P (by omega)) _) (abs_nonneg _)))).weight.div_const _,
    fun n i j => (Slow.of_bounded (f := fun x : Config n => gSum (cF 11) (‖x i - x j‖ ^ 2)) (by unfold gSum; fun_prop) _ fun x => gSum_bdd (gF_pos P (by omega)) _).weight.div_const _⟩
theorem SU_weight : Weight SU.potential := by
  have k {N} {V : Config N → ℝ} {c v w} (h : TwoBody V c v w) : Weight V := by
    rw [funext h.eq]
    --> ⊢ Weight fun x => c + ∑ i, v (x i) + ∑ i, ∑ j < i, w (x i) (x j)
    exact (by intro v w _ _; fun_prop : ∀ (v : Space → ℝ) (w : Fin N → Fin N → Config N → ℝ), Weight v → (∀ i j, Weight (w i j)) →
      Weight fun x : Config N => c + ∑ i, v (x i) + ∑ i, ∑ j ∈ Iio i, w i j x) v (fun i j x => w (x i) (x j)) h.one (h.two N)
  exact k (two P H)
theorem SU_ge {ψ} (hψ : Test ψ) : SYS.energy ψ ≤ uEps * SU.energy ψ := by
  have z := (P.2.2.1 11 (by omega)).2.2.1
  --> z : 0 ≤ cP 11 1
  have p := (Ex.of hψ regular.weight).le (((Ex.of hψ (SU_weight P H)).mul uEps).add (.sum univ fun i _ => .sum (Iio i) fun j _ =>
    (Ex.of (V := fun x => 1 / ‖x i - x j‖ ^ 2) hψ (by fun_prop)).mul (cP 11 1))) fun x a b => by
    --> x : Config 28;  a : ∀ (i j : Fin 28), i ≠ j → x i ≠ x j;  b : ∀ (i : Fin 28) (b : ℕ), x i ≠ cen b
    --> ⊢ SYS.potential x ≤ uEps * SU.potential x + ∑ i, ∑ i_1 < i, cP 11 1 * (1 / ‖x i - x i_1‖ ^ 2)
    have dp {x y : Space} (h : x ≠ y) : 0 < ‖x - y‖ ^ 2 := pow_pos (norm_pos_iff.2 (sub_ne_zero.2 h)) 2
    obtain ⟨c1, c2, c3, c4, c5, c6, c7, -⟩ := H.2.2.2.2.1
    --> c1 : gN (cG 11) = 0;  c2 : cP 11 0 = -1;  c3 : cP 11 2 = 0;  c4 : gN (cF 12) = 0;  c5 : cP 12 0 = 1
    --> c6 : cP 12 1 = 0;  c7 : cP 12 2 = 0
    have k := sum_le_sum fun i (_ : i ∈ univ) => sum_le_sum fun j (hj : j ∈ Iio i) => check P (k := 11) (by omega) (dp (a i j (mem_Iio.1 hj).ne'))
    --> k : ∑ i, ∑ i_1 < i, (gSum (cG 11) (‖x i - x i_1‖ ^ 2) + cP 11 2 / (‖x i - x i_1‖ ^ 2 + 1 / 256)) ≤ ∑ i, ∑ i_1 < i, (gSum (cF 11) (‖x i - x i_1‖ ^ 2) + cP 11 0 * yukS (‖x i - x i_1‖ ^ 2) + cP 11 1 / ‖x i - x i_1‖ ^ 2 + cP 11 3)
    have l := sum_le_sum fun i (_ : i ∈ univ) => sle (n := 5) fun c _ => mul_le_mul_of_nonneg_left (check P (k := 12) (by omega) (dp (b i c)))
      (show 0 ≤ nucZ c by unfold nucZ; /-> ⊢ 0 ≤ if c = 0 then 8 else if c = 1 then 5 else if c = 2 then 13 else 1 -/ positivity)
    --> l : ∑ i, ∑ i_1 ∈ range 5, nucZ i_1 * (gSum (cG 12) (‖x i - cen i_1‖ ^ 2) + cP 12 2 / (‖x i - cen i_1‖ ^ 2 + 1 / 256)) ≤ ∑ i, ∑ i_1 ∈ range 5, nucZ i_1 * (gSum (cF 12) (‖x i - cen i_1‖ ^ 2) + cP 12 0 * yukS (‖x i - cen i_1‖ ^ 2) + cP 12 1 / ‖x i - cen i_1‖ ^ 2 + cP 12 3)
    have g1 (s) : gSum (cG 11) s = 0 := by simp [gSum, c1]
    have g2 (s) : gSum (cF 12) s = 0 := by simp [gSum, c4]
    simp only [g1, g2, c2, c3, c5, c6, c7, zero_div, add_zero, zero_add, one_mul, neg_mul, mul_add, sum_add_distrib, pairs_const, sum_neg_distrib] at k l
    --> k : 378 * 0 ≤ ∑ x_1, ∑ x_2 < x_1, gSum (cF 11) (‖x x_1 - x x_2‖ ^ 2) + -∑ x_1, ∑ x_2 < x_1, yukS (‖x x_1 - x x_2‖ ^ 2) + ∑ x_1, ∑ x_2 < x_1, cP 11 1 / ‖x x_1 - x x_2‖ ^ 2 + 378 * cP 11 3
    --> l : ∑ x_1, ∑ x_2 ∈ range 5, nucZ x_2 * gSum (cG 12) (‖x x_1 - cen x_2‖ ^ 2) ≤ ∑ x_1, ∑ x_2 ∈ range 5, nucZ x_2 * yukS (‖x x_1 - cen x_2‖ ^ 2) + ∑ x, ∑ x ∈ range 5, nucZ x * cP 12 3
    simp only [pot_eq, SU, ← sum_div, ← add_div, mul_div_cancel₀ _ (uEps_pos P H).ne', mul_one_div, sum_sub_distrib, sum_neg_distrib, vU', uConst]
    --> ⊢ enn + (∑ x_1, ∑ j < x_1, yukS (‖x x_1 - x j‖ ^ 2) - ∑ x_1, ∑ b ∈ range 5, nucZ b * yukS (‖x x_1 - cen b‖ ^ 2)) ≤ enn + 378 * cP 11 3 + (28 * ∑ b ∈ range 5, nucZ b) * cP 12 3 + -∑ x_1, ∑ b ∈ range 5, nucZ b * gSum (cG 12) (‖x x_1 - cen b‖ ^ 2) + ∑ i, ∑ i_1 < i, gSum (cF 11) (‖x i - x i_1‖ ^ 2) + ∑ x_1, ∑ x_2 < x_1, cP 11 1 / ‖x x_1 - x x_2‖ ^ 2
    simp only [sum_const, card_univ, Fintype.card_fin, nsmul_eq_mul, ← sum_mul, Nat.cast_ofNat] at l
    --> l : … ≤ … + 28 * ((∑ i ∈ range 5, nucZ i) * cP 12 3)
    linarith only [k, l]
  --> p : ∫ (x : Config 28), SYS.potential x * ψ x ^ 2 ≤ (uEps * ∫ (x : Config 28), SU.potential x * ψ x ^ 2) + ∑ i, ∑ i_1 < i, cP 11 1 * ∫ (x : Config 28), 1 / ‖x i - x i_1‖ ^ 2 * ψ x ^ 2
  have h : ∑ i, ∑ j ∈ Iio i, cP 11 1 * (∫ x, 1 / ‖x i - x j‖ ^ 2 * ψ x ^ 2) ≤ ∑ i, ∑ _j : Fin 28, cP 11 1 * (4 * ∫ x, gradSqOf i ψ x) :=
    sum_le_sum fun i _ => (sum_le_sum fun j hj => mul_le_mul_of_nonneg_left (hardy_pair hψ (mem_Iio.1 hj).ne') z).trans
      (sum_le_univ_sum_of_nonneg fun _ => by unfold gradSqOf; /-> i : Fin 28;  x✝¹ : i ∈ univ;  x✝ : Fin 28  ⊢ 0 ≤ cP 11 1 * (4 * ∫ (x : Config 28), ∑ k, pd (unitOf i k) ψ x ^ 2) -/ positivity)
  rw [energy_eq regular.weight hψ.trial, energy_eq (SU_weight P H) hψ.trial, mul_add]
  --> ⊢ ∑ i, (∫ (x : Config 28), gradSqOf i ψ x) / (2 * SYS.mass i) + ∫ (x : Fin 28 → Space), SYS.potential x * ψ x ^ 2 ≤ uEps * ∑ i, (∫ (x : Config 28), gradSqOf i ψ x) / (2 * SU.mass i) + uEps * ∫ (x : Fin 28 → Space), SU.potential x * ψ x ^ 2
  simp only [show ∀ i, SYS.mass i = 1 from fun _ => rfl, show ∀ i, SU.mass i = 1 from fun _ => rfl, sum_const, card_univ, Fintype.card_fin, nsmul_eq_mul, ← mul_sum, ← sum_div, Nat.cast_ofNat] at h p ⊢
  --> h : cP 11 1 * ∑ i, ∑ i_1 < i, ∫ (x : Fin 28 → Space), 1 / ‖x i - x i_1‖ ^ 2 * ψ x ^ 2 ≤ 28 * (cP 11 1 * (4 * ∑ i, ∫ (x : Config 28), gradSqOf i ψ x))
  --> p : … ≤ … + cP 11 1 * ∑ i, ∑ i_1 < i, …
  --> ⊢ (∑ i, ∫ (x : Config 28), gradSqOf i ψ x) / (2 * 1) + … ≤ uEps * ((∑ i, ∫ (x : Config 28), gradSqOf i ψ x) / (2 * 1)) + …
  nth_rw 1 [uEps]; /-> ⊢ … ≤ (1 + 224 * cP 11 1) * … + … -/ linarith only [p, h]
theorem uH_eq (i j) : uEps * form₁ (fun x => -vU' x / uEps) (mo i) (mo j) = uH2 i j := by
  have tr (p) (hp : p < uN) : Trial (ub p) := trial_gto (H.1 p hp).1
  have k {p q} (hp : p < uN) (h : q ≤ p) : uEps * form₁ (fun x => -vU' x / uEps) (ub p) (ub q) = uH p q := by
    have hq := h.trans_lt hp
    --> hq : q < uN
    have o := add_pos (H.1 p hp).1 (H.1 q hq).1
    --> o : 0 < uA (uS p) + uA (uS q)
    have a := gG_pos P (k := 12) (by omega)
    --> a : ∀ j < gN (cG 12), 0 ≤ gA (cG 12) j
    rw [form₁_eq (two P H).one (tr p hp) (tr q hq), uH, if_pos h, mul_add, sub_eq_add_neg]; refine congrArg₂ _ (congrArg _ ?_) ?_
    --> ⊢ ∑ k, (∫ (x : Space), pd (unit k) (ub p) x * pd (unit k) (ub q) x) / 2 = ∑ k ∈ range 3, (∏ d ∈ range 3, if d = k then qm_slopes (uA (uS p)) (posX (uC (uS p)) d) (uL p d) (uA (uS q)) (posX (uC (uS q)) d) (uL q d) else qm_overlap (uA (uS p)) (posX (uC (uS p)) d) (uL p d) (uA (uS q)) (posX (uC (uS q)) d) (uL q d)) / 2
    · simp only [ub, gto_slopes o]; /-> ⊢ ∑ x, (∏ x_1, if x_1 = x then qm_slopes (uA (uS p)) ((cen (uC (uS p))).ofLp x_1) (uL p ↑x_1) (uA (uS q)) ((cen (uC (uS q))).ofLp x_1) (uL q ↑x_1) else qm_overlap (uA (uS p)) ((cen (uC (uS p))).ofLp x_1) (uL p ↑x_1) (uA (uS q)) ((cen (uC (uS q))).ofLp x_1) (uL q ↑x_1)) / 2 = … -/ simp [Fin.sum_univ_three, Fin.prod_univ_three, sum_range_succ, prod_range_succ, cen, vec]
    --> ⊢ uEps * ∫ (x : Space), -vU' x / uEps * (ub p x * ub q x) = -∑ b ∈ range 5, nucZ b * ∑ k ∈ range (gN (cG 12)), gC (cG 12) k * ∏ d ∈ range 3, qm_triple (uA (uS p)) (posX (uC (uS p)) d) (uL p d) (uA (uS q)) (posX (uC (uS q)) d) (uL q d) (gA (cG 12) k) (posX b d) 0
    have ig (b) (k) (hk : k ∈ range (gN (cG 12))) : Integrable fun x => gC (cG 12) k * (gto (gA (cG 12) k) (cen b) 0 x * (ub p x * ub q x)) :=
      (by intro f g h _ _ _; fun_prop : ∀ f g h : Space → ℝ, Tempered f → Trial g → Trial h → Integrable fun x => gC (cG 12) k * (f x * (g x * h x))) _ _ _
        (tempered_gto (a k (mem_range.1 hk))) (tr p hp) (tr q hq)
    have e (x) : uEps * (-vU' x / uEps * (ub p x * ub q x)) = -∑ b ∈ range 5, nucZ b * ∑ k ∈ range (gN (cG 12)), gC (cG 12) k * (gto (gA (cG 12) k) (cen b) 0 x * (ub p x * ub q x)) := by
      rw [← mul_assoc, mul_div_cancel₀ _ (uEps_pos P H).ne']; /-> ⊢ -vU' x * (ub p x * ub q x) = … -/ simp [vU', gSum, gto, sum_mul, mul_assoc]
    rw [← integral_const_mul]; simp only [e]
    --> ⊢ ∫ (a : Space), -∑ b ∈ range 5, nucZ b * ∑ k ∈ range (gN (cG 12)), gC (cG 12) k * (gto (gA (cG 12) k) (cen b) 0 a * (ub p a * ub q a)) = …
    rw [integral_neg, integral_finsetSum _ fun b _ => (integrable_finsetSum _ (ig b)).const_mul _]; refine congrArg _ (sc fun b _ => ?_)
    --> b : ℕ;  x✝ : b < 5
    --> ⊢ ∫ (a : Space), nucZ b * ∑ i ∈ range (gN (cG 12)), gC (cG 12) i * (gto (gA (cG 12) i) (cen b) 0 a * (ub p a * ub q a)) = …
    rw [integral_const_mul, integral_finsetSum _ (ig b)]; refine congrArg _ (sc fun k hk => ?_)
    --> k : ℕ;  hk : k < gN (cG 12)
    --> ⊢ ∫ (a : Space), gC (cG 12) k * (gto (gA (cG 12) k) (cen b) 0 a * (ub p a * ub q a)) = …
    rw [integral_const_mul, ub, ub, gto_triple (add_pos_of_pos_of_nonneg o (a k hk))]; /-> ⊢ gC (cG 12) k * ∏ k_1, qm_triple (uA (uS p)) ((cen (uC (uS p))).ofLp k_1) (uL p ↑k_1) (uA (uS q)) ((cen (uC (uS q))).ofLp k_1) (uL q ↑k_1) (gA (cG 12) k) ((cen b).ofLp k_1) (0 k_1) = … -/ simp [Fin.prod_univ_three, prod_range_succ, cen, vec]
  rw [mo, (elements_form (S := SU) (fun _ => rfl) (two P H)).one_combine tr]; simp only [uH2, uH1, mul_sum]
  --> ⊢ ∑ x ∈ range uN, ∑ i_1 ∈ range uN, uEps * (uU i x * form₁ (fun x => -vU' x / uEps) (ub x) (ub i_1) * uU j i_1) = ∑ p ∈ range uN, ∑ i_1 ∈ range uN, uU i p * ((if i_1 ≤ p then uH p i_1 else uH i_1 p) * uU j i_1)
  refine sc fun p hp => sc fun q hq => ?_; split_ifs with h
  --> p : ℕ;  hp : p < uN;  q : ℕ;  hq : q < uN;  h : q ≤ p
  --> ⊢ uEps * (uU i p * form₁ (fun x => -vU' x / uEps) (ub p) (ub q) * uU j q) = uU i p * (uH p q * uU j q)
  · rw [← k hp h]; /-> ⊢ … = uU i p * (uEps * form₁ (fun x => -vU' x / uEps) (ub p) (ub q) * uU j q) -/ ring
  --> p : ℕ;  hp : p < uN;  q : ℕ;  hq : q < uN;  h : ¬q ≤ p
  --> ⊢ uEps * (uU i p * form₁ (fun x => -vU' x / uEps) (ub p) (ub q) * uU j q) = uU i p * (uH q p * uU j q)
  · rw [← k hq (by omega), form₁_comm]; /-> ⊢ uEps * (uU i p * form₁ (fun x => -vU' x / uEps) (ub q) (ub p) * uU j q) = uU i p * (uEps * form₁ (fun x => -vU' x / uEps) (ub q) (ub p) * uU j q) -/ ring
theorem SU_least {E} (c : Claim E) : AtLeast SU (E / uEps) := fun ψ t a => by
    --> ⊢ E / uEps * ∫ (x : Fin 28 → Space), ψ x ^ 2 ≤ SU.energy ψ
    rw [div_mul_eq_mul_div, div_le_iff₀' (uEps_pos P H)]; /-> ⊢ E * ∫ (x : Fin 28 → Space), ψ x ^ 2 ≤ uEps * SU.energy ψ -/ exact (regular.le_groundEnergy_iff.1 c ψ t a).trans (SU_ge P H t)
omit P in
theorem orbs : Orbitals (14 + uV) mo := orbitals_of_gramSchmidt (fun p hp => trial_gto (H.1 p hp).1) uOv uCo uW
    (fun p hp q hq => by rw [ub, ub, gto_overlap (add_pos (H.1 p hp).1 (H.1 q hq).1)]; /-> ⊢ ∏ k, qm_overlap (uA (uS p)) ((cen (uC (uS p))).ofLp k) (uL p ↑k) (uA (uS q)) ((cen (uC (uS q))).ofLp k) (uL q ↑k) = uOv p q -/ simp [uOv, Fin.prod_univ_three, prod_range_succ, cen, vec])
    (fun j _ i _ => by rw [uW]; rfl) (fun i p => by rw [uU]) H.2.2.2.2.2.1
theorem upper1 {E} (c : Claim E) : E * cN tt ≤ uConst * cN tt + ∑ p, ∑ q, uH2 (sp p) (sp q) * blk1 (fun i j => 2 * dl i j * cN tt - cH tt j i) (cA tt) p q +
    (∑ p, ∑ q, ∑ r, ∑ s, BU (MM (sp p) (sp q)) (MM (sp r) (sp s)) * blk2 (cOO tt) (cJ tt) (cK tt) (fun i j a b => -2 * tl tt j i b a) (fun a c b d => 2 * cV tt a b c d) p q r s) / 2 := by
  have ep := uEps_pos P H
  --> ep : 0 < uEps
  have al := SU_least P H c
  --> al : AtLeast SU (E / uEps)
  have so := CI.SpinOrbitals.interleave (φ := fun _ => mo) fun _ _ => orbs H
  --> so : CI.SpinOrbitals (2 * (14 + uV)) (fun x => x % 2) fun p => mo (p / 2)
  obtain ⟨v, hv, n, e⟩ := cid tt fun i j a b => uT_sym i j a b
  --> v : CI.Vec;  hv : v ∈ CI.sector (2 * (14 + uV)) (fun x => x % 2) 14 14
  --> n : ((CI.dot (2 * (14 + uV))) v) v = cN tt
  have k := al.admits (SU_weight P H) ((smoothable_pauli 14).admits (CI.trial_wave (N := 28) (up := 14) (v := v) so) CI.pauli_wave)
  --> k : E / uEps * ∫ (x : Config 28), CI.wave 28 14 (2 * (14 + uV)) (fun x => x % 2) (fun p => mo (p / 2)) v x ^ 2 ≤ SU.energy (CI.wave 28 14 (2 * (14 + uV)) (fun x => x % 2) (fun p => mo (p / 2)) v)
  simp only [sq] at k
  --> k : E / uEps * ∫ (x : Config 28), … * CI.wave 28 14 (2 * (14 + uV)) (fun x => x % 2) (fun p => mo (p / 2)) v x ≤ …
  rw [← form_self, CI.overlap_wave so rfl hv hv, CI.element_wave (elements_form (S := SU) (fun _ => rfl) (two P H)) so rfl hv hv, n] at k
  --> k : E / uEps * cN tt ≤ CI.element (2 * (14 + uV)) (fun x => x % 2) (uConst / uEps) (fun p q => form₁ (fun x => -vU' x / uEps) (mo (p / 2)) (mo (q / 2))) (fun p q r s => ∫ (y : Space) (z : Space), (mo (p / 2) * mo (q / 2)) y * (mo (r / 2) * mo (s / 2)) z * (gSum (cF 11) (‖y - z‖ ^ 2) / uEps)) v v
  have g (p q r s) : ∫ y, ∫ z, (mo p * mo q) y * (mo r * mo s) z * (gSum (cF 11) (‖y - z‖ ^ 2) / uEps) = BU (MM p q) (MM r s) / uEps := by
    simp only [BU_eq H, MM_eq H, gU, ← mul_div_assoc, integral_div]
  have g' (i j) : form₁ (fun x => -vU' x / uEps) (mo i) (mo j) = uH2 i j / uEps := by rw [← uH_eq P H, mul_div_cancel_left₀ _ ep.ne']
  simp only [g, g'] at k
  --> k : E / uEps * cN tt ≤ CI.element (2 * (14 + uV)) (fun x => x % 2) (uConst / uEps) (fun p q => uH2 (p / 2) (q / 2) / uEps) (fun p q r s => (BU (MM (p / 2) (q / 2))) (MM (r / 2) (s / 2)) / uEps) v v
  rw [e _ (fun i j => uH2 i j / uEps) fun p q r s => BU (MM p q) (MM r s) / uEps] at k
  --> k : E / uEps * cN tt ≤ uConst / uEps * cN tt + ∑ p, ∑ q, uH2 (sp p) (sp q) / uEps * blk1 (fun i j => 2 * dl i j * cN tt - cH tt j i) (cA tt) p q + (∑ p, ∑ q, ∑ r, ∑ s, (BU (MM (sp p) (sp q))) (MM (sp r) (sp s)) / uEps * blk2 (cOO tt) (cJ tt) (cK tt) (fun i j a b => -2 * tl tt j i b a) (fun a c b d => 2 * cV tt a b c d) p q r s) / 2
  simp only [div_mul_eq_mul_div _ uEps, ← sum_div, div_right_comm _ uEps 2, ← add_div] at k
  --> k : E * cN tt / uEps ≤ (uConst * cN tt + ∑ i, ∑ i_1, uH2 (sp i) (sp i_1) * blk1 … (cA tt) i i_1 + (∑ i, ∑ i_1, ∑ i_2, ∑ i_3, (BU (MM (sp i) (sp i_1))) (MM (sp i_2) (sp i_3)) * blk2 (cOO tt) (cJ tt) (cK tt) (fun i j a b => -2 * tl tt j i b a) (fun a c b d => 2 * cV tt a b c d) i i_1 i_2 i_3) / 2) / uEps
  rwa [div_le_div_iff_of_pos_right ep] at k
theorem upper {E} (h : upperN < E * uNorm) : ¬Claim E := fun c => by
  --> ⊢ False
  have k := upper1 P H c
  --> k : E * cN tt ≤ uConst * cN tt + ∑ p, ∑ q, uH2 (sp p) (sp q) * blk1 (fun i j => 2 * dl i j * cN tt - cH tt j i) (cA tt) p q + (∑ p, ∑ q, ∑ r, ∑ s, (BU (MM (sp p) (sp q))) (MM (sp r) (sp s)) * blk2 (cOO tt) (cJ tt) (cK tt) (fun i j a b => -2 * tl tt j i b a) (fun a c b d => 2 * cV tt a b c d) p q r s) / 2
  have bc (f g) : BU f g = BU g f := KB_comm ..
  rw [sum_blk2 (fun p q r s => BU (MM (sp p) (sp q)) (MM (sp r) (sp s))) (fun _ _ _ _ => by rw [MM_comm H]) fun _ _ _ _ => bc _ _] at k
  have l (i j a b) : tl tt i j a b = uTl i j a b := rfl
  have t (i j a b) : tt i j a b = uT i j a b := rfl
  have d (i j : Fin 14) : dl i j = uDl i j := by simp only [dl, uDl, Fin.ext_iff]
  have o (k l' i j) : cO tt k l' i j = uO k l' i j := by simp only [cO, uO, uDot_eq H, sum_range, l, t]
  have nn : cN tt = uNorm := by simp only [cN, uNorm, uO, uDot_eq H, sum_range, l, t]
  have hh (i j) : cH tt i j = uHole i j := by simp only [cH, uHole, o, sum_range]
  have aa (a b) : cA tt a b = uPart a b := by
    simp only [cA, cV, uPart, uDot_eq H, sum_range, l, t]; /-> ⊢ 2 * ∑ c, ∑ x, ∑ x_1, uTl ↑x ↑x_1 ↑a ↑c * uT ↑x ↑x_1 ↑b ↑c = 2 * ∑ x, ∑ x_1, ∑ i, uTl ↑x ↑x_1 ↑a ↑i * uT ↑x ↑x_1 ↑b ↑i -/ exact congrArg _ (sum_comm.trans (sum_congr rfl fun _ _ => sum_comm))
  have vv := vvvv H
  --> vv : ∑ a ∈ range uV, ∑ c ∈ range uV, ∑ b ∈ range uV, ∑ d ∈ range uV, (BU (MM (14 + a) (14 + c))) (MM (14 + b) (14 + d)) * ∑ i ∈ range 14, ∑ j ∈ range 14, uTl i j a b * uT i j c d ≤ ∑ p ∈ range uN, ∑ r ∈ range uN, eV p r
  rw [upperN, uTwo_eq, eTwo] at h
  simp only [sum_range, uOO, uJ, uK] at h vv
  --> vv : ∑ i, ∑ i_1, ∑ i_2, ∑ i_3, (BU (MM (14 + ↑i) (14 + ↑i_1))) (MM (14 + ↑i_2) (14 + ↑i_3)) * ∑ i_4, ∑ i_5, uTl ↑i_4 ↑i_5 ↑i ↑i_2 * uT ↑i_4 ↑i_5 ↑i_1 ↑i_3 ≤ ∑ i, ∑ i_1, eV ↑i ↑i_1
  simp only [Fintype.sum_sum_type] at k
  simp only [blk1, mul_zero, sum_const_zero, add_zero, zero_add, sp, Sum.elim_inl, Sum.elim_inr, cOO, cJ, cK, cST H, l, d, o, nn, hh, aa, cV, t,
    fun (i j : Fin 14) => eJ_eq H i j, fun (i j : Fin 14) a b => eK_eq H i j (14 + a) (14 + b), mul_left_comm (BU _ _) 2, ← mul_sum] at k
  linarith only [h, k, vv]
end My
end
end

-- Module Basis
def Basis.Facts : Prop :=
  (∀ «o» : ℕ, «o» < (Numerics.«oCount») → (((Numerics.«oU» «o») < (Numerics.«aCount»)) ∧ (∀ «e» : ℕ, «e» < (Numerics.«rN» (Numerics.«oR» «o»)) → (((0 : ℝ) < (Numerics.«shA» (Numerics.«rS» (Numerics.«oR» «o») «e»))) ∧ ((Numerics.«shC» (Numerics.«rS» (Numerics.«oR» «o») … (the rest restates the numerics in Lean)
section
noncomputable section
namespace My
open QM Finset Numerics

theorem guard {c : Prop} [Decidable c] (a : ℝ) : (if c then (if c then a else 0) else a) = a := by split_ifs <;> rfl
def HF (a : ℝ) (u c : ℕ) : SS := ∑ j ∈ range (aN u), aC u j • HG a (tv (aT u j 0) (aT u j 1) (aT u j 2)) (vec (posX c))
def OC (o : ℕ) : SS := ∑ e ∈ range (rN (oR o)), rC (oR o) e • HF (shA (rS (oR o) e)) (oU o) (oC o)
def fn (j : ℕ) : SS := ∑ i ∈ range (fN j), fC j i • OC (fI j i)
theorem Rad.hf {B F} (h : Rad B F) {p q} (hp : 0 < p) (hq : 0 < q) (t u v P w c) : B (HG p (tv t u v) (vec P)) (HF q w c) =
    ∑ j ∈ range (aN w), aS w j * RR (F p q (d2 P (posX c))) (t + aT w j 0) (u + aT w j 1) (v + aT w j 2) (P 0 - posX c 0) (P 1 - posX c 1) (P 2 - posX c 2) := by
  simp only [HF, br, h p q hp hq, aS, mul_assoc]
def vAd (b c u w n : ℕ) : ℝ := ∑ j ∈ range (aN u), aC u j * ∑ k ∈ range (aN w), aS w k * hC b c n (aT u j 0 + aT w k 0) (aT u j 1 + aT w k 1) (aT u j 2 + aT w k 2)
theorem vA_eq (v w n) : vA v w n = vAd (vC v) (vC w) (vU v) (vU w) n := by simp only [vA, vAT, vH, vHT, guard]; /-> ⊢ ∑ x ∈ range (aN (vU v)), aC (vU v) x * vHd (vC v) (vC w) (aM (vU v) x) (vU w) n = vAd (vC v) (vC w) (vU v) (vU w) n -/ rfl
theorem sR_eq (g n s t) : sR g n s t = hrad g (shA s) (shA t) (dist2 (shC s) (shC t)) n := by
  have d (s t) : sRd g n s t = hrad g (shA s) (shA t) (dist2 (shC s) (shC t)) n := by
    have k (x a b R) : hterm x a b R n = hterm x a b R 0 * (-b / (a + b * x)) ^ n := by simp only [hterm, mul_one_div]; /-> ⊢ 1 / (a + b * x) * √(1 / (a + b * x)) * (-b / (a + b * x)) ^ n * Real.exp (-b / (a + b * x) * R) = 1 / (a + b * x) * √(1 / (a + b * x)) * (-b / (a + b * x)) ^ 0 * Real.exp (-b / (a + b * x) * R) * (-b / (a + b * x)) ^ n -/ ring
    simp only [sRd, sW, sWT, guard, hrad, k, dist5]; simp
  have h (s t) : sRh g n s t = sRd g n s t := by
    unfold sRh sRT; /-> ⊢ (if g < 2 ∧ t < s ∧ n ≤ shM s + shM t then if g = 0 then if n ≤ shM t + shM s then if s ≤ t then sRd 1 n t s else sRd 0 n s t else 0 else if n ≤ shM s + shM t then if t ≤ s then sRd 1 n s t else sRd 0 n t s else 0 else sRd g n s t) = sRd g n s t -/ split_ifs <;> first | rfl | omega | (congr 1; omega)
  simp only [sR, h, d]; split_ifs; /-> h✝ : t ≤ s  ⊢ hrad g (shA s) (shA t) (dist2 (shC s) (shC t)) n = hrad g (shA s) (shA t) (dist2 (shC s) (shC t)) n -/ rfl
  --> h✝ : ¬t ≤ s
  --> ⊢ hrad g (shA t) (shA s) (dist2 (shC t) (shC s)) n = hrad g (shA s) (shA t) (dist2 (shC s) (shC t)) n
  rw [← dist2_eq, norm_sub_rev, dist2_eq]; /-> ⊢ hrad g (shA t) (shA s) (dist2 (shC s) (shC t)) n = hrad g (shA s) (shA t) (dist2 (shC s) (shC t)) n -/ simp only [hrad, add_comm (shA t), mul_comm (shA t)]
theorem g11d_eq (P : Point.Facts) (H : Basis.Facts) (g) {o p} (ho : o < oCount) (hp : p < oCount) : BG g (OC o) (OC p) = g11d g o p := by
  obtain ⟨uo, eo⟩ := H.1 o ho
  --> uo : oU o < aCount;  eo : ∀ e < rN (oR o), 0 < shA (rS (oR o) e) ∧ shC (rS (oR o) e) = oC o
  obtain ⟨up, ep⟩ := H.1 p hp
  --> up : oU p < aCount;  ep : ∀ e < rN (oR p), 0 < shA (rS (oR p) e) ∧ shC (rS (oR p) e) = oC p
  simp only [g11d, mul_comm (rR ..)]
  --> ⊢ ((BG g) (OC o)) (OC p) = ∑ x ∈ range (aD (oU o) + aD (oU p) + 1), vA (oV o) (oV p) x * rR g (oR o) (oR p) x
  simp only [rR, rRT, rH, rHT, guard, swapm (range (aD (oU o) + aD (oU p) + 1))]
  --> ⊢ ((BG g) (OC o)) (OC p) = ∑ x ∈ range (rN (oR o)), rC (oR o) x * ∑ j ∈ range (rN (oR p)), rC (oR p) j * ∑ i ∈ range (aD (oU o) + aD (oU p) + 1), vA (oV o) (oV p) i * sR g i (rS (oR o) x) (rS (oR p) j)
  refine blc fun e he => brc fun f hf => ?_
  --> e : ℕ;  he : e < rN (oR o);  f : ℕ;  hf : f < rN (oR p)
  --> ⊢ ((BG g) (HF (shA (rS (oR o) e)) (oU o) (oC o))) (HF (shA (rS (oR p) f)) (oU p) (oC p)) = ∑ i ∈ range (aD (oU o) + aD (oU p) + 1), vA (oV o) (oV p) i * sR g i (rS (oR o) e) (rS (oR p) f)
  simp only [vA_eq, sR_eq, (eo e he).2, (ep f hf).2, mul_comm (vAd ..)]
  --> ⊢ … = ∑ x ∈ range (aD (oU o) + aD (oU p) + 1), hrad g (shA (rS (oR o) e)) (shA (rS (oR p) f)) (dist2 (oC o) (oC p)) x * vAd (vC (oV o)) (vC (oV p)) (vU (oV o)) (vU (oV p)) x
  simp only [vAd, swapm (range (aD (oU o) + aD (oU p) + 1)), hC, hCT, guard]
  --> ⊢ … = ∑ x ∈ range (aN (vU (oV o))), aC (vU (oV o)) x * ∑ j ∈ range (aN (vU (oV p))), aS (vU (oV p)) j * ∑ i ∈ range (aD (oU o) + aD (oU p) + 1), hrad g (shA (rS (oR o) e)) (shA (rS (oR p) f)) (dist2 (oC o) (oC p)) i * hCd (vC (oV o)) (vC (oV p)) i (aT (vU (oV o)) x 0 + aT (vU (oV p)) j 0) (aT (vU (oV o)) x 1 + aT (vU (oV p)) j 1) (aT (vU (oV o)) x 2 + aT (vU (oV p)) j 2)
  refine blc fun j hj => ((rad_BG P g).hf (eo e he).1 (ep f hf).1 ..).trans (sc fun k hk => congrArg _ ?_)
  --> j : ℕ;  hj : j < aN (oU o);  k : ℕ;  hk : k < aN (oU p)  ⊢ (long)
  refine .trans ?_ (RR_sum _ _ (fun n m => if n = m then 1 else 0) ..).symm
  refine RR_cg _ _ _ fun n hn => ?_
  --> n : ℕ
  --> hn : n ≤ aT (oU o) j 0 + aT (oU p) k 0 + (aT (oU o) j 1 + aT (oU p) k 1) + (aT (oU o) j 2 + aT (oU p) k 2)
  --> ⊢ hrad g (shA (rS (oR o) e)) (shA (rS (oR p) f)) (d2 (posX (oC o)) (posX (oC p))) n = ∑ e_1 ∈ range (aD (oU o) + aD (oU p) + 1), hrad g (shA (rS (oR o) e)) (shA (rS (oR p) f)) (dist2 (oC o) (oC p)) e_1 * if e_1 = n then 1 else 0
  have := H.2.1 _ uo j hj; have := H.2.1 _ up k hk
  --> this✝ : aT (oU o) j 0 + aT (oU o) j 1 + aT (oU o) j 2 = aD (oU o)
  --> this : aT (oU p) k 0 + aT (oU p) k 1 + aT (oU p) k 2 = aD (oU p)
  simp only [mul_ite, mul_one, mul_zero, sum_ite_eq', mem_range]; rw [if_pos (by omega)]; /-> ⊢ … = hrad g (shA (rS (oR o) e)) (shA (rS (oR p) f)) (dist2 (oC o) (oC p)) n -/ rfl
theorem g11_eq (P : Point.Facts) (H : Basis.Facts) (g) {o p} (ho : o < oCount) (hp : p < oCount) : BG g (OC o) (OC p) = g11 g o p := by
  unfold g11; split_ifs; /-> h✝ : oR o ≤ oR p  ⊢ ((BG g) (OC o)) (OC p) = g11d g o p -/ exacts [g11d_eq P H g ho hp, (BG_comm ..).trans (g11d_eq P H g hp ho)]
theorem ovF_eq (P : Point.Facts) (H : Basis.Facts) {j p} (hj : j < fCount) (hp : p < oCount) : OB (fn j) (OC p) = ovF j p :=
  blc fun i hi => g11_eq P H 0 (H.2.2.1 j hj i hi) hp
theorem gram0_eq (P : Point.Facts) (H : Basis.Facts) {j k} (hj : j < fCount) (hk : k < fCount) : OB (fn j) (fn k) = gram0 j k :=
  brc fun i hi => ovF_eq P H hj (H.2.2.1 k hk i hi)
theorem gram1_eq (P : Point.Facts) (H : Basis.Facts) {j k} (hk : k < fCount) (hj : j < fCount) : BG 1 (fn k) (fn j) = gram1 k j := by
  have e {j k} (hk : k < fCount) (hj : j < fCount) (h : fRank j ≤ fRank k) : BG 1 (fn k) (fn j) = gramT j k := by
    rw [gramT, if_pos h]; simp only [gHalf, gHalfT, g1c, g1cT, guard]
    --> ⊢ ((BG 1) (fn k)) (fn j) = ∑ x ∈ range (fN k), fC k x * ∑ x_1 ∈ range (fN j), fC j x_1 * g11 1 (fI j x_1) (fI k x)
    exact blc fun i hi => (BG_comm ..).trans <| blc fun m hm => g11_eq P H 1 (H.2.2.1 j hj m hm) (H.2.2.1 k hk i hi)
  unfold gram1; split_ifs with h; /-> h : fRank j ≤ fRank k  ⊢ ((BG 1) (fn k)) (fn j) = gramT j k -/ exacts [e hk hj h, (BG_comm ..).trans (e hj hk (by omega))]
def Yp (u : ℕ) (X : Space) : ℝ := ∑ j ∈ range (aN u), aC u j * (X 0 ^ aT u j 0 * X 1 ^ aT u j 1 * X 2 ^ aT u j 2)
theorem OC_apply (H : Basis.Facts) {o} (ho : o < oCount) (hu : oU o < aHarm) (hp : rP (oR o) = aD (oU o)) (x) :
    OC o x = ∑ e ∈ range (rN (oR o)), rK (oR o) e * (Yp (oU o) (cen (oC o) - x) * Real.exp (-shA (rS (oR o) e) * ‖cen (oC o) - x‖ ^ 2)) := by
  obtain ⟨uo, eo⟩ := H.1 o ho
  --> uo : oU o < aCount;  eo : ∀ e < rN (oR o), 0 < shA (rS (oR o) e) ∧ shC (rS (oR o) e) = oC o
  rw [OC, ss_sum]; refine sc fun e he => ?_
  --> e : ℕ;  he : e < rN (oR o)  ⊢ (rC (oR o) e • HF (shA (rS (oR o) e)) (oU o) (oC o)) x = …
  have a := (eo e he).1
  --> a : 0 < shA (rS (oR o) e)
  simp only [ss_smul, HF, ss_sum, HG_apply a]
  --> ⊢ rC (oR o) e * ∑ x_1 ∈ range (aN (oU o)), aC (oU o) x_1 * hermiteGauss (shA (rS (oR o) e)) (tv (aT (oU o) x_1 0) (aT (oU o) x_1 1) (aT (oU o) x_1 2)) (vec (posX (oC o)) - x) = …
  rw [hobson (H.2.1 _ uo) (H.2.2.2.1 _ hu) a, rC, hp, cen, Yp]
  have : (-2 * shA (rS (oR o) e)) ^ aD (oU o) ≠ 0 := pow_ne_zero _ (by linarith)
  generalize (-2 * shA (rS (oR o) e)) ^ aD (oU o) = z at this
  --> z : ℝ;  this : z ≠ 0  ⊢ (long)
  field_simp
theorem TB_OC (H : Basis.Facts) (κ) {o p} (ho : o < oCount) (r : oR p = oR o) (c : oC p = oC o) (hu : oU o < aLapN) (l : oU p = aLap (oU o)) (u) :
    TB κ (OC o) u = -(1 / 2) * OB (OC p) u + κ * OB (OC o) u := by
  obtain ⟨n, h⟩ := H.2.2.2.2.1 _ hu
  --> n : aN (aLap (oU o)) = aN (oU o) * 3
  --> h : ∀ p < aN (oU o) * 3, aC (aLap (oU o)) p = aC (oU o) (p / 3) ∧ ∀ d < 3, aT (aLap (oU o)) p d = aT (oU o) (p / 3) d + if p % 3 = d then 2 else 0
  simp only [OC, bl, r, c, l]
  --> ⊢ ∑ i ∈ range (rN (oR o)), rC (oR o) i * ((TB κ) (HF (shA (rS (oR o) i)) (oU o) (oC o))) u = -(1 / 2) * ∑ i ∈ range (rN (oR o)), rC (oR o) i * (OB (HF (shA (rS (oR o) i)) (aLap (oU o)) (oC o))) u + κ * ∑ i ∈ range (rN (oR o)), rC (oR o) i * (OB (HF (shA (rS (oR o) i)) (oU o) (oC o))) u
  rw [mul_sum, mul_sum, ← sum_add_distrib]; refine sc fun e he => ?_
  --> e : ℕ;  he : e < rN (oR o)
  --> ⊢ rC (oR o) e * ((TB κ) (HF (shA (rS (oR o) e)) (oU o) (oC o))) u = -(1 / 2) * (rC (oR o) e * (OB (HF (shA (rS (oR o) e)) (aLap (oU o)) (oC o))) u) + κ * (rC (oR o) e * (OB (HF (shA (rS (oR o) e)) (oU o) (oC o))) u)
  have a0 := ((H.1 o ho).2 e he).1
  --> a0 : 0 < shA (rS (oR o) e)
  generalize shA (rS (oR o) e) = a at a0
  --> a : ℝ;  a0 : 0 < a
  --> ⊢ rC (oR o) e * ((TB κ) (HF a (oU o) (oC o))) u = -(1 / 2) * (rC (oR o) e * (OB (HF a (aLap (oU o)) (oC o))) u) + κ * (rC (oR o) e * (OB (HF a (oU o) (oC o))) u)
  generalize oU o = w at *
  --> w : ℕ;  hu : w < aLapN;  l : oU p = aLap w;  n : aN (aLap w) = aN w * 3
  --> h : ∀ p < aN w * 3, aC (aLap w) p = aC w (p / 3) ∧ ∀ d < 3, aT (aLap w) p d = aT w (p / 3) d + if p % 3 = d then 2 else 0
  --> ⊢ rC (oR o) e * ((TB κ) (HF a w (oC o))) u = -(1 / 2) * (rC (oR o) e * (OB (HF a (aLap w) (oC o))) u) + κ * (rC (oR o) e * (OB (HF a w (oC o))) u)
  have : OB (HF a (aLap w) (oC o)) u = ∑ j ∈ range (aN w), ∑ k ∈ range 3, aC w j *
      OB (HG a (tv (aT w j 0 + if k = 0 then 2 else 0) (aT w j 1 + if k = 1 then 2 else 0) (aT w j 2 + if k = 2 then 2 else 0)) (vec (posX (oC o)))) u := by
    rw [← sum_range_div_mod, HF, bl, n]; refine sc fun p hp => ?_
    --> r : oR p✝ = oR o;  c : oC p✝ = oC o;  l : oU p✝ = aLap w;  hp : p < aN w * 3
    --> ⊢ aC (aLap w) p * (OB (HG a (tv (aT (aLap w) p 0) (aT (aLap w) p 1) (aT (aLap w) p 2)) (vec (posX (oC o))))) u = aC w (p / 3) * (OB (HG a (tv (aT w (p / 3) 0 + if p % 3 = 0 then 2 else 0) (aT w (p / 3) 1 + if p % 3 = 1 then 2 else 0) (aT w (p / 3) 2 + if p % 3 = 2 then 2 else 0)) (vec (posX (oC o))))) u
    obtain ⟨x, y⟩ := h p hp
    --> x : aC (aLap w) p = aC w (p / 3)
    --> y : ∀ d < 3, aT (aLap w) p d = aT w (p / 3) d + if p % 3 = d then 2 else 0
    rw [x, y 0 (by omega), y 1 (by omega), y 2 (by omega)]
  rw [this]; simp only [HF, bl, mul_sum (range (aN w)), ← sum_add_distrib]
  refine sc fun j _ => ?_
  --> j : ℕ;  x✝ : j < aN w
  --> ⊢ rC (oR o) e * (aC w j * ((TB κ) (HG a (tv (aT w j 0) (aT w j 1) (aT w j 2)) (vec (posX (oC o))))) u) = -(1 / 2) * (rC (oR o) e * ∑ k ∈ range 3, aC w j * (OB (HG a (tv (aT w j 0 + if k = 0 then 2 else 0) (aT w j 1 + if k = 1 then 2 else 0) (aT w j 2 + if k = 2 then 2 else 0)) (vec (posX (oC o))))) u) + κ * (rC (oR o) e * (aC w j * (OB (HG a (tv (aT w j 0) (aT w j 1) (aT w j 2)) (vec (posX (oC o))))) u))
  have t (x y z) (k : Fin 3) : tv x y z + Pi.single k 2 = tv (x + if k.1 = 0 then 2 else 0) (y + if k.1 = 1 then 2 else 0) (z + if k.1 = 2 then 2 else 0) := by
    ext i; /-> i : Fin 3  ⊢ (tv x y z + Pi.single k 2) i = tv (x + if ↑k = 0 then 2 else 0) (y + if ↑k = 1 then 2 else 0) (z + if ↑k = 2 then 2 else 0) i -/ fin_cases k <;> fin_cases i <;> simp [tv]
  rw [TB_HG κ a0, sum_range]; simp only [t, ← mul_sum]; ring
end My
end
end

-- Module Ang
def Ang.Facts : Prop :=
  (∀ «e» : ℕ, «e» < (Numerics.«nCh») → (∀ «M» : ℕ, «M» < (Numerics.«chD» «e») → ((0 : ℝ) < (Numerics.«chW» «e» «M»)))) ∧
  (∀ «e» : ℕ, «e» < (Numerics.«nCh») → (∀ «i» : ℕ, «i» < (6 : ℕ) → (∀ «j» : ℕ, «j» < (6 : ℕ) → (∀ «k» : ℕ, «k» < (6 : ℕ) → (∀ «m» : ℕ, «m» < (6 : ℕ) → … (the rest restates the numerics in Lean)
section
noncomputable section
namespace My
open QM Finset Numerics

theorem mom_int (k : ℕ) {a : ℝ} (ha : 0 < a) : Integrable fun x : ℝ => x ^ k * Real.exp (-a * x ^ 2) := by
  simpa using integrable_rpow_mul_exp_neg_mul_sq ha (s := k) (by linarith [k.cast_nonneg (α := ℝ)])
theorem mom_eq {a : ℝ} (ha : 0 < a) (k : ℕ) : ∫ x : ℝ, x ^ k * Real.exp (-a * x ^ 2) = √(2 * Real.pi) * (1 / √(2 * a)) ^ (k + 1) * mom k := by
  have r (k : ℕ) : 2 * a * ∫ x : ℝ, x ^ (k + 1) * Real.exp (-a * x ^ 2) = k * ∫ x : ℝ, x ^ (k - 1) * Real.exp (-a * x ^ 2) := by
    have := integral_eq_zero_of_hasDerivAt_of_integrable (f := fun x : ℝ => x ^ k * Real.exp (-a * x ^ 2))
      (f' := fun x => k * (x ^ (k - 1) * Real.exp (-a * x ^ 2)) - 2 * a * (x ^ (k + 1) * Real.exp (-a * x ^ 2)))
      (fun x => ((hasDerivAt_pow k x).fun_mul ((hasDerivAt_pow 2 x).const_mul (-a)).exp).congr_deriv (by simp; /-> x : ℝ  ⊢ ↑k * x ^ (k - 1) * Real.exp (-(a * x ^ 2)) + -(x ^ k * (Real.exp (-(a * x ^ 2)) * (a * (2 * x)))) = ↑k * (x ^ (k - 1) * Real.exp (-(a * x ^ 2))) - 2 * a * (x ^ (k + 1) * Real.exp (-(a * x ^ 2))) -/ ring))
      (((mom_int _ ha).const_mul _).sub ((mom_int _ ha).const_mul _)) (mom_int _ ha)
    --> this : ∫ (x : ℝ), ↑k * (x ^ (k - 1) * Real.exp (-a * x ^ 2)) - 2 * a * (x ^ (k + 1) * Real.exp (-a * x ^ 2)) = 0
    rw [integral_sub ((mom_int _ ha).const_mul _) ((mom_int _ ha).const_mul _), integral_const_mul, integral_const_mul] at this
    --> this : (↑k * ∫ (a_1 : ℝ), a_1 ^ (k - 1) * Real.exp (-a * a_1 ^ 2)) - 2 * a * ∫ (a_1 : ℝ), a_1 ^ (k + 1) * Real.exp (-a * a_1 ^ 2) = 0
    linarith
  have a2 : 2 * a ≠ 0 := by positivity
  induction k using Nat.twoStepInduction with
  | zero =>
    --> ⊢ ∫ (x : ℝ), x ^ 0 * Real.exp (-a * x ^ 2) = √(2 * Real.pi) * (1 / √(2 * a)) ^ (0 + 1) * ↑(mom 0)
    rw [mom]; simp only [pow_zero, one_mul, integral_gaussian, zero_add, pow_one, if_true, Nat.cast_one, mul_one, mul_one_div]
    --> ⊢ √(Real.pi / a) = √(2 * Real.pi) / √(2 * a)
    rw [← Real.sqrt_div (by positivity), mul_div_mul_left _ _ two_ne_zero]
  --> ⊢ ∫ (x : ℝ), x ^ 1 * Real.exp (-a * x ^ 2) = √(2 * Real.pi) * (1 / √(2 * a)) ^ (1 + 1) * ↑(mom 1)
  | one => apply mul_left_cancel₀ a2; rw [r 0, mom]; /-> ⊢ ↑0 * ∫ (x : ℝ), x ^ (0 - 1) * Real.exp (-a * x ^ 2) = 2 * a * (… * ↑(if 1 = 0 then 1 else if 1 = 1 then 0 else (1 - 1) * mom (1 - 2))) -/ simp
  | more k ih _ =>
    --> ih : ∫ (x : ℝ), x ^ k * Real.exp (-a * x ^ 2) = √(2 * Real.pi) * (1 / √(2 * a)) ^ (k + 1) * ↑(mom k)
    --> a✝ : ∫ (x : ℝ), x ^ (k + 1) * Real.exp (-a * x ^ 2) = √(2 * Real.pi) * (1 / √(2 * a)) ^ (k + 1 + 1) * ↑(mom (k + 1))
    --> ⊢ ∫ (x : ℝ), x ^ (k + 2) * Real.exp (-a * x ^ 2) = √(2 * Real.pi) * (1 / √(2 * a)) ^ (k + 2 + 1) * ↑(mom (k + 2))
    apply mul_left_cancel₀ a2; rw [r (k + 1), mom, Nat.add_sub_cancel, ih, show k + 2 + 1 = k + 1 + 2 by rfl, pow_add _ _ 2, div_pow _ _ 2, Real.sq_sqrt (by positivity)]
    --> ⊢ ↑(k + 1) * (√(2 * Real.pi) * (1 / √(2 * a)) ^ (k + 1) * ↑(mom k)) = 2 * a * (√(2 * Real.pi) * ((1 / √(2 * a)) ^ (k + 1) * (1 ^ 2 / (2 * a))) * ↑(if k + 2 = 0 then 1 else if k + 2 = 1 then 0 else (k + 2 - 1) * mom (k + 2 - 2)))
    simp only [Nat.add_eq_zero_iff, OfNat.ofNat_ne_zero, and_false, if_false, show k + 2 ≠ 1 by omega, Nat.add_sub_cancel]; push_cast; /-> ⊢ (↑k + 1) * … = 2 * a * (… * ((↑k + 1) * ↑(mom k))) -/ field_simp
theorem wick1 {p q a g : ℝ} (hp : 0 < p) (hq : 0 < q) (ha : 0 ≤ a) (hg : 0 ≤ g) (s t : ℕ) :
    ∫ x : ℝ, ∫ y : ℝ, x ^ s * y ^ t * Real.exp (-p * x ^ 2 + -q * y ^ 2 + -a * (x - y) ^ 2 + -g * ((x + y) / 2) ^ 2) =
      2 * Real.pi * wPar p q a g 0 ^ (s + 1) * wPar p q a g 1 ^ (t + 1) * ∑ n ∈ range (t + 1), wk s t n * wPar p q a g 2 ^ n := by
  have hB : 0 < q + a + g / 4 := by positivity
  have hA : 0 < p + a + g / 4 - (a - g / 4) ^ 2 / (q + a + g / 4) := by
    rw [sub_pos, div_lt_iff₀ hB]; /-> ⊢ (a - g / 4) ^ 2 < (p + a + g / 4) * (q + a + g / 4) -/ nlinarith [mul_pos hp hB, mul_nonneg ha hg, mul_nonneg ha hq.le, mul_nonneg hg hq.le]
  have e (x y : ℝ) : -p * x ^ 2 + -q * y ^ 2 + -a * (x - y) ^ 2 + -g * ((x + y) / 2) ^ 2 =
      -(p + a + g / 4 - (a - g / 4) ^ 2 / (q + a + g / 4)) * x ^ 2 + -(q + a + g / 4) * (y - (a - g / 4) / (q + a + g / 4) * x) ^ 2 := by
    field_simp; /-> ⊢ ((-(p * x ^ 2) + -(q * y ^ 2) + -(a * (x - y) ^ 2)) * 2 ^ 2 + -(g * (x + y) ^ 2)) * 4 * (4 * (q + a) + g) = 2 ^ 2 * (-(x ^ 2 * (((p + a) * 4 + g) * (4 * (q + a) + g) - (a * 4 - g) ^ 2)) + -(y * (4 * (q + a) + g) - x * (a * 4 - g)) ^ 2) -/ ring
  simp only [e, wPar, if_true, one_ne_zero, if_false, OfNat.ofNat_ne_zero, OfNat.ofNat_ne_one]
  generalize p + a + g / 4 - (a - g / 4) ^ 2 / (q + a + g / 4) = A at hA
  --> A : ℝ;  hA : 0 < A
  --> ⊢ ∫ (x : ℝ) (y : ℝ), x ^ s * y ^ t * Real.exp (-A * x ^ 2 + -(q + a + g / 4) * (y - (a - g / 4) / (q + a + g / 4) * x) ^ 2) = 2 * Real.pi * (1 / √(2 * A)) ^ (s + 1) * (1 / √(2 * (q + a + g / 4))) ^ (t + 1) * ∑ x ∈ range (t + 1), wk s t x * ((a - g / 4) / (q + a + g / 4) * (1 / √(2 * A)) / (1 / √(2 * (q + a + g / 4)))) ^ x
  generalize (a - g / 4) / (q + a + g / 4) = c
  --> c : ℝ
  --> ⊢ ∫ (x : ℝ) (y : ℝ), x ^ s * y ^ t * Real.exp (-A * x ^ 2 + -(q + a + g / 4) * (y - c * x) ^ 2) = … * ∑ x ∈ range (t + 1), wk s t x * (c * (1 / √(2 * A)) / (1 / √(2 * (q + a + g / 4)))) ^ x
  generalize q + a + g / 4 = B at hB
  --> B : ℝ;  hB : 0 < B
  --> ⊢ ∫ (x : ℝ) (y : ℝ), x ^ s * y ^ t * Real.exp (-A * x ^ 2 + -B * (y - c * x) ^ 2) = … * (1 / √(2 * B)) ^ (t + 1) * ∑ x ∈ range (t + 1), wk s t x * (c * (1 / √(2 * A)) / (1 / √(2 * B))) ^ x
  have i (x : ℝ) : ∫ y : ℝ, x ^ s * y ^ t * Real.exp (-A * x ^ 2 + -B * (y - c * x) ^ 2) = ∑ n ∈ range (t + 1),
      x ^ (s + n) * Real.exp (-A * x ^ 2) * (c ^ n * t.choose n * ∫ y : ℝ, y ^ (t - n) * Real.exp (-B * y ^ 2)) := by
    rw [← integral_add_left_eq_self _ (c * x)]; simp only [← integral_const_mul]
    --> ⊢ ∫ (x_1 : ℝ), x ^ s * (c * x + x_1) ^ t * Real.exp (-A * x ^ 2 + -B * (c * x + x_1 - c * x) ^ 2) ∂volume = ∑ x_1 ∈ range (t + 1), ∫ (a : ℝ), x ^ (s + x_1) * Real.exp (-A * x ^ 2) * (c ^ x_1 * ↑(t.choose x_1) * (a ^ (t - x_1) * Real.exp (-B * a ^ 2)))
    rw [← integral_finsetSum _ fun _ _ => ((mom_int _ hB).const_mul _).const_mul _]; congr 1; ext y
    --> y : ℝ
    --> ⊢ x ^ s * (c * x + y) ^ t * Real.exp (-A * x ^ 2 + -B * (c * x + y - c * x) ^ 2) = ∑ i ∈ range (t + 1), x ^ (s + i) * Real.exp (-A * x ^ 2) * (c ^ i * ↑(t.choose i) * (y ^ (t - i) * Real.exp (-B * y ^ 2)))
    rw [add_pow, mul_sum, sum_mul, add_sub_cancel_left, Real.exp_add]; /-> ⊢ ∑ i ∈ range (t + 1), x ^ s * ((c * x) ^ i * y ^ (t - i) * ↑(t.choose i)) * (Real.exp (-A * x ^ 2) * Real.exp (-B * y ^ 2)) = … -/ exact sc fun _ _ => by ring
  simp only [i]
  --> ⊢ ∫ (x : ℝ), ∑ n ∈ range (t + 1), x ^ (s + n) * Real.exp (-A * x ^ 2) * (c ^ n * ↑(t.choose n) * ∫ (y : ℝ), y ^ (t - n) * Real.exp (-B * y ^ 2)) = …
  rw [integral_finsetSum _ fun _ _ => (mom_int _ hA).mul_const _, mul_sum]; refine sc fun n hn => ?_
  --> n : ℕ;  hn : n < t + 1  ⊢ ∫ (a : ℝ), a ^ (s + n) * Real.exp (-A * a ^ 2) * … = … * (wk s t n * … ^ n)
  rw [integral_mul_const, mom_eq hA, mom_eq hB, wk]
  --> ⊢ √(2 * Real.pi) * (1 / √(2 * A)) ^ (s + n + 1) * ↑(mom (s + n)) * (c ^ n * ↑(t.choose n) * (√(2 * Real.pi) * (1 / √(2 * B)) ^ (t - n + 1) * ↑(mom (t - n)))) = … * (↑(t.choose n) * ↑(mom (t - n)) * ↑(mom (s + n)) * …)
  obtain ⟨k, rfl⟩ := Nat.exists_eq_add_of_le (Nat.le_of_lt_succ hn)
  --> k : ℕ
  --> i : ∀ (x : ℝ), ∫ (y : ℝ), x ^ s * y ^ (n + k) * … = ∑ n_1 ∈ range (n + k + 1), x ^ (s + n_1) * Real.exp (-A * x ^ 2) * (c ^ n_1 * ↑((n + k).choose n_1) * ∫ (y : ℝ), y ^ (n + k - n_1) * Real.exp (-B * y ^ 2))
  --> hn : n < n + k + 1
  --> ⊢ … * (c ^ n * ↑((n + k).choose n) * (√(2 * Real.pi) * (1 / √(2 * B)) ^ (n + k - n + 1) * ↑(mom (n + k - n)))) = … * (1 / √(2 * B)) ^ (n + k + 1) * (↑((n + k).choose n) * ↑(mom (n + k - n)) * ↑(mom (s + n)) * …)
  have b0 : 1 / √(2 * B) ≠ 0 := by positivity
  generalize 1 / √(2 * B) = β at b0; generalize 1 / √(2 * A) = α
  --> β : ℝ;  b0 : β ≠ 0;  α : ℝ
  --> ⊢ √(2 * Real.pi) * α ^ (s + n + 1) * ↑(mom (s + n)) * (c ^ n * ↑((n + k).choose n) * (√(2 * Real.pi) * β ^ (n + k - n + 1) * ↑(mom (n + k - n)))) = 2 * Real.pi * α ^ (s + 1) * β ^ (n + k + 1) * (… * (c * α / β) ^ n)
  conv_rhs => rw [← Real.mul_self_sqrt (x := 2 * Real.pi) (by positivity)]
  --> ⊢ … = √(2 * Real.pi) * √(2 * Real.pi) * α ^ (s + 1) * β ^ (n + k + 1) * …
  rw [Nat.add_sub_cancel_left, div_pow]; field_simp; /-> ⊢ α ^ (s + n + 1) * ↑(mom (s + n)) * c ^ n * ↑((n + k).choose n) * β ^ (k + 1) * ↑(mom k) * β ^ n = ↑(mom (s + n)) * ↑((n + k).choose n) * ↑(mom k) * α ^ (s + 1) * β ^ (n + k + 1) * (c * α) ^ n -/ ring
def mono (t : ℕ → ℕ) (p : ℝ) (X : Space) : ℝ := X 0 ^ t 0 * X 1 ^ t 1 * X 2 ^ t 2 * Real.exp (-p * ‖X‖ ^ 2)
theorem mono_rapid (t) {p} (hp : 0 < p) : Rapid (mono t p) := by
  convert rapid_gto (A := 0) (l := fun k => t k) hp; ext X; /-> X : Space  ⊢ mono t p X = gto p 0 (fun k => t ↑k) X -/ simp [mono, gto, Fin.prod_univ_three]
theorem mono_int (t) {p} (hp : 0 < p) : HI (mono t p)
    (√(2 * Real.pi) ^ 3 * (1 / √(2 * p)) ^ (t 0 + t 1 + t 2 + 3) * ((mom (t 0) : ℝ) * mom (t 1) * mom (t 2))) := by
  refine ⟨(mono_rapid t hp).integrable, ?_⟩
  --> ⊢ ∫ (x : Space), mono t p x = … * …
  have := HermiteGaussian.integral_prod_coord fun k x => x ^ t k * Real.exp (-p * x ^ 2)
  --> this : ∫ (x : Space), ∏ k, x.ofLp k ^ t ↑k * Real.exp (-p * x.ofLp k ^ 2) = ∏ k, ∫ (x : ℝ), x ^ t ↑k * Real.exp (-p * x ^ 2)
  simp only [mom_eq hp, Fin.prod_univ_three] at this
  --> this : ∫ (x : Space), x.ofLp 0 ^ t ↑0 * Real.exp (-p * x.ofLp 0 ^ 2) * (x.ofLp 1 ^ t ↑1 * Real.exp (-p * x.ofLp 1 ^ 2)) * (x.ofLp 2 ^ t ↑2 * Real.exp (-p * x.ofLp 2 ^ 2)) = √(2 * Real.pi) * (1 / √(2 * p)) ^ (t ↑0 + 1) * ↑(mom (t ↑0)) * (√(2 * Real.pi) * (1 / √(2 * p)) ^ (t ↑1 + 1) * ↑(mom (t ↑1))) * (√(2 * Real.pi) * (1 / √(2 * p)) ^ (t ↑2 + 1) * ↑(mom (t ↑2)))
  refine .trans ?_ (this.trans (by simp only [Fin.val_zero, Fin.val_one, Fin.val_two]; /-> ⊢ √(2 * Real.pi) * (1 / √(2 * p)) ^ (t 0 + 1) * ↑(mom (t 0)) * (√(2 * Real.pi) * (1 / √(2 * p)) ^ (t 1 + 1) * ↑(mom (t 1))) * (√(2 * Real.pi) * (1 / √(2 * p)) ^ (t 2 + 1) * ↑(mom (t 2))) = … -/ ring))
  --> ⊢ ∫ (x : Space), mono t p x = ∫ (x : Space), x.ofLp 0 ^ t ↑0 * Real.exp (-p * x.ofLp 0 ^ 2) * (x.ofLp 1 ^ t ↑1 * Real.exp (-p * x.ofLp 1 ^ 2)) * (x.ofLp 2 ^ t ↑2 * Real.exp (-p * x.ofLp 2 ^ 2))
  congr 1; ext X; simp only [mono, nsq, mul_add, Real.exp_add, Fin.val_zero, Fin.val_one, Fin.val_two]; /-> X : Space  ⊢ X.ofLp 0 ^ t 0 * X.ofLp 1 ^ t 1 * X.ofLp 2 ^ t 2 * (Real.exp (-p * X.ofLp 0 ^ 2) * Real.exp (-p * X.ofLp 1 ^ 2) * Real.exp (-p * X.ofLp 2 ^ 2)) = X.ofLp 0 ^ t 0 * Real.exp (-p * X.ofLp 0 ^ 2) * (X.ofLp 1 ^ t 1 * Real.exp (-p * X.ofLp 1 ^ 2)) * (X.ofLp 2 ^ t 2 * Real.exp (-p * X.ofLp 2 ^ 2)) -/ ring
def kern (a g : ℝ) (x y : Space) : ℝ := Real.exp (-a * ‖x - y‖ ^ 2) * Real.exp (-g * ‖(2 : ℝ)⁻¹ • (x + y)‖ ^ 2)
def JJ (K : Space → Space → ℝ) (f h : Space → ℝ) (r : ℝ) : Prop :=
  Integrable (fun z : Space × Space => K z.1 z.2 * (f z.1 * h z.2)) ∧ ∫ z : Space × Space, K z.1 z.2 * (f z.1 * h z.2) = r
theorem gsum {X} [MeasureSpace X] {n} {F : ℕ → X → ℝ} {G : X → ℝ} {r c : ℕ → ℝ} (h : ∀ i < n, Integrable (F i) ∧ ∫ x, F i x = r i)
    (e : ∀ x, G x = ∑ i ∈ range n, c i * F i x) : Integrable G ∧ ∫ x, G x = ∑ i ∈ range n, c i * r i := by
  have k (i) (hi : i ∈ range n) := (h i (mem_range.1 hi)).1.const_mul (c i)
  --> k : ∀ i ∈ range n, Integrable (fun x => c i * F i x) volume
  rw [funext e]; refine ⟨integrable_finsetSum _ k, ?_⟩
  --> ⊢ ∫ (x : X), (fun x => ∑ i ∈ range n, c i * F i x) x = ∑ i ∈ range n, c i * r i
  rw [integral_finsetSum _ k]; /-> ⊢ ∑ i ∈ range n, ∫ (a : X), c i * F i a = ∑ i ∈ range n, c i * r i -/ exact sc fun i hi => by rw [integral_const_mul, (h i hi).2]
theorem JJ.k {n} {K : ℕ → Space → Space → ℝ} {f h} {r c : ℕ → ℝ} (H : ∀ i < n, JJ (K i) f h (r i)) :
    JJ (fun x y => ∑ i ∈ range n, c i * K i x y) f h (∑ i ∈ range n, c i * r i) := gsum H fun _ => by simp only [sum_mul, mul_assoc]
theorem JJ.l {n m K h} {f g : ℕ → Space → ℝ} {c d : ℕ → ℝ} {r : ℕ → ℕ → ℝ} (H : ∀ i < n, ∀ j < m, JJ K (fun x => f i x * g j x) h (r i j)) :
    JJ K (fun x => (∑ i ∈ range n, c i * f i x) * ∑ j ∈ range m, d j * g j x) h (∑ i ∈ range n, c i * ∑ j ∈ range m, d j * r i j) :=
  gsum (fun i hi => gsum (H i hi) fun _ => rfl) fun _ => by
    --> ⊢ K x✝.1 x✝.2 * ((fun x => (∑ i ∈ range n, c i * f i x) * ∑ j ∈ range m, d j * g j x) x✝.1 * h x✝.2) = ∑ i ∈ range n, c i * ∑ i_1 ∈ range m, d i_1 * (K x✝.1 x✝.2 * ((fun x => f i x * g i_1 x) x✝.1 * h x✝.2))
    simp only [sum_mul_sum]; simp only [sum_mul, mul_sum]; /-> ⊢ ∑ x ∈ range n, ∑ i ∈ range m, K x✝.1 x✝.2 * (c x * f x x✝.1 * (d i * g i x✝.1) * h x✝.2) = ∑ x ∈ range n, ∑ i ∈ range m, c x * (d i * (K x✝.1 x✝.2 * (f x x✝.1 * g i x✝.1 * h x✝.2))) -/ exact sc fun _ _ => sc fun _ _ => by ring
theorem JJ.r {n m K h} {f g : ℕ → Space → ℝ} {c d : ℕ → ℝ} {r : ℕ → ℕ → ℝ} (H : ∀ i < n, ∀ j < m, JJ K h (fun x => f i x * g j x) (r i j)) :
    JJ K h (fun x => (∑ i ∈ range n, c i * f i x) * ∑ j ∈ range m, d j * g j x) (∑ i ∈ range n, c i * ∑ j ∈ range m, d j * r i j) := …  -- left out, as it's much like another proof
theorem HI.pr {n m} {f g : ℕ → Space → ℝ} {c d : ℕ → ℝ} {r : ℕ → ℕ → ℝ} (H : ∀ i < n, ∀ j < m, HI (fun x => f i x * g j x) (r i j)) :
    HI (fun x => (∑ i ∈ range n, c i * f i x) * ∑ j ∈ range m, d j * g j x) (∑ i ∈ range n, c i * ∑ j ∈ range m, d j * r i j) := …  -- left out, as it's much like another proof
def wR (p q a g : ℝ) (D E n : ℕ) : ℝ := wPar p q a g 0 ^ (D + 3) * wPar p q a g 1 ^ (E + 3) * wPar p q a g 2 ^ n
theorem wick3 {p q a g : ℝ} (hp : 0 < p) (hq : 0 < q) (ha : 0 ≤ a) (hg : 0 ≤ g) (s t : ℕ → ℕ) {D E} (hD : s 0 + s 1 + s 2 = D) (hE : t 0 + t 1 + t 2 = E) (h : E < 11) :
    JJ (kern a g) (mono s p) (mono t q) (∑ n ∈ range 11, twoPi3 * wR p q a g D E n * amD (s 0) (s 1) (s 2) (t 0) (t 1) (t 2) n) := by
  have i : Integrable (fun z : Space × Space => kern a g z.1 z.2 * (mono s p z.1 * mono t q z.2)) (volume.prod volume) :=
    ((mono_rapid s hp).integrable.mul_prod (mono_rapid t hq).integrable).bdd_mul (c := 1) (Continuous.aestronglyMeasurable (by unfold kern; /-> ⊢ Continuous fun z => Real.exp (-a * ‖z.1 - z.2‖ ^ 2) * Real.exp (-g * ‖2⁻¹ • (z.1 + z.2)‖ ^ 2) -/ fun_prop))
      (.of_forall fun _ => by rw [kern, norm_mul]; /-> x✝ : Space × Space  ⊢ ‖Real.exp (-a * ‖x✝.1 - x✝.2‖ ^ 2)‖ * ‖Real.exp (-g * ‖2⁻¹ • (x✝.1 + x✝.2)‖ ^ 2)‖ ≤ 1 -/ exact mul_le_one₀ (gs_le ha _) (norm_nonneg _) (gs_le hg _))
  refine ⟨i, (integral_prod _ i).trans ?_⟩
  --> ⊢ ∫ (x : Space) (y : Space), kern a g (x, y).1 (x, y).2 * (mono s p (x, y).1 * mono t q (x, y).2) = ∑ n ∈ range 11, …
  let f (k : Fin 3) (x y : ℝ) := x ^ s k * y ^ t k * Real.exp (-p * x ^ 2 + -q * y ^ 2 + -a * (x - y) ^ 2 + -g * ((x + y) / 2) ^ 2)
  have e (x y : Space) : kern a g x y * (mono s p x * mono t q y) = ∏ k, f k (x k) (y k) := by
    simp only [kern, mono, f, HermiteGaussian.exp_norm_sq, Fin.prod_univ_three, Real.exp_add, PiLp.sub_apply, PiLp.smul_apply, PiLp.add_apply, smul_eq_mul,
      inv_mul_eq_div, Fin.val_zero, Fin.val_one, Fin.val_two]; ring
  simp only [e, fun x : Space => HermiteGaussian.integral_prod_coord fun k => f k (x k)]
  --> ⊢ ∫ (x : Space), ∏ x_1, ∫ (x_2 : ℝ), f x_1 (x.ofLp x_1) x_2 = …
  rw [HermiteGaussian.integral_prod_coord fun k x => ∫ y, f k x y]
  --> ⊢ ∏ k, ∫ (x : ℝ) (y : ℝ), f k x y = …
  simp only [f, wick1 hp hq ha hg]
  --> ⊢ ∏ x, 2 * Real.pi * wPar p q a g 0 ^ (s ↑x + 1) * wPar p q a g 1 ^ (t ↑x + 1) * ∑ n ∈ range (t ↑x + 1), wk (s ↑x) (t ↑x) n * wPar p q a g 2 ^ n = …
  rw [prod_mul_distrib, Fin.prod_univ_three, Fin.prod_univ_three, mul_assoc (∑ _ ∈ _, _), tri_mul]
  simp only [amD, mul_sum, sum_comm (s := range 11), Fin.val_zero, Fin.val_one, Fin.val_two]
  refine sc fun x _ => sc fun y _ => sc fun z _ => ?_
  --> x : ℕ;  x✝² : x < t 0 + 1;  y : ℕ;  x✝¹ : y < t 1 + 1;  z : ℕ;  x✝ : z < t 2 + 1  ⊢ (long)
  simp only [mul_ite, mul_zero, sum_ite_eq, mem_range]; rw [if_pos (by omega), ← hD, ← hE, wR, twoPi3]; ring
def YG (u : ℕ) (p : ℝ) (X : Space) : ℝ := ∑ j ∈ range (aN u), aC u j * mono (aT u j) p X
theorem YG_eq (u p X) : Yp u X * Real.exp (-p * ‖X‖ ^ 2) = YG u p X := by simp only [Yp, YG, mono, sum_mul, mul_assoc]
theorem mono_mul (s t p q) : (fun X => mono s p X * mono t q X) = mono (fun d => s d + t d) (p + q) := by
  ext X; simp only [mono, neg_add, add_mul, Real.exp_add]; /-> X : Space  ⊢ X.ofLp 0 ^ s 0 * X.ofLp 1 ^ s 1 * X.ofLp 2 ^ s 2 * Real.exp (-p * ‖X‖ ^ 2) * (X.ofLp 0 ^ t 0 * X.ofLp 1 ^ t 1 * X.ofLp 2 ^ t 2 * Real.exp (-q * ‖X‖ ^ 2)) = X.ofLp 0 ^ (s 0 + t 0) * X.ofLp 1 ^ (s 1 + t 1) * X.ofLp 2 ^ (s 2 + t 2) * (Real.exp (-p * ‖X‖ ^ 2) * Real.exp (-q * ‖X‖ ^ 2)) -/ ring
theorem wickY (H : Basis.Facts) {p p' q q' a g : ℝ} (hp : 0 < p + p') (hq : 0 < q + q') (ha : 0 ≤ a) (hg : 0 ≤ g) {u v w x}
    (hu : u < aCount) (hv : v < aCount) (hw : w < aCount) (hx : x < aCount) (h : aD w + aD x < 11) :
    JJ (kern a g) (fun X => YG u p X * YG v p' X) (fun X => YG w q X * YG x q' X)
      (∑ n ∈ range 11, twoPi3 * an4 u v w x n * wR (p + p') (q + q') a g (aD u + aD v) (aD w + aD x) n) := by
  simp only [mul_right_comm _ (an4 ..)]; simp only [an4, swapm (range 11), am2, am2T, am, amT, guard]
  refine .l fun i hi j hj => .r fun k hk m hm => ?_
  --> i : ℕ;  hi : i < aN u;  j : ℕ;  hj : j < aN v;  k : ℕ;  hk : k < aN w;  m : ℕ;  hm : m < aN x
  --> ⊢ JJ (kern a g) (fun x => mono (aT u i) p x * mono (aT v j) p' x) (fun x_1 => mono (aT w k) q x_1 * mono (aT x m) q' x_1) (∑ i_1 ∈ range 11, twoPi3 * wR (p + p') (q + q') a g (aD u + aD v) (aD w + aD x) i_1 * amD (aT u i 0 + aT v j 0) (aT u i 1 + aT v j 1) (aT u i 2 + aT v j 2) (aT w k 0 + aT x m 0) (aT w k 1 + aT x m 1) (aT w k 2 + aT x m 2) i_1)
  have := H.2.1 u hu i hi; have := H.2.1 v hv j hj; have := H.2.1 w hw k hk; have := H.2.1 x hx m hm
  --> this✝² : aT u i 0 + aT u i 1 + aT u i 2 = aD u;  this✝¹ : aT v j 0 + aT v j 1 + aT v j 2 = aD v
  --> this✝ : aT w k 0 + aT w k 1 + aT w k 2 = aD w;  this : aT x m 0 + aT x m 1 + aT x m 2 = aD x
  rw [mono_mul, mono_mul]; /-> ⊢ JJ (kern a g) (mono (fun d => aT u i d + aT v j d) (p + p')) (mono (fun d => aT w k d + aT x m d) (q + q')) … -/ exact wick3 hp hq ha hg _ _ (by omega) (by omega) h
theorem overY (H : Basis.Facts) {p p' : ℝ} (hp : 0 < p + p') {u v} (hu : u < aCount) (hv : v < aCount) :
    HI (fun X => YG u p X * YG v p' X) (an2 u v * (√(2 * Real.pi) ^ 3 * (1 / √(2 * (p + p'))) ^ (aD u + aD v + 3))) := by
  simp only [an2, sum_mul, mul_assoc (aC ..)]
  --> ⊢ HI (fun X => YG u p X * YG v p' X) (∑ x ∈ range (aN u), aC u x * ∑ x_1 ∈ range (aN v), aC v x_1 * (↑(mom (aT u x 0 + aT v x_1 0)) * ↑(mom (aT u x 1 + aT v x_1 1)) * ↑(mom (aT u x 2 + aT v x_1 2)) * …))
  refine .pr fun i hi j hj => ?_
  --> i : ℕ;  hi : i < aN u;  j : ℕ;  hj : j < aN v
  --> ⊢ HI (fun x => mono (aT u i) p x * mono (aT v j) p' x) (↑(mom (aT u i 0 + aT v j 0)) * ↑(mom (aT u i 1 + aT v j 1)) * ↑(mom (aT u i 2 + aT v j 2)) * …)
  rw [mono_mul, ← H.2.1 u hu i hi, ← H.2.1 v hv j hj]; /-> ⊢ HI (mono (fun d => aT u i d + aT v j d) (p + p')) (… * (√(2 * Real.pi) ^ 3 * (1 / √(2 * (p + p'))) ^ (aT u i 0 + aT u i 1 + aT u i 2 + (aT v j 0 + aT v j 1 + aT v j 2) + 3))) -/ exact (mono_int _ hp).cg (fun _ => rfl) (by ring)
theorem cPr_eq (e i j k m a b c d) : cPr e i j k m a b c d = ∑ M ∈ range (chD e), chW e M * cU e i j M a b * cU e k m M c d := by
  unfold cPr cU; /-> ⊢ (if chOk e i j = 0 ∨ chOk e k m = 0 then 0 else ∑ M ∈ range (chD e), chW e M * chU e i j M a b * chU e k m M c d) = ∑ M ∈ range (chD e), (chW e M * if chOk e i j = 0 then 0 else chU e i j M a b) * if chOk e k m = 0 then 0 else chU e k m M c d -/ by_cases x : chOk e i j = 0 <;> by_cases y : chOk e k m = 0 <;> simp [x, y]
theorem rc_eq (H : Ang.Facts) : ∀ e < nCh, ∀ i < 6, ∀ j < 6, ∀ k < 6, ∀ m < 6, ∀ a < 2 * i + 1, ∀ b < 2 * j + 1, ∀ c < 2 * k + 1, ∀ d < 2 * m + 1,
    cPr e i k m j a c d b = ∑ f ∈ range nCh, rc0 e f i j k m * cPr f i j k m a b c d ∧
    cPr e i m k j a d c b = ∑ f ∈ range nCh, rc1 e f i j k m * cPr f i j k m a b c d := by
  intro e he i hi j hj k hk m hm a ha b hb c hc d hd
  --> e : ℕ;  he : e < nCh;  i : ℕ;  hi : i < 6;  j : ℕ;  hj : j < 6;  k : ℕ;  hk : k < 6;  m : ℕ
  --> hm : m < 6;  a : ℕ;  ha : a < 2 * i + 1;  b : ℕ;  hb : b < 2 * j + 1;  c : ℕ;  hc : c < 2 * k + 1
  --> d : ℕ;  hd : d < 2 * m + 1
  have h := H.2.2.1 (i * 6 + j) (by omega) k hk m hm
  --> h : ∀ a < 2 * ((i * 6 + j) / 6) + 1, ∀ b < 2 * ((i * 6 + j) % 6) + 1, ∀ c < 2 * k + 1, ∀ d < 2 * m + 1, rcRes ((i * 6 + j) / 6) ((i * 6 + j) % 6) k m a b c d = 0
  rw [show (i * 6 + j) / 6 = i by omega, show (i * 6 + j) % 6 = j by omega] at h
  --> h : ∀ a < 2 * i + 1, ∀ b < 2 * j + 1, ∀ c < 2 * k + 1, ∀ d < 2 * m + 1, rcRes i j k m a b c d = 0
  have h := sum_eq_zero_iff.1 (h a ha b hb c hc d hd) e (mem_range.2 he)
  --> h : (if rcDen 0 i j k m e * cPr e i k m j a c d b = ∑ f ∈ range (if chOk e i k * chOk e m j = 0 then 0 else nCh), rcNum 0 i j k m e f * (fun f => cPr f i j k m a b c d) f ∧ rcDen 1 i j k m e * cPr e i m k j a d c b = ∑ f ∈ range (if chOk e i m * chOk e k j = 0 then 0 else nCh), rcNum 1 i j k m e f * (fun f => cPr f i j k m a b c d) f then 0 else 1) = 0
  obtain ⟨x, y⟩ := not_not.1 fun n => one_ne_zero ((if_neg n).symm.trans h)
  --> x : rcDen 0 i j k m e * cPr e i k m j a c d b = ∑ f ∈ range (if chOk e i k * chOk e m j = 0 then 0 else nCh), rcNum 0 i j k m e f * (fun f => cPr f i j k m a b c d) f
  --> y : rcDen 1 i j k m e * cPr e i m k j a d c b = ∑ f ∈ range (if chOk e i m * chOk e k j = 0 then 0 else nCh), rcNum 1 i j k m e f * (fun f => cPr f i j k m a b c d) f
  obtain ⟨p, q, -⟩ := H.2.1 e he i hi j hj k hk m hm
  --> p : 0 < rcDen 0 i j k m e;  q : 0 < rcDen 1 i j k m e
  constructor
  --> ⊢ cPr e i k m j a c d b = ∑ f ∈ range nCh, rc0 e f i j k m * cPr f i j k m a b c d
  · apply mul_left_cancel₀ p.ne'; rw [x, mul_sum]; unfold rc0; split_ifs
    --> h✝ : chOk e i k * chOk e m j = 0
    --> ⊢ ∑ x ∈ range 0, rcNum 0 i j k m e x * (fun f => cPr f i j k m a b c d) x = ∑ x ∈ range nCh, rcDen 0 i j k m e * (0 * cPr x i j k m a b c d)
    exacts [by simp, sc fun _ _ => by field_simp]
  --> ⊢ cPr e i m k j a d c b = ∑ f ∈ range nCh, rc1 e f i j k m * cPr f i j k m a b c d
  · apply mul_left_cancel₀ q.ne'; rw [y, mul_sum]; unfold rc1; split_ifs
    --> h✝ : chOk e i m * chOk e k j = 0
    --> ⊢ ∑ x ∈ range 0, rcNum 1 i j k m e x * (fun f => cPr f i j k m a b c d) x = ∑ x ∈ range nCh, rcDen 1 i j k m e * (0 * cPr x i j k m a b c d)
    exacts [by simp, sc fun _ _ => by field_simp]
theorem aK_eq (H : Ang.Facts) {n i j k m e M f N} (hn : n < 11) (hi : i < 6) (hj : j < 6) (hk : k < 6) (hm : m < 6) (he : e < nCh) (hM : M < chD e) (hf : f < nCh) (hN : N < chD f) :
    chW e M * ∑ a ∈ range (2 * i + 1), ∑ b ∈ range (2 * j + 1), cU e i j M a b * ∑ c ∈ range (2 * k + 1), ∑ d ∈ range (2 * m + 1),
      cU f k m N c d * an4 (i * i + a) (k * k + c) (j * j + b) (m * m + d) n = if e = f ∧ M = N then aK e i j k m n else 0 := by
  trans akNum f i j k m n / akDen f i j k m n * chIn i j e M f N
  --> ⊢ … = akNum f i j k m n / akDen f i j k m n * chIn i j e M f N
  · rw [chIn, mul_left_comm]; congr 1; rw [mul_sum]; refine sc fun a ha => ?_; rw [mul_sum]; refine sc fun b hb => ?_
    --> a : ℕ;  ha : a < 2 * i + 1;  b : ℕ;  hb : b < 2 * j + 1
    --> ⊢ … = … * (cU e i j M a b * (cU f i j N a b * (chN i a * chN j b)))
    have h := sum_eq_zero_iff.1 (sum_eq_zero_iff.1 (H.2.2.2.1 n hn i hi j hj k hk m hm a ha b hb) f (mem_range.2 hf)) N (mem_range.2 hN)
    --> h : (if (akDen f i j k m n * if chOk f k m = 0 then 0 else ∑ c ∈ range (2 * k + 1), ∑ d ∈ range (2 * m + 1), chU f k m N c d * (fun c d => an4 (i * i + a) (k * k + c) (j * j + b) (m * m + d) n) c d) = akNum f i j k m n * (cU f i j N a b * (chN i a * chN j b)) then 0 else 1) = 0
    have x := not_not.1 fun n => one_ne_zero ((if_neg n).symm.trans h)
    --> x : (akDen f i j k m n * if chOk f k m = 0 then 0 else ∑ c ∈ range (2 * k + 1), ∑ d ∈ range (2 * m + 1), chU f k m N c d * (fun c d => an4 (i * i + a) (k * k + c) (j * j + b) (m * m + d) n) c d) = akNum f i j k m n * (cU f i j N a b * (chN i a * chN j b))
    rw [mul_left_comm, div_mul_eq_mul_div, ← x, mul_div_cancel_left₀ _ ((H.2.1 f hf i hi j hj k hk m hm).2.2 n hn).ne']
    --> ⊢ … = cU e i j M a b * if chOk f k m = 0 then 0 else ∑ c ∈ range (2 * k + 1), ∑ d ∈ range (2 * m + 1), chU f k m N c d * (fun c d => an4 (i * i + a) (k * k + c) (j * j + b) (m * m + d) n) c d
    congr 1; unfold cU; /-> ⊢ ∑ c ∈ range (2 * k + 1), ∑ d ∈ range (2 * m + 1), (if chOk f k m = 0 then 0 else chU f k m N c d) * … = … -/ split_ifs <;> simp
  --> ⊢ akNum f i j k m n / akDen f i j k m n * chIn i j e M f N = if e = f ∧ M = N then aK e i j k m n else 0
  · rw [H.2.2.2.2.1 e he M hM f hf N hN i hi j hj]; split_ifs with h
    --> h : e = f ∧ M = N  ⊢ akNum f i j k m n / akDen f i j k m n * chIn i j e 0 e 0 = aK e i j k m n
    exacts [by rw [← h.1, aK], mul_zero _]
end My
end
end

-- Module Env
def Env.Facts : Prop :=
  (∀ «b» : ℕ, «b» < (4 : ℕ) → (((0 : ℝ) ≤ (Numerics.«kB» «b»)) ∧ (((0 : ℝ) < (Numerics.«kP» «b» (0 : ℕ))) ∧ (∀ «j» : ℕ, «j» < ((Numerics.«kN» «b») + (1 : ℕ)) → ((0 : ℝ) ≤ (Numerics.«kP» «b» «j»)))))) ∧
  (((Numerics.«fW») < (Numerics.«gCount»)) ∧ ((Numerics.«fK») < … (the rest restates the numerics in Lean)
section
noncomputable section
namespace My
open QM Finset Numerics

theorem kPoly_mono (H : Env.Facts) {b} (hb : b < 4) {a s : ℝ} (ha : 0 ≤ a) (h : a ≤ s) : kPoly b a ≤ kPoly b s := by
  obtain ⟨x, -, y⟩ := H.1 b hb
  --> x : 0 ≤ kB b;  y : ∀ j < kN b + 1, 0 ≤ kP b j
  exact sle fun j hj => mul_le_mul_of_nonneg_left (pow_le_pow_left₀ (sub_nonneg.2 (Real.exp_le_one_iff.2 (by nlinarith)))
    (sub_le_sub_left (Real.exp_le_exp.2 (by nlinarith)) _) _) (y j hj)
theorem kPoly_pos (H : Env.Facts) {b} (hb : b < 4) {s : ℝ} (h : 0 ≤ s) : 0 < kPoly b s :=
  lt_of_lt_of_le (by simpa [kPoly, sum_range_succ'] using (H.1 b hb).2.1) (kPoly_mono H hb le_rfl h)
theorem kPoly_eq (b s) : kPoly b s = ∑ i ∈ range (kN b + 1), kC b i * Real.exp (-(i * kB b) * s) := by
  simp only [kPoly, kC, sum_mul]; rw [sum_comm]; refine sc fun j hj => ?_
  --> j : ℕ;  hj : j < kN b + 1
  --> ⊢ kP b j * (1 - Real.exp (-kB b * s)) ^ j = ∑ x ∈ range (kN b + 1), kP b j * (↑(j.choose x) * (-1) ^ x) * Real.exp (-(↑x * kB b) * s)
  rw [← sum_subset (s₁ := range (j + 1)) (range_mono hj) fun i _ h => by simp [Nat.choose_eq_zero_of_lt (show j < i by rw [mem_range] at h; /-> i : ℕ;  x✝ : i ∈ range (kN b + 1);  h : ¬i < j + 1 -/ omega)],
    sub_eq_neg_add, add_pow, mul_sum]
  --> ⊢ ∑ i ∈ range (j + 1), kP b j * ((-Real.exp (-kB b * s)) ^ i * 1 ^ (j - i) * ↑(j.choose i)) = ∑ x ∈ range (j + 1), …
  refine sc fun i _ => ?_
  --> i : ℕ;  x✝ : i < j + 1  ⊢ … = kP b j * (↑(j.choose i) * (-1) ^ i) * Real.exp (-(↑i * kB b) * s)
  rw [neg_pow, ← Real.exp_nat_mul]; /-> ⊢ kP b j * ((-1) ^ i * Real.exp (↑i * (-kB b * s)) * 1 ^ (j - i) * ↑(j.choose i)) = … -/ ring_nf
def KK (s : ℝ) : ℝ := gSum fK s + kPoly 3 s
theorem KK_le (P : Point.Facts) (E : Herm.Facts) (H : Env.Facts) {s : ℝ} (hs : 0 < s) : 0 < KK s ∧ gSum fW s + (KK s)⁻¹ ≤ yukS s + eta := by
  have g := (P.2.2.1 10 (by omega)).2.1
  --> g : cG 10 < gCount
  obtain ⟨a1, a2, a3⟩ := pVal_low P (y := 0) H.2.1.2 g le_rfl le_rfl hs
  --> a1 : ∀ (a : ℝ), s ≤ a → max (-0) 0 * √a ≤ 0 → pFirst fK (cG 10) 0 0 0 a ≤ pVal fK (cG 10) 0 0 0 s
  --> a2 : ∀ (a b : ℝ), 0 < a → s ∈ Set.Icc a b → pLow fK (cG 10) 0 0 0 a b ≤ pVal fK (cG 10) 0 0 0 s
  --> a3 : ∀ (a : ℝ), 0 < a → a ≤ s → -pDown fK (cG 10) 0 0 a ≤ pVal fK (cG 10) 0 0 0 s
  obtain ⟨b1, b2, b3⟩ := pVal_low P (y := 1) g H.2.1.1 le_rfl le_rfl hs
  --> b1 : ∀ (a : ℝ), s ≤ a → max (-1) 0 * √a ≤ 0 → pFirst (cG 10) fW 1 0 0 a ≤ pVal (cG 10) fW 1 0 0 s
  --> b2 : ∀ (a b : ℝ), 0 < a → s ∈ Set.Icc a b → pLow (cG 10) fW 1 0 0 a b ≤ pVal (cG 10) fW 1 0 0 s
  --> b3 : ∀ (a : ℝ), 0 < a → a ≤ s → -pDown (cG 10) fW 1 0 a ≤ pVal (cG 10) fW 1 0 0 s
  have z : gSum (cG 10) s = 0 := by simp [gSum, E.1.1]
  have key {x y a : ℝ} (h : 1 ≤ both (x + kPoly 3 a) (y + eta)) (a0 : 0 ≤ a) (as : a ≤ s) (hx : x ≤ pVal fK (cG 10) 0 0 0 s)
      (hy : y ≤ pVal (cG 10) fW 1 0 0 s) : 0 < KK s ∧ gSum fW s + (KK s)⁻¹ ≤ yukS s + eta := by
    simp only [pVal, z, zero_div] at hx hy
    --> hx : x ≤ gSum fK s - 0 + 0 * yukS s + 0 - 0;  hy : y ≤ 0 - gSum fW s + 1 * yukS s + 0 - 0
    have k : x + kPoly 3 a ≤ KK s := by unfold KK; /-> ⊢ x + kPoly 3 a ≤ gSum fK s + kPoly 3 s -/ linarith [kPoly_mono H (b := 3) (by omega) a0 as]
    have p : 0 < x + kPoly 3 a := by by_contra! n; rw [both, max_eq_right n] at h; /-> h : 1 ≤ 0 * (y + eta);  n : x + kPoly 3 a ≤ 0  ⊢ False -/ linarith
    rw [both, max_eq_left p.le, ← inv_le_iff_one_le_mul₀' p] at h
    --> h : (x + kPoly 3 a)⁻¹ ≤ y + eta
    exact ⟨p.trans_le k, by linarith [inv_anti₀ p k]⟩
  rcases mesh_cases P s with h | ⟨i, hi, h, h'⟩ | ⟨h, h'⟩
  --> h : s ≤ mesh 0
  · exact key H.2.2.1 le_rfl hs.le (a1 _ h (by simp)) (b1 _ h (by simp))
  --> i : ℕ;  hi : i < meshN;  h : 0 < mesh i;  h' : s ∈ Set.Icc (mesh i) (mesh (i + 1))
  · exact key (H.2.2.2.1 i hi) h.le h'.1 (a2 _ _ h h') (b2 _ _ h h')
  --> h : 0 < mesh meshN;  h' : mesh meshN ≤ s
  · exact key H.2.2.2.2.1 h.le h' (a3 _ h h') (b3 _ h h')
theorem env_le (H : Env.Facts) (R : Space) : ∑ b ∈ range 3, (kPoly b (‖cen b - R‖ ^ 2))⁻¹ ≤ 1 := by
  obtain ⟨h1, h2, h3, -⟩ := H.2.2.2.2.2
  --> h1 : ∀ b < 3, ∀ d < 3, ∀ i < gridN d + 1, if 0 < gridD b d i then ↑(gridD b d i) / 1000 < max 0 (max (if i = 0 then 0 else gridX d (i - 1) - posX b d) (if i = gridN d then 0 else posX b d - gridX d i)) ^ 2 else i = i
  --> h2 : ∀ n < 25001, ∀ b < 3, 1000000 ≤ ↑(envV b n) * kPoly b (↑n / 1000)
  --> h3 : ∀ i < gridN 0 + 1, ∀ j < gridN 1 + 1, ∀ k < gridN 2 + 1, ∑ b ∈ range 3, envV b (min 25000 (gridD b 0 i + gridD b 1 j + gridD b 2 k)) ≤ 1000000
  have c (d) (hd : d < 3) (x : ℝ) : ∃ i < gridN d + 1, ∀ b < 3, (gridD b d i : ℝ) / 1000 ≤ (posX b d - x) ^ 2 := by
    have ex : ∃ i, i = gridN d ∨ x ≤ gridX d i := ⟨_, .inl rfl⟩
    classical
    have lt : Nat.find ex < gridN d + 1 := Nat.lt_succ_of_le (Nat.find_le (.inl rfl))
    refine ⟨_, lt, fun b hb => ?_⟩
    --> b : ℕ;  hb : b < 3  ⊢ ↑(gridD b d (Nat.find ex)) / 1000 ≤ (posX b d - x) ^ 2
    have := h1 b hb d hd _ lt
    --> this : if 0 < gridD b d (Nat.find ex) then ↑(gridD b d (Nat.find ex)) / 1000 < max 0 (max (if Nat.find ex = 0 then 0 else gridX d (Nat.find ex - 1) - posX b d) (if Nat.find ex = gridN d then 0 else posX b d - gridX d (Nat.find ex))) ^ 2 else Nat.find ex = Nat.find ex
    by_cases p : 0 < gridD b d (Nat.find ex)
    swap; rw [Nat.eq_zero_of_not_pos p]; /-> p : ¬0 < gridD b d (Nat.find ex)  ⊢ ↑0 / 1000 ≤ (posX b d - x) ^ 2 -/ simp [sq_nonneg]
    --> p : 0 < gridD b d (Nat.find ex)
    rw [if_pos p] at this
    --> this : ↑(gridD b d (Nat.find ex)) / 1000 < max 0 (max (if Nat.find ex = 0 then 0 else gridX d (Nat.find ex - 1) - posX b d) (if Nat.find ex = gridN d then 0 else posX b d - gridX d (Nat.find ex))) ^ 2
    rw [← sq_abs]; refine this.le.trans (pow_le_pow_left₀ (le_max_left _ _) (max_le (abs_nonneg _) (max_le ?_ ?_)) _) <;> split_ifs with e
    --> e : Nat.find ex = 0  ⊢ 0 ≤ |posX b d - x|
    · exact abs_nonneg _
    --> e : ¬Nat.find ex = 0  ⊢ gridX d (Nat.find ex - 1) - posX b d ≤ |posX b d - x|
    · have := not_le.1 (not_or.1 (Nat.find_min ex (Nat.sub_one_lt e))).2
      --> this : gridX d (Nat.find ex - 1) < x
      linarith [neg_le_abs (posX b d - x)]
    --> e : Nat.find ex = gridN d  ⊢ 0 ≤ |posX b d - x|
    · exact abs_nonneg _
    --> e : ¬Nat.find ex = gridN d  ⊢ posX b d - gridX d (Nat.find ex) ≤ |posX b d - x|
    · linarith [le_abs_self (posX b d - x), (Nat.find_spec ex).resolve_left e]
  obtain ⟨i, hi, a⟩ := c 0 (by omega) (R 0)
  --> i : ℕ;  hi : i < gridN 0 + 1;  a : ∀ b < 3, ↑(gridD b 0 i) / 1000 ≤ (posX b 0 - R.ofLp 0) ^ 2
  obtain ⟨j, hj, a'⟩ := c 1 (by omega) (R 1)
  --> j : ℕ;  hj : j < gridN 1 + 1;  a' : ∀ b < 3, ↑(gridD b 1 j) / 1000 ≤ (posX b 1 - R.ofLp 1) ^ 2
  obtain ⟨k, hk, a''⟩ := c 2 (by omega) (R 2)
  --> k : ℕ;  hk : k < gridN 2 + 1;  a'' : ∀ b < 3, ↑(gridD b 2 k) / 1000 ≤ (posX b 2 - R.ofLp 2) ^ 2
  have t := (Nat.cast_le (α := ℝ)).2 (h3 i hi j hj k hk)
  --> t : ↑(∑ b ∈ range 3, envV b (min 25000 (gridD b 0 i + gridD b 1 j + gridD b 2 k))) ≤ ↑1000000
  rw [Nat.cast_sum, Nat.cast_ofNat, ← div_le_one (by norm_num), sum_div] at t
  --> t : ∑ i_1 ∈ range 3, ↑(envV i_1 (min 25000 (gridD i_1 0 i + gridD i_1 1 j + gridD i_1 2 k))) / 1000000 ≤ 1
  refine le_trans (sle fun b hb => ?_) t
  --> b : ℕ;  hb : b < 3
  --> ⊢ (kPoly b (‖cen b - R‖ ^ 2))⁻¹ ≤ ↑(envV b (min 25000 (gridD b 0 i + gridD b 1 j + gridD b 2 k))) / 1000000
  rw [inv_eq_one_div, div_le_div_iff₀ (kPoly_pos H (by omega) (sq_nonneg _)) (by norm_num), one_mul]
  --> ⊢ 1000000 ≤ ↑(envV b (min 25000 (gridD b 0 i + gridD b 1 j + gridD b 2 k))) * kPoly b (‖cen b - R‖ ^ 2)
  refine (h2 _ (Nat.lt_succ_of_le (min_le_left _ _)) b hb).trans (mul_le_mul_of_nonneg_left (kPoly_mono H (by omega) (by positivity) ?_) (by positivity))
  --> ⊢ ↑(min 25000 (gridD b 0 i + gridD b 1 j + gridD b 2 k)) / 1000 ≤ ‖cen b - R‖ ^ 2
  refine le_trans ?_ ((add_le_add (add_le_add (a b hb) (a' b hb)) (a'' b hb)).trans_eq (nsq (cen b - R)).symm)
  --> ⊢ … ≤ ↑(gridD b 0 i) / 1000 + ↑(gridD b 1 j) / 1000 + ↑(gridD b 2 k) / 1000
  rw [← add_div, ← add_div]; gcongr; /-> ⊢ ↑(min 25000 (gridD b 0 i + gridD b 1 j + gridD b 2 k)) ≤ ↑(gridD b 0 i) + ↑(gridD b 1 j) + ↑(gridD b 2 k) -/ exact_mod_cast min_le_right _ _
def KA (b : ℕ) (x y : Space) : ℝ := KK (‖x - y‖ ^ 2) * kPoly b (‖cen b - (2 : ℝ)⁻¹ • (x + y)‖ ^ 2)
theorem dpos {x y : Space} (h : x ≠ y) : 0 < ‖x - y‖ ^ 2 := pow_pos (norm_pos_iff.2 (sub_ne_zero.2 h)) 2
theorem KA_pos (P : Point.Facts) (E : Herm.Facts) (H : Env.Facts) {b} (hb : b < 3) {x y : Space} (h : x ≠ y) : 0 < KA b x y :=
  mul_pos (KK_le P E H (dpos h)).1 (kPoly_pos H (by omega) (sq_nonneg _))
theorem KA_le (P : Point.Facts) (E : Herm.Facts) (H : Env.Facts) {x y : Space} (h : x ≠ y) :
    gSum fW (‖x - y‖ ^ 2) + ∑ b ∈ range 3, (KA b x y)⁻¹ ≤ yukS (‖x - y‖ ^ 2) + eta := by
  obtain ⟨p, q⟩ := KK_le P E H (dpos h)
  --> p : 0 < KK (‖x - y‖ ^ 2);  q : gSum fW (‖x - y‖ ^ 2) + (KK (‖x - y‖ ^ 2))⁻¹ ≤ yukS (‖x - y‖ ^ 2) + eta
  simp only [KA, mul_inv, ← mul_sum]
  --> ⊢ gSum fW (‖x - y‖ ^ 2) + (KK (‖x - y‖ ^ 2))⁻¹ * ∑ i ∈ range 3, (kPoly i (‖cen i - 2⁻¹ • (x + y)‖ ^ 2))⁻¹ ≤ yukS (‖x - y‖ ^ 2) + eta
  linarith [mul_le_mul_of_nonneg_left (env_le H ((2 : ℝ)⁻¹ • (x + y))) (inv_pos.2 p).le]

def chi (L : ℕ) (x : Space) : ℝ := cloud (‖x - cen (5 + L)‖ ^ 2) (1 / chiA)
def chiM (L : ℕ) : ℝ := ∑ j ∈ range 10, sgQ j * cloud (dist2 (j / 2) (5 + L)) (1 / chiA + sgW j)
def vv (k : ℕ) (x : Space) : ℝ := ∑ L ∈ range nChi, onR k L * chi L x
def vm (k : ℕ) : ℝ := ∑ L ∈ range nChi, onR k L * chiM L
def sgV (e : ℕ) (x : Space) : ℝ := ∑ j ∈ range 10, sgQ j * cloud (‖x - cen (j / 2)‖ ^ 2) (wW e + sgW j)
theorem ons1 (H : Env.Facts) {N} (x : Config N) {e} (he : e < gN fW) (z : ℕ → ℝ) (hz : nE ≤ e → ∀ L, z L = 0) :
    ∑ i, sgV e (x i) - N * cloud 0 (wW e) / 2 - (∑ i ∈ range 10, ∑ j ∈ range 10, sgQ i * cloud (dist2 (i / 2) (j / 2)) (wW e + sgW i + sgW j) * sgQ j) / 2 +
      ∑ L ∈ range nChi, z L * (∑ i, chi L (x i) - chiM L) - quad nChi (onG e) z / 2 ≤ ∑ i, ∑ j ∈ Iio i, cloud (‖x i - x j‖ ^ 2) (wW e) := by
  obtain ⟨c0, s0, w0⟩ := H.2.2.2.2.2.2.2.2.1
  --> c0 : 0 < chiA;  s0 : ∀ j < 10, 0 ≤ sgW j
  --> w0 : ∀ e < gN fW, 0 < gA fW e ∧ 0 ≤ gC fW e ∧ (nE ≤ e ∨ wW e / 2 < 1 / chiA)
  obtain ⟨a0, -, o0⟩ := w0 e he
  --> a0 : 0 < gA fW e;  o0 : nE ≤ e ∨ wW e / 2 < 1 / chiA
  have W0 : 0 < wW e / 2 := by unfold wW; /-> ⊢ 0 < 1 / gA fW e / 2 -/ positivity
  have O0 : 0 < onW e := by unfold onW; split_ifs with h; /-> h : e < nE  ⊢ 0 < 1 / chiA - wW e / 2 -/ exacts [sub_pos.2 (o0.resolve_left (by omega)), one_pos]
  have K : PosKernel fun a b : Space × {s : ℝ // 0 < s} => cloud (‖a.1 - b.1‖ ^ 2) (a.2.1 + b.2.1) :=
    posKernel_cloud_overlap (fun a : Space × {s : ℝ // 0 < s} => a.1) (s := fun a => a.2.1) fun a => a.2.2
  have ko := (K.onsager (fun i => (x i, ⟨_, W0⟩)) ((range 10).disjSum (range nChi)) (Sum.elim sgQ z)
    (Sum.elim (fun j => (cen (j / 2), ⟨wW e / 2 + |sgW j|, by positivity⟩)) fun L => (cen (5 + L), ⟨_, O0⟩)))
  simp only [add_halves] at ko
  refine le_of_eq_of_le ?_ ko; clear ko
  have o (L R s) : z L * cloud R (wW e / 2 + s + onW e) = z L * cloud R (1 / chiA + s) := by
    unfold onW; split_ifs with h
    --> h : e < nE  ⊢ z L * cloud R (wW e / 2 + s + (1 / chiA - wW e / 2)) = z L * cloud R (1 / chiA + s)
    exacts [by congr 2; ring, by simp [hz (by omega)]]
  have e1 (y) : ∑ j ∈ range 10, sgQ j * cloud (‖y - cen (j / 2)‖ ^ 2) (wW e / 2 + (wW e / 2 + |sgW j|)) = sgV e y :=
    sc fun j hj => by rw [abs_of_nonneg (s0 j hj), ← add_assoc, add_halves]
  have e2 : ∑ i, ∑ L ∈ range nChi, z L * cloud (‖x i - cen (5 + L)‖ ^ 2) (wW e / 2 + onW e) = ∑ L ∈ range nChi, z L * ∑ i, chi L (x i) := by
    rw [sum_comm]; simp only [mul_sum]; /-> ⊢ ∑ y ∈ range nChi, ∑ x_1, z y * cloud (‖x x_1 - cen (5 + y)‖ ^ 2) (wW e / 2 + onW e) = ∑ x_1 ∈ range nChi, ∑ i, z x_1 * chi x_1 (x i) -/ exact sc fun L _ => sum_congr rfl fun _ _ => by simpa only [add_zero, chi] using o L _ 0
  have e3 : ∑ i ∈ range 10, ∑ j ∈ range 10, sgQ i * cloud (dist2 (i / 2) (j / 2)) (wW e / 2 + |sgW i| + (wW e / 2 + |sgW j|)) * sgQ j =
      ∑ i ∈ range 10, ∑ j ∈ range 10, sgQ i * cloud (dist2 (i / 2) (j / 2)) (wW e + sgW i + sgW j) * sgQ j :=
    sc fun i hi => sc fun j hj => by rw [abs_of_nonneg (s0 j hj), abs_of_nonneg (s0 i hi)]; congr 3; /-> i : ℕ;  hi : i < 10;  j : ℕ;  hj : j < 10  ⊢ wW e / 2 + sgW i + (wW e / 2 + sgW j) = wW e + sgW i + sgW j -/ ring
  have e4 : ∑ j ∈ range 10, ∑ L ∈ range nChi, sgQ j * cloud (dist2 (j / 2) (5 + L)) (wW e / 2 + |sgW j| + onW e) * z L = ∑ L ∈ range nChi, z L * chiM L := by
    rw [sum_comm]; simp only [chiM, mul_sum]; refine sc fun L _ => sc fun j hj => ?_
    --> L : ℕ;  x✝ : L < nChi;  j : ℕ;  hj : j < 10
    --> ⊢ … = z L * (sgQ j * cloud (dist2 (j / 2) (5 + L)) (1 / chiA + sgW j))
    rw [abs_of_nonneg (s0 j hj)]; /-> ⊢ sgQ j * cloud (dist2 (j / 2) (5 + L)) (wW e / 2 + sgW j + onW e) * z L = … -/ linear_combination sgQ j * o L (dist2 (j / 2) (5 + L)) (sgW j)
  have e5 : ∑ L ∈ range nChi, ∑ j ∈ range 10, z L * cloud (dist2 (5 + L) (j / 2)) (onW e + (wW e / 2 + |sgW j|)) * sgQ j = ∑ L ∈ range nChi, z L * chiM L := by
    rw [← e4, sum_comm]; refine sc fun j _ => sc fun L _ => ?_
    --> j : ℕ;  x✝¹ : j < 10;  L : ℕ;  x✝ : L < nChi
    --> ⊢ … = sgQ j * cloud (dist2 (j / 2) (5 + L)) (wW e / 2 + |sgW j| + onW e) * z L
    rw [← dist2_eq, norm_sub_rev, dist2_eq, add_comm (onW e)]; /-> ⊢ z L * … * sgQ j = sgQ j * cloud (dist2 (j / 2) (5 + L)) (wW e / 2 + |sgW j| + onW e) * z L -/ ring
  simp only [sum_disjSum, Sum.elim_inl, Sum.elim_inr, sum_add_distrib, sum_sub_distrib, dist2_eq, e1, e2, e3, e4, e5, mul_sub, quad, onG]
  simp; ring
theorem ons (H : Env.Facts) {N} (x : Config N) :
    ∑ i, ∑ e ∈ range (gN fW), wQ e * sgV e (x i) - N * gSum fW 0 / 2 - sgE + ∑ k ∈ range nY, (∑ i, vv k (x i) - vm k) ^ 2 ≤
      ∑ i, ∑ j ∈ Iio i, gSum fW (‖x i - x j‖ ^ 2) := by
  obtain ⟨⟨c0, s0, w0⟩, -, ps, -⟩ := H.2.2.2.2.2.2.2.2
  --> c0 : 0 < chiA;  s0 : ∀ j < 10, 0 ≤ sgW j
  --> w0 : ∀ e < gN fW, 0 < gA fW e ∧ 0 ≤ gC fW e ∧ (nE ≤ e ∨ wW e / 2 < 1 / chiA)
  --> ps : psd nY fun k m => (if k = m then 2 else 0) - ∑ e ∈ range (gN fW), wQ e * ∑ L ∈ range nChi, ∑ K ∈ range nChi, onB e k L * onG e L K * onB e m K
  have g (s) : gSum fW s = ∑ e ∈ range (gN fW), wQ e * cloud s (wW e) := sc fun e he => by
    --> s : ℝ;  e : ℕ;  he : e < gN fW  ⊢ gC fW e * Real.exp (-gA fW e * s) = wQ e * cloud s (wW e)
    have := (w0 e he).1
    --> this : 0 < gA fW e
    have : √(wW e) ≠ 0 := by unfold wW; /-> ⊢ √(1 / gA fW e) ≠ 0 -/ positivity
    rw [wQ, cloud, show -s / wW e = -gA fW e * s by unfold wW; field_simp]; /-> ⊢ gC fW e * Real.exp (-gA fW e * s) = gC fW e * √(wW e) ^ 3 * (Real.exp (-gA fW e * s) / √(wW e) ^ 3) -/ field_simp
  let ξ (L) := ∑ i, chi L (x i) - chiM L
  let y (k) := ∑ L ∈ range nChi, onR k L * ξ L
  have hy (k) : ∑ i, vv k (x i) - vm k = y k := by simp only [y, ξ, vv, vm, mul_sub, sum_sub_distrib, mul_sum]; /-> ⊢ ∑ i, ∑ L ∈ range nChi, onR k L * chi L (x i) - ∑ L ∈ range nChi, onR k L * chiM L = ∑ x_1 ∈ range nChi, ∑ i, onR k x_1 * chi x_1 (x i) - ∑ x ∈ range nChi, onR k x * chiM x -/ rw [sum_comm]
  have h := sle fun e he => mul_le_mul_of_nonneg_left (ons1 H x he (fun L => ∑ k ∈ range nY, y k * onB e k L) fun h L => by simp [onB, h.not_gt])
    (show 0 ≤ wQ e by have := (w0 e he).2.1; unfold wQ; /-> this : 0 ≤ gC fW e  ⊢ 0 ≤ gC fW e * √(wW e) ^ 3 -/ positivity)
  have a : ∑ e ∈ range (gN fW), wQ e * ∑ L ∈ range nChi, (∑ k ∈ range nY, y k * onB e k L) * ξ L = ∑ k ∈ range nY, 2 * y k ^ 2 := by
    simp only [sum_mul, mul_sum, sum_comm (t := range nY)]; refine sc fun k _ => ?_
    --> k : ℕ;  x✝ : k < nY
    --> ⊢ ∑ x ∈ range (gN fW), ∑ i ∈ range nChi, wQ x * (y k * onB x k i * ξ i) = 2 * y k ^ 2
    rw [sum_comm, sq, ← mul_assoc, mul_sum (a := 2 * y k)]; refine sc fun L _ => ?_
    --> L : ℕ;  x✝ : L < nChi
    --> ⊢ ∑ x ∈ range (gN fW), wQ x * (y k * onB x k L * ξ L) = 2 * y k * (onR k L * ξ L)
    rw [onR, sum_div, sum_mul, mul_sum (range (gN fW))]; /-> ⊢ … = ∑ i ∈ range (gN fW), 2 * y k * (wQ i * onB i k L / 2 * ξ L) -/ exact sc fun _ _ => by ring
  have b := quad_le ps y
  --> b : quad nY (fun i j => ∑ e ∈ range (gN fW), wQ e * ∑ L ∈ range nChi, ∑ K ∈ range nChi, onB e i L * onG e L K * onB e j K) y ≤ quad nY (fun i j => if i = j then 2 else 0) y
  rw [quad_diagonal, quad_sum] at b
  --> b : ∑ a ∈ range (gN fW), quad nY (fun i j => wQ a * ∑ L ∈ range nChi, ∑ K ∈ range nChi, onB a i L * onG a L K * onB a j K) y ≤ ∑ i ∈ range nY, 2 * y i ^ 2
  simp only [quad_mul] at b
  --> b : ∑ x ∈ range (gN fW), wQ x * quad nY (fun i j => ∑ L ∈ range nChi, ∑ K ∈ range nChi, onB x i L * onG x L K * onB x j K) y ≤ ∑ i ∈ range nY, 2 * y i ^ 2
  simp only [mul_add (wQ _), mul_sub (wQ _), sum_add_distrib, sum_sub_distrib, quad_conj, ← mul_div_assoc, mul_left_comm (wQ _) (N : ℝ), ← sum_div, ← mul_sum] at h
  simp only [hy, g, sum_comm (t := range (gN fW)), ← mul_sum, sgE, ← sum_div]
  --> ⊢ ∑ x_1 ∈ range (gN fW), wQ x_1 * ∑ i, sgV x_1 (x i) - (↑N * ∑ e ∈ range (gN fW), wQ e * cloud 0 (wW e)) / 2 - (∑ i ∈ range (gN fW), wQ i * ∑ i_1 ∈ range 10, ∑ j ∈ range 10, sgQ i_1 * cloud (dist2 (i_1 / 2) (j / 2)) (wW i + sgW i_1 + sgW j) * sgQ j) / 2 + ∑ x ∈ range nY, y x ^ 2 ≤ ∑ x_1 ∈ range (gN fW), wQ x_1 * ∑ i, ∑ i_1 < i, cloud (‖x i - x i_1‖ ^ 2) (wW x_1)
  rw [← mul_sum] at a b
  --> a : … = 2 * ∑ i ∈ range nY, y i ^ 2;  b : … ≤ 2 * ∑ i ∈ range nY, y i ^ 2
  unfold quad at b; /-> b : ∑ x ∈ range (gN fW), wQ x * ∑ i ∈ range nY, ∑ j ∈ range nY, y i * … i j * y j ≤ 2 * ∑ i ∈ range nY, y i ^ 2 -/ linarith
theorem sg_le (P : Point.Facts) (H : Env.Facts) {x : Space} (hx : ∀ b, x ≠ cen b) :
    ∑ b ∈ range 5, (nucZ b * yukS (‖x - cen b‖ ^ 2) - gSum (cF b) (‖x - cen b‖ ^ 2) - cP b 1 * (1 / ‖x - cen b‖ ^ 2) - cP b 3) ≤
      ∑ e ∈ range (gN fW), wQ e * sgV e x := by
  have r (f : ℕ → ℝ) : ∑ j ∈ range 10, f j = ∑ b ∈ range 5, ∑ i ∈ range 2, f (b * 2 + i) := by simp [sum_range_succ]; /-> ⊢ f 0 + f 1 + f 2 + f 3 + f 4 + f 5 + f 6 + f 7 + f 8 + f 9 = f 0 + f 1 + (f 2 + f 3) + (f 4 + f 5) + (f 6 + f 7) + (f 8 + f 9) -/ ring
  simp only [sgV, r, mul_sum]; rw [sum_comm]; refine sle fun b hb => ?_
  --> b : ℕ;  hb : b < 5
  --> ⊢ … - cP b 3 ≤ ∑ x_1 ∈ range (gN fW), ∑ i ∈ range 2, wQ x_1 * (sgQ (b * 2 + i) * cloud (‖x - cen ((b * 2 + i) / 2)‖ ^ 2) (wW x_1 + sgW (b * 2 + i)))
  obtain ⟨n, y, e, h⟩ := H.2.2.2.2.2.2.2.2.2.1 b hb
  --> n : gN (cG b) = gN fW * 2;  y : cP b 0 = -nucZ b;  e : cP b 2 = 0
  --> h : ∀ p < gN fW * 2, -gC (cG b) p ≤ sgC (b * 2 + p % 2) (p / 2) ∧ 0 ≤ -gC (cG b) p * (gA (cG b) p - 1 / (wW (p / 2) + sgW (b * 2 + p % 2)))
  have c := check P (k := b) (by omega) (dpos (hx b))
  --> c : gSum (cG b) (‖x - cen b‖ ^ 2) + cP b 2 / (‖x - cen b‖ ^ 2 + 1 / 256) ≤ gSum (cF b) (‖x - cen b‖ ^ 2) + cP b 0 * yukS (‖x - cen b‖ ^ 2) + cP b 1 / ‖x - cen b‖ ^ 2 + cP b 3
  rw [y, e, zero_div, ← mul_one_div] at c
  --> c : gSum (cG b) (‖x - cen b‖ ^ 2) + 0 ≤ gSum (cF b) (‖x - cen b‖ ^ 2) + -nucZ b * yukS (‖x - cen b‖ ^ 2) + cP b 1 * (1 / ‖x - cen b‖ ^ 2) + cP b 3
  refine le_trans (b := -gSum (cG b) (‖x - cen b‖ ^ 2)) (by linarith) ?_
  --> ⊢ -gSum (cG b) (‖x - cen b‖ ^ 2) ≤ …
  rw [← sum_range_div_mod, gSum, n, ← sum_neg_distrib]; refine sle fun p hp => ?_
  --> p : ℕ;  hp : p < gN fW * 2
  --> ⊢ -(gC (cG b) p * Real.exp (-gA (cG b) p * ‖x - cen b‖ ^ 2)) ≤ wQ (p / 2) * (sgQ (b * 2 + p % 2) * cloud (‖x - cen ((b * 2 + p % 2) / 2)‖ ^ 2) (wW (p / 2) + sgW (b * 2 + p % 2)))
  rw [← neg_mul]
  --> ⊢ -gC (cG b) p * … ≤ …
  obtain ⟨u, v⟩ := h p hp
  --> u : -gC (cG b) p ≤ sgC (b * 2 + p % 2) (p / 2)
  --> v : 0 ≤ -gC (cG b) p * (gA (cG b) p - 1 / (wW (p / 2) + sgW (b * 2 + p % 2)))
  rw [show (b * 2 + p % 2) / 2 = b by omega]
  --> ⊢ … ≤ wQ (p / 2) * (sgQ (b * 2 + p % 2) * cloud (‖x - cen b‖ ^ 2) (wW (p / 2) + sgW (b * 2 + p % 2)))
  have s0 := dpos (hx b)
  --> s0 : 0 < ‖x - cen b‖ ^ 2
  generalize ‖x - cen b‖ ^ 2 = s at s0
  --> s : ℝ;  s0 : 0 < s
  --> ⊢ -gC (cG b) p * Real.exp (-gA (cG b) p * s) ≤ wQ (p / 2) * (sgQ (b * 2 + p % 2) * cloud s (wW (p / 2) + sgW (b * 2 + p % 2)))
  refine le_trans ?_ ((mul_le_mul_of_nonneg_right u (Real.exp_pos (-(1 / (wW (p / 2) + sgW (b * 2 + p % 2))) * s)).le).trans_eq (by unfold sgC cloud; /-> ⊢ wQ (p / 2) * sgQ (b * 2 + p % 2) / √(wW (p / 2) + sgW (b * 2 + p % 2)) ^ 3 * Real.exp (-(1 / (wW (p / 2) + sgW (b * 2 + p % 2))) * s) = wQ (p / 2) * (sgQ (b * 2 + p % 2) * (Real.exp (-s / (wW (p / 2) + sgW (b * 2 + p % 2))) / √(wW (p / 2) + sgW (b * 2 + p % 2)) ^ 3)) -/ ring_nf))
  --> ⊢ … ≤ -gC (cG b) p * Real.exp (-(1 / (wW (p / 2) + sgW (b * 2 + p % 2))) * s)
  generalize 1 / (wW (p / 2) + sgW (b * 2 + p % 2)) = a at v
  --> a : ℝ;  v : 0 ≤ -gC (cG b) p * (gA (cG b) p - a)
  --> ⊢ -gC (cG b) p * Real.exp (-gA (cG b) p * s) ≤ -gC (cG b) p * Real.exp (-a * s)
  rcases mul_nonneg_iff.1 v with ⟨v, w⟩ | ⟨v, w⟩
  --> v : 0 ≤ -gC (cG b) p;  w : 0 ≤ gA (cG b) p - a
  · exact mul_le_mul_of_nonneg_left (Real.exp_le_exp.2 (by nlinarith only [w, s0])) v
  --> v : -gC (cG b) p ≤ 0;  w : gA (cG b) p - a ≤ 0
  · exact mul_le_mul_of_nonpos_left (Real.exp_le_exp.2 (by nlinarith only [w, s0])) v
end My
end
end

-- Module Rdm
section
noncomputable section
namespace My
open QM Finset QM.Fock

def ov (f g : Space → ℝ) : ℝ := ∫ y, f y * g y
theorem ov_comm (f g : Space → ℝ) : ov f g = ov g f := by simp only [ov, mul_comm]
def gam (Ψ : Fock) (f g : Space → ℝ) : ℝ := ∑ s ∈ range 2, inner ℝ (destroy s f Ψ) (destroy s g Ψ)
def Gam (Ψ : Fock) (a b c d : Space → ℝ) : ℝ := ∑ s ∈ range 2, ∑ t ∈ range 2,
  inner ℝ (destroy t b (destroy s a Ψ)) (destroy t d (destroy s c Ψ))
def Ev (Ψ : Fock) (a b : Space → ℝ) : Fock := ∑ s ∈ range 2, create s b (destroy s a Ψ)
variable {Ψ : Fock} {a b c d : Space → ℝ}
theorem gam_comm (a b) : gam Ψ a b = gam Ψ b a := sum_congr rfl fun _ _ => real_inner_comm _ _
theorem in_d (s f) (u v : Fock) : inner ℝ u (create s f v) = inner ℝ (destroy s f u) v := by
  rw [real_inner_comm, inner_create, real_inner_comm]
theorem in_cc (s t) (u v : Fock) (ha : Rapid a) (hb : Rapid b) : inner ℝ (create s a u) (create t b v) =
    (if s = t then ov a b else 0) * inner ℝ u v - inner ℝ (destroy t b u) (destroy s a v) := by
  rw [inner_create, destroy_create _ _ _ ha hb, inner_sub_right, real_inner_smul_right, in_d]; rfl
theorem Gam_alt : Gam Ψ a d b c = -∑ s ∈ range 2, ∑ t ∈ range 2,
    inner ℝ (destroy t d (destroy s a Ψ)) (destroy s b (destroy t c Ψ)) := by
  simp only [Gam, ← sum_neg_distrib]
  --> ⊢ ∑ s ∈ range 2, ∑ t ∈ range 2, inner ℝ ((destroy t d) ((destroy s a) Ψ)) ((destroy t c) ((destroy s b) Ψ)) = ∑ x ∈ range 2, ∑ x_1 ∈ range 2, -inner ℝ ((destroy x_1 d) ((destroy x a) Ψ)) ((destroy x b) ((destroy x_1 c) Ψ))
  refine sum_congr rfl fun s _ => sum_congr rfl fun t _ => ?_
  --> s : ℕ;  x✝¹ : s ∈ range 2;  t : ℕ;  x✝ : t ∈ range 2
  --> ⊢ … = -inner ℝ ((destroy t d) ((destroy s a) Ψ)) ((destroy s b) ((destroy t c) Ψ))
  rw [destroy_destroy t s Ψ (f := c), inner_neg_right]
theorem Ev_Ev (hb : Rapid b) (hd : Rapid d) :
    inner ℝ (Ev Ψ a b) (Ev Ψ c d) = gam Ψ a c * ov b d + Gam Ψ a d b c := by
  rw [Gam_alt]
  --> ⊢ inner ℝ (Ev Ψ a b) (Ev Ψ c d) = gam Ψ a c * ov b d + -∑ s ∈ range 2, ∑ t ∈ range 2, inner ℝ ((destroy t d) ((destroy s a) Ψ)) ((destroy s b) ((destroy t c) Ψ))
  simp [Ev, gam, sum_range_succ, inner_add_left, inner_add_right, in_cc _ _ _ _ hb hd]; ring
theorem in_Ev : inner ℝ Ψ (Ev Ψ a b) = gam Ψ a b := by
  rw [gam_comm]; /-> ⊢ inner ℝ Ψ (Ev Ψ a b) = gam Ψ b a -/ simp only [Ev, inner_sum, in_d, gam]
def Tv (Ψ : Fock) (k : ℕ) (a b : Space → ℝ) : Fock :=
  if k = 0 then create 0 b (destroy 0 a Ψ) - create 1 b (destroy 1 a Ψ) else
  if k = 1 then create 0 b (destroy 1 a Ψ) - create 1 b (destroy 0 a Ψ) else
  create 0 b (destroy 1 a Ψ) + create 1 b (destroy 0 a Ψ)
theorem Tv_Tv (hb : Rapid b) (hd : Rapid d) : ∑ k ∈ range 3, inner ℝ (Tv Ψ k a b) (Tv Ψ k c d) =
    3 * (gam Ψ a c * ov b d) - 2 * Gam Ψ a d c b - Gam Ψ a d b c := by
  rw [Gam_alt (b := b)]
  --> ⊢ … = … - -∑ s ∈ range 2, ∑ t ∈ range 2, inner ℝ ((destroy t d) ((destroy s a) Ψ)) ((destroy s b) ((destroy t c) Ψ))
  simp [Tv, gam, Gam, sum_range_succ, inner_add_left, inner_add_right, inner_sub_left, inner_sub_right,
    in_cc _ _ _ _ hb hd]; ring
theorem Qv_Qv (h : inner ℝ Ψ Ψ = 1) (ha : Rapid a) (hb : Rapid b) (hc : Rapid c) (hd : Rapid d) :
    ∑ k ∈ range 2 ×ˢ range 2, inner ℝ (create k.1 a (create k.2 b Ψ)) (create k.1 c (create k.2 d Ψ)) =
    Gam Ψ a b c d + 2 * ((ov a c - gam Ψ a c) * ov b d) + 2 * ((ov b d - gam Ψ b d) * ov a c) -
      (ov a d - gam Ψ a d) * ov b c - (ov b c - gam Ψ b c) * ov a d := by
  have e : Gam Ψ a b c d = Gam Ψ c d a b :=
    sum_congr rfl fun _ _ => sum_congr rfl fun _ _ => real_inner_comm _ _
  rw [e, gam_comm a c, gam_comm b d, gam_comm a d, gam_comm b c]
  --> ⊢ … = Gam Ψ c d a b + 2 * ((ov a c - gam Ψ c a) * ov b d) + 2 * ((ov b d - gam Ψ d b) * ov a c) - (ov a d - gam Ψ d a) * ov b c - (ov b c - gam Ψ c b) * ov a d
  simp only [sum_product, in_cc _ _ _ _ ha hc, in_cc _ _ _ _ hb hd, destroy_create _ _ _ hc hb,
    destroy_create _ _ _ ha hd, inner_sub_left, inner_sub_right, real_inner_smul_left, real_inner_smul_right, h]
  simp only [in_d, inner_create, ← ov.eq_1, ov_comm c b]
  simp [gam, Gam, sum_range_succ]; ring

variable {N up : ℕ} {ψ : Config N → ℝ}
def Xv (Ψ : Fock) (v : Space → ℝ) (m : ℝ) : Fock := number 0 v Ψ + number 1 v Ψ - m • Ψ
theorem Xv_Ev {v : Space → ℝ} {C : ℝ} (m : ℝ) (hv : Measurable v) (hC : ∀ y, |v y| ≤ C) (ha : Rapid a) (hb : Rapid b) :
    inner ℝ (Xv Ψ v m) (Ev Ψ a b) - inner ℝ (Xv Ψ v m) (Ev Ψ b a) =
      gam Ψ a (fun y => v y * b y) - gam Ψ b (fun y => v y * a y) := by
  have k (s t : ℕ) := inner_number s (destroy t b Ψ) (destroy t a Ψ) hv hC
  --> k : ∀ (s t : ℕ), inner ℝ ((number s v) ((destroy t b) Ψ)) ((destroy t a) Ψ) = inner ℝ ((destroy t b) Ψ) ((number s v) ((destroy t a) Ψ))
  simp only [real_inner_comm _ (destroy _ b Ψ), number_destroy _ _ _ ha hv hC, number_destroy _ _ _ hb hv hC,
    inner_sub_left] at k
  --> k : ∀ (s t : ℕ), inner ℝ ((destroy t b) ((number s v) Ψ)) ((destroy t a) Ψ) - inner ℝ (if t = s then (destroy t fun y => v y * b y) Ψ else 0) ((destroy t a) Ψ) = inner ℝ ((destroy t a) ((number s v) Ψ)) ((destroy t b) Ψ) - inner ℝ (if t = s then (destroy t fun y => v y * a y) Ψ else 0) ((destroy t b) Ψ)
  have k1 := k 0 0; have k2 := k 0 1; have k3 := k 1 0; have k4 := k 1 1
  --> k1 : inner ℝ ((destroy 0 b) ((number 0 v) Ψ)) ((destroy 0 a) Ψ) - inner ℝ (if 0 = 0 then (destroy 0 fun y => v y * b y) Ψ else 0) ((destroy 0 a) Ψ) = inner ℝ ((destroy 0 a) ((number 0 v) Ψ)) ((destroy 0 b) Ψ) - inner ℝ (if 0 = 0 then (destroy 0 fun y => v y * a y) Ψ else 0) ((destroy 0 b) Ψ)
  --> k2 : inner ℝ ((destroy 1 b) ((number 0 v) Ψ)) ((destroy 1 a) Ψ) - inner ℝ (if 1 = 0 then (destroy 1 fun y => v y * b y) Ψ else 0) ((destroy 1 a) Ψ) = inner ℝ ((destroy 1 a) ((number 0 v) Ψ)) ((destroy 1 b) Ψ) - inner ℝ (if 1 = 0 then (destroy 1 fun y => v y * a y) Ψ else 0) ((destroy 1 b) Ψ)
  --> k3 : inner ℝ ((destroy 0 b) ((number 1 v) Ψ)) ((destroy 0 a) Ψ) - inner ℝ (if 0 = 1 then (destroy 0 fun y => v y * b y) Ψ else 0) ((destroy 0 a) Ψ) = inner ℝ ((destroy 0 a) ((number 1 v) Ψ)) ((destroy 0 b) Ψ) - inner ℝ (if 0 = 1 then (destroy 0 fun y => v y * a y) Ψ else 0) ((destroy 0 b) Ψ)
  --> k4 : inner ℝ ((destroy 1 b) ((number 1 v) Ψ)) ((destroy 1 a) Ψ) - inner ℝ (if 1 = 1 then (destroy 1 fun y => v y * b y) Ψ else 0) ((destroy 1 a) Ψ) = inner ℝ ((destroy 1 a) ((number 1 v) Ψ)) ((destroy 1 b) Ψ) - inner ℝ (if 1 = 1 then (destroy 1 fun y => v y * a y) Ψ else 0) ((destroy 1 b) Ψ)
  simp only [Xv, inner_sub_left, inner_add_left, real_inner_smul_left, in_Ev]
  --> ⊢ inner ℝ ((number 0 v) Ψ) (Ev Ψ a b) + inner ℝ ((number 1 v) Ψ) (Ev Ψ a b) - m * gam Ψ a b - (inner ℝ ((number 0 v) Ψ) (Ev Ψ b a) + inner ℝ ((number 1 v) Ψ) (Ev Ψ b a) - m * gam Ψ b a) = …
  rw [gam_comm b a, gam_comm a (fun y => v y * b y), gam_comm b (fun y => v y * a y)]
  --> ⊢ … - (… - m * gam Ψ a b) = gam Ψ (fun y => v y * b y) a - gam Ψ (fun y => v y * a y) b
  simp [Ev, gam, sum_range_succ, inner_add_right, in_d] at k1 k2 k3 k4 ⊢
  --> k1 : … - inner ℝ ((destroy 0 fun y => v y * b y) Ψ) ((destroy 0 a) Ψ) = … - inner ℝ ((destroy 0 fun y => v y * a y) Ψ) ((destroy 0 b) Ψ)
  --> k2 : inner ℝ ((destroy 1 b) ((number 0 v) Ψ)) ((destroy 1 a) Ψ) = inner ℝ ((destroy 1 a) ((number 0 v) Ψ)) ((destroy 1 b) Ψ)
  --> k3 : inner ℝ ((destroy 0 b) ((number 1 v) Ψ)) ((destroy 0 a) Ψ) = inner ℝ ((destroy 0 a) ((number 1 v) Ψ)) ((destroy 0 b) Ψ)
  --> k4 : … - inner ℝ ((destroy 1 fun y => v y * b y) Ψ) ((destroy 1 a) Ψ) = … - inner ℝ ((destroy 1 fun y => v y * a y) Ψ) ((destroy 1 b) Ψ)
  --> ⊢ (long)
  linarith
theorem Xv_Xv {v : Space → ℝ} {C : ℝ} (m : ℝ) (hv : Measurable v) (hC : ∀ y, |v y| ≤ C) (hP : Pauli up ψ) (hψ : Rapid ψ) :
    inner ℝ (Xv (embed up ψ) v m) (Xv (embed up ψ) v m) = ∫ x, (∑ i, v (x i) - m) ^ 2 * ψ x ^ 2 := by
  have hs (i : Fin N) : Slow fun x : Config N => v (x i) := Slow.of_bounded (by fun_prop) C fun _ => hC _
  let n (s : ℕ) (x : Config N) := ∑ i with spin up i = s, v (x i)
  have hn (s) : Slow (n s) := Slow.of_bounded (by unfold n; fun_prop) _ fun x => (abs_sum_le_sum_abs _ _).trans (sum_le_sum fun i _ => hC _)
  have e (s) {φ : Config N → ℝ} (h : Rapid φ) : number s v (embed up φ) = embed up fun x => n s x * φ x :=
    number_embed s h hv hC
  have t (x : Config N) : ∑ i, v (x i) = n 0 x + n 1 x := by rw [sum_by_spin up]; /-> ⊢ ∑ s ∈ range 2, ∑ i with spin up i = s, v (x i) = n 0 x + n 1 x -/ simp [sum_range_succ, n]
  clear_value n
  simp only [Xv, inner_sub_left, inner_add_left, real_inner_smul_left, inner_number _ _ _ hv hC, t,
    inner_sub_right, inner_add_right, real_inner_smul_right, map_smul]
  simp (disch := fun_prop) only [e, inner_embed hP hψ]
  simp (disch := fun_prop) only [← integral_const_mul, ← integral_add, ← integral_sub]
  --> ⊢ ∫ (a : Config N), ψ a * (n 0 a * (n 0 a * ψ a)) + ψ a * (n 1 a * (n 0 a * ψ a)) - m * (ψ a * (n 0 a * ψ a)) + (ψ a * (n 0 a * (n 1 a * ψ a)) + ψ a * (n 1 a * (n 1 a * ψ a)) - m * (ψ a * (n 1 a * ψ a))) - (m * (ψ a * (n 0 a * ψ a)) + m * (ψ a * (n 1 a * ψ a)) - m * (m * (ψ a * ψ a))) = ∫ (x : Config N), (n 0 x + n 1 x - m) ^ 2 * ψ x ^ 2
  congr 1; ext x; /-> x : Config N  ⊢ ψ x * (n 0 x * (n 0 x * ψ x)) + ψ x * (n 1 x * (n 0 x * ψ x)) - m * (ψ x * (n 0 x * ψ x)) + (ψ x * (n 0 x * (n 1 x * ψ x)) + ψ x * (n 1 x * (n 1 x * ψ x)) - m * (ψ x * (n 1 x * ψ x))) - (m * (ψ x * (n 0 x * ψ x)) + m * (ψ x * (n 1 x * ψ x)) - m * (m * (ψ x * ψ x))) = (n 0 x + n 1 x - m) ^ 2 * ψ x ^ 2 -/ ring
theorem gam_eq (hP : Pauli up ψ) (hψ : Rapid ψ) (ha : Rapid a) (hb : Rapid b) :
    gam (embed up ψ) a b = ∑ i, rdm₁ ψ i a b := by
  rw [sum_by_spin up]; /-> ⊢ gam (embed up ψ) a b = ∑ s ∈ range 2, ∑ i with spin up i = s, rdm₁ ψ i a b -/ simp only [gam, inner_destroy₁ _ hP hψ ha hb, spinRdm₁]
theorem Gam_eq (hP : Pauli up ψ) (hψ : Rapid ψ) (ha : Rapid a) (hb : Rapid b) (hc : Rapid c) (hd : Rapid d) :
    Gam (embed up ψ) a b c d = ∑ i, ∑ j ∈ Iio i,
      (rdm₂ ψ i j (fun y => a (y 0) * b (y 1)) (fun y => c (y 0) * d (y 1)) +
       rdm₂ ψ j i (fun y => a (y 0) * b (y 1)) (fun y => c (y 0) * d (y 1))) := by
  rw [sum_pairs_by_spin up]; /-> ⊢ Gam (embed up ψ) a b c d = ∑ s ∈ range 2, ∑ t ∈ range 2, ∑ i with spin up i = s, ∑ j with spin up j = t ∧ j ≠ i, rdm₂ ψ i j (fun y => a (y 0) * b (y 1)) fun y => c (y 0) * d (y 1) -/ simp only [Gam, inner_destroy₂ _ _ hP hψ ha hb hc hd, spinRdm₂]
end My
end
end

-- Module Pair
section
noncomputable section
namespace My
open QM Finset Numerics

abbrev T4 := ℕ → ℕ → ℕ → ℕ → ℝ
def S4 (a b c d : ℕ) (f : T4) : ℝ := ∑ i ∈ range a, ∑ j ∈ range b, ∑ k ∈ range c, ∑ m ∈ range d, f i j k m
theorem S4_cg {a b c d} {f g : T4} (h : ∀ i < a, ∀ j < b, ∀ k < c, ∀ m < d, f i j k m = g i j k m) : S4 a b c d f = S4 a b c d g :=
  sc fun i a => sc fun j b => sc fun k c => sc fun m d => h i a j b k c m d
theorem S4_12 (a b c d f) : S4 a b c d f = S4 b a c d fun i j k m => f j i k m := sum_comm
theorem S4_23 (a b c d f) : S4 a b c d f = S4 a c b d fun i j k m => f i k j m := sc fun _ _ => sum_comm
theorem S4_34 (a b c d f) : S4 a b c d f = S4 a b d c fun i j k m => f i j m k := sc fun _ _ => sc fun _ _ => sum_comm
theorem S4_sum (a b c d) (t : Finset ℕ) (f : ℕ → T4) : S4 a b c d (fun i j k m => ∑ x ∈ t, f x i j k m) = ∑ x ∈ t, S4 a b c d (f x) := by
  simp only [S4, sum_comm (t := t)]
theorem S4_mul (a b c d f) (x : ℝ) : x * S4 a b c d f = S4 a b c d fun i j k m => x * f i j k m := by simp only [S4, mul_sum]
scoped notation "Fn" => Space → ℝ
structure Sh where
  (nc n : ℕ)
  l : ℕ → ℕ
  φ : ℕ → ℕ → Fn
abbrev PT := ℕ → ℕ → ℕ → ℕ → ℕ → T4
namespace Sh
variable (s : Sh)
def pair (X : ℕ → T4) (P : PT) (F : Fn → Fn → Fn → Fn → ℝ) : ℝ :=
  ∑ β ∈ range s.nc, S4 s.n s.n s.n s.n fun p q r t => X β p q r t *
    S4 (2 * s.l p + 1) (2 * s.l q + 1) (2 * s.l r + 1) (2 * s.l t + 1) fun a b c d =>
      P β (s.l p) (s.l q) (s.l r) (s.l t) a b c d * F (s.φ p a) (s.φ q b) (s.φ r c) (s.φ t d)
theorem p12 (X P F) : s.pair X P F = s.pair (fun β p q r t => X β q p r t) (fun β p q r t a b c d => P β q p r t b a c d) fun a b c d => F b a c d :=
  sc fun _ _ => (S4_12 ..).trans (S4_cg fun _ _ _ _ _ _ _ _ => congrArg _ (S4_12 ..))
theorem p23 (X P F) : s.pair X P F = s.pair (fun β p q r t => X β p r q t) (fun β p q r t a b c d => P β p r q t a c b d) fun a b c d => F a c b d :=
  sc fun _ _ => (S4_23 ..).trans (S4_cg fun _ _ _ _ _ _ _ _ => congrArg _ (S4_23 ..))
theorem p34 (X P F) : s.pair X P F = s.pair (fun β p q r t => X β p q t r) (fun β p q r t a b c d => P β p q t r a b d c) fun a b c d => F a b d c :=
  sc fun _ _ => (S4_34 ..).trans (S4_cg fun _ _ _ _ _ _ _ _ => congrArg _ (S4_34 ..))
theorem padd (X P) (F G : Fn → Fn → Fn → Fn → ℝ) : s.pair X P (fun a b c d => F a b c d + G a b c d) = s.pair X P F + s.pair X P G := by
  simp only [pair, S4, mul_add _ (F _ _ _ _), mul_add (X _ _ _ _ _), sum_add_distrib]
theorem psub (X P) (F G : Fn → Fn → Fn → Fn → ℝ) : s.pair X P (fun a b c d => F a b c d - G a b c d) = s.pair X P F - s.pair X P G := by
  simp only [pair, S4, mul_sub, sum_sub_distrib]
theorem pmul (X P) (x : ℝ) (F : Fn → Fn → Fn → Fn → ℝ) : s.pair X P (fun a b c d => x * F a b c d) = x * s.pair X P F := by
  simp only [pair, S4, mul_left_comm _ x, ← mul_sum]
theorem psum {ι} (t : Finset ι) (X P) (F : ι → Fn → Fn → Fn → Fn → ℝ) :
    s.pair X P (fun a b c d => ∑ i ∈ t, F i a b c d) = ∑ i ∈ t, s.pair X P (F i) := by
  induction t using Finset.cons_induction with
  --> ⊢ (s.pair X P fun a b c d => ∑ i ∈ ∅, F i a b c d) = ∑ i ∈ ∅, s.pair X P (F i)
  | empty => simp [pair, S4]
  --> a : ι;  h : a ∉ t;  ih : (s.pair X P fun a b c d => ∑ i ∈ t, F i a b c d) = ∑ i ∈ t, s.pair X P (F i)
  --> ⊢ (s.pair X P fun a_1 b c d => ∑ i ∈ cons a t h, F i a_1 b c d) = ∑ i ∈ cons a t h, s.pair X P (F i)
  | cons a t h ih => simp only [sum_cons, padd, ih]
theorem xadd (X Y : ℕ → T4) (P F) : s.pair (fun β p q r t => X β p q r t + Y β p q r t) P F = s.pair X P F + s.pair Y P F := by
  simp only [pair, S4, add_mul, sum_add_distrib]
theorem xsub (X Y : ℕ → T4) (P F) : s.pair (fun β p q r t => X β p q r t - Y β p q r t) P F = s.pair X P F - s.pair Y P F := by
  simp only [pair, S4, sub_mul, sum_sub_distrib]
theorem xmul (x : ℝ) (X : ℕ → T4) (P F) : s.pair (fun β p q r t => x * X β p q r t) P F = x * s.pair X P F := by
  simp only [pair, S4, mul_assoc x, ← mul_sum]
theorem pcg (hφ : ∀ p a, Rapid (s.φ p a)) (X P) {F G : Fn → Fn → Fn → Fn → ℝ}
    (h : ∀ a b c d, Rapid a → Rapid b → Rapid c → Rapid d → F a b c d = G a b c d) : s.pair X P F = s.pair X P G := by
  simp only [pair, h _ _ _ _ (hφ _ _) (hφ _ _) (hφ _ _) (hφ _ _)]
theorem recouple {nl} (hl : ∀ p < s.n, s.l p < nl) (X F) {P Q : PT} (R : ℕ → ℕ → T4)
    (h : ∀ β < s.nc, ∀ i < nl, ∀ j < nl, ∀ k < nl, ∀ m < nl, ∀ a < 2 * i + 1, ∀ b < 2 * j + 1, ∀ c < 2 * k + 1, ∀ d < 2 * m + 1,
      P β i j k m a b c d = ∑ γ ∈ range s.nc, R β γ i j k m * Q γ i j k m a b c d) :
    s.pair X P F = s.pair (fun γ p q r t => ∑ β ∈ range s.nc, X β p q r t * R β γ (s.l p) (s.l q) (s.l r) (s.l t)) Q F := by
  simp only [pair, sum_mul, S4_sum]
  rw [sum_comm]; refine sc fun β hβ => ?_
  --> β : ℕ;  hβ : β < s.nc  ⊢ (long)
  rw [← S4_sum]; refine S4_cg fun p hp q hq r hr t ht => ?_
  --> p : ℕ;  hp : p < s.n;  q : ℕ;  hq : q < s.n;  r : ℕ;  hr : r < s.n;  t : ℕ;  ht : t < s.n  ⊢ (long)
  simp only [S4_mul]; rw [← S4_sum]; refine S4_cg fun a ha b hb c hc d hd => ?_
  --> a : ℕ;  ha : a < 2 * s.l p + 1;  b : ℕ;  hb : b < 2 * s.l q + 1;  c : ℕ;  hc : c < 2 * s.l r + 1
  --> d : ℕ;  hd : d < 2 * s.l t + 1
  --> ⊢ X β p q r t * (P β (s.l p) (s.l q) (s.l r) (s.l t) a b c d * F (s.φ p a) (s.φ q b) (s.φ r c) (s.φ t d)) = ∑ x ∈ range s.nc, X β p q r t * R β x (s.l p) (s.l q) (s.l r) (s.l t) * (Q x (s.l p) (s.l q) (s.l r) (s.l t) a b c d * F (s.φ p a) (s.φ q b) (s.φ r c) (s.φ t d))
  rw [h β hβ _ (hl p hp) _ (hl q hq) _ (hl r hr) _ (hl t ht) a ha b hb c hc d hd, sum_mul, mul_sum]
  --> ⊢ ∑ i ∈ range s.nc, X β p q r t * (R β i (s.l p) (s.l q) (s.l r) (s.l t) * Q i (s.l p) (s.l q) (s.l r) (s.l t) a b c d * …) = …
  exact sc fun _ _ => by ring
def OO (O : T4) (g : Fn → Fn → ℝ) : ℝ :=
  ∑ p ∈ range s.n, ∑ r ∈ range s.n, ∑ a ∈ range (2 * s.l p + 1), ∑ c ∈ range (2 * s.l r + 1), O p r a c * g (s.φ p a) (s.φ r c)
def ob (Sr Sa : ℕ → ℕ → ℝ) (X : ℕ → T4) (P : PT) : T4 := fun p r a c =>
  ∑ β ∈ range s.nc, ∑ q ∈ range s.n, (∑ t ∈ range s.n, if s.l q = s.l t then X β p q r t * Sr q t else 0) *
    ∑ b ∈ range (2 * s.l q + 1), P β (s.l p) (s.l q) (s.l r) (s.l q) a b c b * Sa (s.l q) b
theorem OO_sum (t : Finset ℕ) (O : ℕ → T4) (g) : s.OO (fun p r a c => ∑ x ∈ t, O x p r a c) g = ∑ x ∈ t, s.OO (O x) g := by
  simp only [OO, sum_mul, sum_comm (t := t)]
def Over (Sr Sa : ℕ → ℕ → ℝ) : Prop := ∀ q < s.n, ∀ t < s.n, ∀ b < 2 * s.l q + 1, ∀ d < 2 * s.l t + 1,
  ov (s.φ q b) (s.φ t d) = if s.l q = s.l t ∧ b = d then Sr q t * Sa (s.l q) b else 0
theorem pob {Sr Sa} (h : s.Over Sr Sa) (X P) (g : Fn → Fn → ℝ) :
    s.pair X P (fun a b c d => g a c * ov b d) = s.OO (s.ob Sr Sa X P) g := by
  unfold ob; rw [OO_sum]; refine sc fun β _ => ?_
  --> β : ℕ;  x✝ : β < s.nc  ⊢ (long)
  rw [S4_23]; refine sc fun p _ => sc fun r _ => ?_
  --> p : ℕ;  x✝¹ : p < s.n;  r : ℕ;  x✝ : r < s.n  ⊢ (long)
  simp only [sum_mul (range s.n), sum_comm (t := range s.n) (s := range (2 * _ + 1))]
  refine sc fun q hq => sc fun t ht => ?_
  --> q : ℕ;  hq : q < s.n;  t : ℕ;  ht : t < s.n  ⊢ (long)
  rw [S4_23, S4_mul]; refine sc fun a _ => sc fun c _ => ?_
  --> a : ℕ;  x✝¹ : a < 2 * s.l p + 1;  c : ℕ;  x✝ : c < 2 * s.l r + 1
  --> ⊢ ∑ k ∈ range (2 * s.l q + 1), ∑ m ∈ range (2 * s.l t + 1), (fun i j k m => X β p q r t * (P β (s.l p) (s.l q) (s.l r) (s.l t) i k j m * (g (s.φ p i) (s.φ r j) * ov (s.φ q k) (s.φ t m)))) a c k m = ((if s.l q = s.l t then X β p q r t * Sr q t else 0) * ∑ b ∈ range (2 * s.l q + 1), P β (s.l p) (s.l q) (s.l r) (s.l q) a b c b * Sa (s.l q) b) * g (s.φ p a) (s.φ r c)
  rw [mul_sum, sum_mul]; refine sc fun b hb => ?_
  --> b : ℕ;  hb : b < 2 * s.l q + 1
  --> ⊢ ∑ m ∈ range (2 * s.l t + 1), … a c b m = … * (… * Sa (s.l q) b) * g (s.φ p a) (s.φ r c)
  beta_reduce
  --> ⊢ ∑ m ∈ range (2 * s.l t + 1), X β p q r t * (P β (s.l p) (s.l q) (s.l r) (s.l t) a b c m * (g (s.φ p a) (s.φ r c) * ov (s.φ q b) (s.φ t m))) = …
  refine (sc fun d hd => by rw [h q hq t ht b hb d hd]).trans ?_
  --> ⊢ ∑ i ∈ range (2 * s.l t + 1), X β p q r t * (P β (s.l p) (s.l q) (s.l r) (s.l t) a b c i * (g (s.φ p a) (s.φ r c) * if s.l q = s.l t ∧ b = i then Sr q t * Sa (s.l q) b else 0)) = …
  by_cases e : s.l q = s.l t
  --> e : s.l q = s.l t
  · simp only [← e, true_and, mul_ite, mul_zero, sum_ite_eq, mem_range, hb, if_true]; /-> ⊢ X β p q r t * (… * (g (s.φ p a) (s.φ r c) * (Sr q t * Sa (s.l q) b))) = X β p q r t * Sr q t * (P β (s.l p) (s.l q) (s.l r) (s.l q) a b c b * Sa (s.l q) b) * g (s.φ p a) (s.φ r c) -/ ring
  --> e : ¬s.l q = s.l t
  · simp [e]
end Sh

structure Cp where
  (dM sz : ℕ → ℕ)
  w : ℕ → ℕ → ℝ
  U : ℕ → ℕ → ℕ → ℕ → ℕ → ℕ → ℝ
  (P Q : ℕ → ℕ → ℕ)
def Cp.Pr (k : Cp) : PT := fun β i j l m a b c d => ∑ M ∈ range (k.dM β), k.w β M * k.U β i j M a b * k.U β l m M c d
variable {V : Type*} [AddCommGroup V] [Module ℝ V] (s : Sh) (k : Cp)
def UU (v : Fn → Fn → V) (β M p q : ℕ) : V :=
  ∑ a ∈ range (2 * s.l p + 1), ∑ b ∈ range (2 * s.l q + 1), k.U β (s.l p) (s.l q) M a b • v (s.φ p a) (s.φ q b)
def Listed : Prop := ∀ β < s.nc, ∀ f : ℕ → ℕ → ℝ, (∀ p q, (∀ M a b, k.U β (s.l p) (s.l q) M a b = 0) → f p q = 0) →
  ∑ p ∈ range s.n, ∑ q ∈ range s.n, f p q = ∑ i ∈ range (k.sz β), f (k.P β i) (k.Q β i)
def UL (v : Fn → Fn → V) (β M i : ℕ) : V := UU s k v β M (k.P β i) (k.Q β i)
def Cp.XL (X : ℕ → T4) (β i j : ℕ) : ℝ := X β (k.P β i) (k.Q β i) (k.P β j) (k.Q β j)
variable {s k}
theorem pair_gram (hL : Listed s k) (B : V →ₗ[ℝ] V →ₗ[ℝ] ℝ) (v : Fn → Fn → V) (X) :
    s.pair X k.Pr (fun a b c d => B (v a b) (v c d)) = ∑ β ∈ range s.nc, ∑ M ∈ range (k.dM β), k.w β M *
      ∑ i ∈ range (k.sz β), ∑ j ∈ range (k.sz β), k.XL X β i j * B (UL s k v β M i) (UL s k v β M j) := by
  refine sc fun β hβ => ?_
  --> β : ℕ;  hβ : β < s.nc
  --> ⊢ (S4 s.n s.n s.n s.n fun p q r t => X β p q r t * S4 (2 * s.l p + 1) (2 * s.l q + 1) (2 * s.l r + 1) (2 * s.l t + 1) fun a b c d => k.Pr β (s.l p) (s.l q) (s.l r) (s.l t) a b c d * (fun a b c d => (B (v a b)) (v c d)) (s.φ p a) (s.φ q b) (s.φ r c) (s.φ t d)) = …
  simp only [Cp.Pr, sum_mul, S4_sum, mul_sum (range (k.dM β))]
  --> ⊢ (∑ x ∈ range (k.dM β), S4 s.n s.n s.n s.n fun i j k_1 m => X β i j k_1 m * S4 (2 * s.l i + 1) (2 * s.l j + 1) (2 * s.l k_1 + 1) (2 * s.l m + 1) fun i_1 j_1 k_2 m_1 => k.w β x * k.U β (s.l i) (s.l j) x i_1 j_1 * k.U β (s.l k_1) (s.l m) x k_2 m_1 * (B (v (s.φ i i_1) (s.φ j j_1))) (v (s.φ k_1 k_2) (s.φ m m_1))) = …
  refine sc fun M _ => ?_
  --> M : ℕ;  x✝ : M < k.dM β
  --> ⊢ (S4 s.n s.n s.n s.n fun i j k_1 m => X β i j k_1 m * S4 (2 * s.l i + 1) (2 * s.l j + 1) (2 * s.l k_1 + 1) (2 * s.l m + 1) fun i_1 j_1 k_2 m_1 => k.w β M * k.U β (s.l i) (s.l j) M i_1 j_1 * k.U β (s.l k_1) (s.l m) M k_2 m_1 * …) = …
  trans k.w β M * S4 s.n s.n s.n s.n fun p q r t => X β p q r t * B (UU s k v β M p q) (UU s k v β M r t)
  --> ⊢ … = k.w β M * S4 s.n s.n s.n s.n fun p q r t => X β p q r t * (B (UU s k v β M p q)) (UU s k v β M r t)
  · rw [S4_mul]; refine S4_cg fun p _ q _ r _ t _ => ?_
    --> p : ℕ;  x✝³ : p < s.n;  q : ℕ;  x✝² : q < s.n;  r : ℕ;  x✝¹ : r < s.n;  t : ℕ;  x✝ : t < s.n
    --> ⊢ (X β p q r t * S4 (2 * s.l p + 1) (2 * s.l q + 1) (2 * s.l r + 1) (2 * s.l t + 1) fun i j k_1 m => k.w β M * k.U β (s.l p) (s.l q) M i j * k.U β (s.l r) (s.l t) M k_1 m * (B (v (s.φ p i) (s.φ q j))) (v (s.φ r k_1) (s.φ t m))) = k.w β M * (X β p q r t * …)
    rw [UU]; simp only [map_sum, LinearMap.sum_apply, map_smul, LinearMap.smul_apply]
    --> ⊢ … = k.w β M * (X β p q r t * ∑ x ∈ range (2 * s.l p + 1), ∑ x_1 ∈ range (2 * s.l q + 1), k.U β (s.l p) (s.l q) M x x_1 • (B (v (s.φ p x) (s.φ q x_1))) (UU s k v β M r t))
    simp only [UU, map_sum, map_smul, S4, smul_eq_mul, mul_sum]
    exact sc fun _ _ => sc fun _ _ => sc fun _ _ => sc fun _ _ => by ring
  --> ⊢ (k.w β M * S4 s.n s.n s.n s.n fun p q r t => X β p q r t * (B (UU s k v β M p q)) (UU s k v β M r t)) = …
  · congr 1; rw [S4, hL β hβ _ fun p q h => by simp [UU, h]]
    --> ⊢ ∑ i ∈ range (k.sz β), ∑ k_1 ∈ range s.n, ∑ m ∈ range s.n, X β (k.P β i) (k.Q β i) k_1 m * (B (UU s k v β M (k.P β i) (k.Q β i))) (UU s k v β M k_1 m) = …
    exact sc fun i _ => hL β hβ _ fun p q h => by simp [UU, h]
theorem pair_inner (hL : Listed s k) (v : Fn → Fn → Fock) (X) :
    s.pair X k.Pr (fun a b c d => inner ℝ (v a b) (v c d)) = ∑ β ∈ range s.nc, ∑ M ∈ range (k.dM β), k.w β M *
      ∑ i ∈ range (k.sz β), ∑ j ∈ range (k.sz β), k.XL X β i j * inner ℝ (UL s k v β M i) (UL s k v β M j) :=
  pair_gram hL (innerₗ Fock) v X
theorem pair_pos {ι} (t : Finset ι) (hL : Listed s k) (hw : ∀ β < s.nc, ∀ M < k.dM β, 0 < k.w β M) (v : ι → Fn → Fn → Fock) {X}
    (hX : ∀ β < s.nc, psd (k.sz β) (k.XL X β)) : 0 ≤ s.pair X k.Pr (fun a b c d => ∑ i ∈ t, inner ℝ (v i a b) (v i c d)) := by
  rw [Sh.psum]; refine sum_nonneg fun i _ => ?_
  --> i : ι;  x✝ : i ∈ t  ⊢ 0 ≤ s.pair X k.Pr fun a b c d => inner ℝ (v i a b) (v i c d)
  rw [pair_inner hL]
  --> ⊢ 0 ≤ ∑ β ∈ range s.nc, ∑ M ∈ range (k.dM β), k.w β M * ∑ i_1 ∈ range (k.sz β), ∑ j ∈ range (k.sz β), k.XL X β i_1 j * inner ℝ (UL s k (v i) β M i_1) (UL s k (v i) β M j)
  exact sum_nonneg fun β hβ => sum_nonneg fun M hM => mul_nonneg (hw β (mem_range.1 hβ) M (mem_range.1 hM)).le
    (Fock.sum_inner_nonneg (hX β (mem_range.1 hβ)) _)
theorem pair_border {Ψ : Fock} (h1 : inner ℝ Ψ Ψ = 1) (hL : Listed s k) (hw : ∀ β < s.nc, ∀ M < k.dM β, 0 < k.w β M) (X)
    (E C : ℕ → ℕ → ℕ → ℝ) (B : T4)
    (hX : ∀ β < s.nc, psd (k.sz β + k.dM β) fun i j => if i < k.sz β then
      (if j < k.sz β then k.XL X β i j + E β i j else B β (k.P β i) (k.Q β i) (j - k.sz β)) else if j < k.sz β then 0 else C β (i - k.sz β) (j - k.sz β)) :
    0 ≤ s.pair X k.Pr (fun a b c d => inner ℝ (Ev Ψ a b) (Ev Ψ c d)) +
      (∑ β ∈ range s.nc, ∑ M ∈ range (k.dM β), k.w β M * ∑ i ∈ range (k.sz β), ∑ j ∈ range (k.sz β), E β i j * inner ℝ (UL s k (Ev Ψ) β M i) (UL s k (Ev Ψ) β M j)) +
      s.OO (fun p q a b => ∑ β ∈ range s.nc, ∑ M ∈ range (k.dM β), k.w β M * B β p q M * k.U β (s.l p) (s.l q) M a b) (gam Ψ) +
      ∑ β ∈ range s.nc, ∑ M ∈ range (k.dM β), k.w β M * C β M M := by
  rw [pair_inner hL, Sh.OO_sum, ← sum_add_distrib, ← sum_add_distrib, ← sum_add_distrib]
  refine sum_nonneg fun β hβ => ?_
  --> β : ℕ;  hβ : β ∈ range s.nc
  --> ⊢ 0 ≤ ∑ M ∈ range (k.dM β), k.w β M * ∑ i ∈ range (k.sz β), ∑ j ∈ range (k.sz β), k.XL X β i j * … + ∑ M ∈ range (k.dM β), k.w β M * ∑ i ∈ range (k.sz β), ∑ j ∈ range (k.sz β), E β i j * inner ℝ (UL s k (Ev Ψ) β M i) (UL s k (Ev Ψ) β M j) + s.OO (fun p q a b => …) (gam Ψ) + …
  rw [Sh.OO_sum, ← sum_add_distrib, ← sum_add_distrib, ← sum_add_distrib]
  --> ⊢ 0 ≤ ∑ x ∈ range (k.dM β), (k.w β x * ∑ i ∈ range (k.sz β), ∑ j ∈ range (k.sz β), k.XL X β i j * inner ℝ (UL s k (Ev Ψ) β x i) (UL s k (Ev Ψ) β x j) + k.w β x * ∑ i ∈ range (k.sz β), ∑ j ∈ range (k.sz β), E β i j * inner ℝ (UL s k (Ev Ψ) β x i) (UL s k (Ev Ψ) β x j) + s.OO (fun p q a b => k.w β x * B β p q x * k.U β (s.l p) (s.l q) x a b) (gam Ψ) + k.w β x * C β x x)
  refine sum_nonneg fun M hM => ?_
  --> M : ℕ;  hM : M ∈ range (k.dM β)
  --> ⊢ 0 ≤ k.w β M * ∑ i ∈ range (k.sz β), ∑ j ∈ range (k.sz β), k.XL X β i j * inner ℝ (UL s k (Ev Ψ) β M i) (UL s k (Ev Ψ) β M j) + k.w β M * ∑ i ∈ range (k.sz β), ∑ j ∈ range (k.sz β), E β i j * inner ℝ (UL s k (Ev Ψ) β M i) (UL s k (Ev Ψ) β M j) + s.OO (fun p q a b => k.w β M * B β p q M * k.U β (s.l p) (s.l q) M a b) (gam Ψ) + k.w β M * C β M M
  rw [mem_range] at hβ hM
  --> hβ : β < s.nc;  hM : M < k.dM β
  have e : s.OO (fun p q a b => k.w β M * B β p q M * k.U β (s.l p) (s.l q) M a b) (gam Ψ) =
      k.w β M * ∑ i ∈ range (k.sz β), B β (k.P β i) (k.Q β i) M * inner ℝ (UL s k (Ev Ψ) β M i) Ψ := by
    unfold UL
    --> ⊢ … = k.w β M * ∑ i ∈ range (k.sz β), B β (k.P β i) (k.Q β i) M * inner ℝ (UU s k (Ev Ψ) β M (k.P β i) (k.Q β i)) Ψ
    rw [← hL β hβ (fun p q => B β p q M * inner ℝ (UU s k (Ev Ψ) β M p q) Ψ) fun p q h => by simp [UU, h]]
    --> ⊢ … = k.w β M * ∑ p ∈ range s.n, ∑ q ∈ range s.n, B β p q M * inner ℝ (UU s k (Ev Ψ) β M p q) Ψ
    simp only [Sh.OO, real_inner_comm Ψ, UU, inner_sum, real_inner_smul_right, in_Ev, mul_sum, mul_assoc]
  rw [e, ← mul_add, ← mul_add, ← mul_add]
  --> ⊢ 0 ≤ k.w β M * (… + … + ∑ i ∈ range (k.sz β), B β (k.P β i) (k.Q β i) M * inner ℝ (UL s k (Ev Ψ) β M i) Ψ + C β M M)
  refine mul_nonneg (hw β hβ M hM).le ((Fock.sum_inner_nonneg (hX β hβ)
    fun i => if i < k.sz β then UL s k (Ev Ψ) β M i else (if i = k.sz β + M then 1 else 0 : ℝ) • Ψ).trans_eq ?_)
  --> ⊢ ∑ i ∈ range (k.sz β + k.dM β), ∑ j ∈ range (k.sz β + k.dM β), (if i < k.sz β then if j < k.sz β then k.XL X β i j + E β i j else B β (k.P β i) (k.Q β i) (j - k.sz β) else if j < k.sz β then 0 else C β (i - k.sz β) (j - k.sz β)) * inner ℝ (if i < k.sz β then UL s k (Ev Ψ) β M i else (if i = k.sz β + M then 1 else 0) • Ψ) (if j < k.sz β then UL s k (Ev Ψ) β M j else (if j = k.sz β + M then 1 else 0) • Ψ) = … + C β M M
  rw [sum_range_add, ← sum_add_distrib, ← sum_add_distrib]
  have n (x : ℕ) : ¬ k.sz β + x < k.sz β := by omega
  congr 1
  · refine sc fun i hi => ?_
    --> i : ℕ;  hi : i < k.sz β  ⊢ (long)
    rw [sum_range_add, ← sum_add_distrib]; congr 1
    · exact sc fun j hj => by simp only [hi, hj, if_true, add_mul]
    --> ⊢ ∑ x ∈ range (k.dM β), (if i < k.sz β then if k.sz β + x < k.sz β then k.XL X β i (k.sz β + x) + E β i (k.sz β + x) else B β (k.P β i) (k.Q β i) (k.sz β + x - k.sz β) else if k.sz β + x < k.sz β then 0 else C β (i - k.sz β) (k.sz β + x - k.sz β)) * inner ℝ … (if k.sz β + x < k.sz β then UL s k (Ev Ψ) β M (k.sz β + x) else (if k.sz β + x = k.sz β + M then 1 else 0) • Ψ) = …
    · simp only [hi, n, if_true, if_false, real_inner_smul_right]; /-> ⊢ ∑ x ∈ range (k.dM β), … * (… * inner ℝ (UL s k (Ev Ψ) β M i) Ψ) = … -/ simp [hM]
  --> ⊢ ∑ x ∈ range (k.dM β), ∑ j ∈ range (k.sz β + k.dM β), (if k.sz β + x < k.sz β then if j < k.sz β then k.XL X β (k.sz β + x) j + E β (k.sz β + x) j else B β (k.P β (k.sz β + x)) (k.Q β (k.sz β + x)) (j - k.sz β) else if j < k.sz β then 0 else C β (k.sz β + x - k.sz β) (j - k.sz β)) * inner ℝ (if k.sz β + x < k.sz β then UL s k (Ev Ψ) β M (k.sz β + x) else (if k.sz β + x = k.sz β + M then 1 else 0) • Ψ) … = C β M M
  · simp only [n, if_false, sum_range_add, real_inner_smul_right, real_inner_smul_left, h1]
    --> ⊢ ∑ x ∈ range (k.dM β), (∑ x_1 ∈ range (k.sz β), (if x_1 < k.sz β then 0 else C β (k.sz β + x - k.sz β) (x_1 - k.sz β)) * (… * inner ℝ Ψ (if x_1 < k.sz β then UL s k (Ev Ψ) β M x_1 else (if x_1 = k.sz β + M then 1 else 0) • Ψ)) + ∑ x_1 ∈ range (k.dM β), C β (k.sz β + x - k.sz β) (k.sz β + x_1 - k.sz β) * ((if k.sz β + x = k.sz β + M then 1 else 0) * ((if k.sz β + x_1 = k.sz β + M then 1 else 0) * 1))) = C β M M
    rw [sum_add_distrib, sum_eq_zero fun i _ => sum_eq_zero fun j hj => by simp [mem_range.1 hj]]
    --> ⊢ 0 + ∑ x ∈ range (k.dM β), … = C β M M
    simp [hM]

def Sh.oq (s : Sh) (Sr Sa : ℕ → ℕ → ℝ) (X : ℕ → T4) (P : PT) : T4 := fun p r a c =>
  2 * s.ob Sr Sa X P p r a c + 2 * s.ob Sr Sa (fun β p q r t => X β q p t r) (fun β p q r t a b c d => P β q p t r b a d c) p r a c -
  s.ob Sr Sa (fun β p q r t => X β p q t r) (fun β p q r t a b c d => P β p q t r a b d c) p r a c -
  s.ob Sr Sa (fun β p q r t => X β q p r t) (fun β p q r t a b c d => P β q p r t b a c d) p r a c
theorem pair_dqg {Ψ : Fock} (h1 : inner ℝ Ψ Ψ = 1) (hL : Listed s k) (hw : ∀ β < s.nc, ∀ M < k.dM β, 0 < k.w β M)
    (hφ : ∀ p a, Rapid (s.φ p a)) {Sr Sa} (hS : s.Over Sr Sa) {nl} (hl : ∀ p < s.n, s.l p < nl) (R R' : ℕ → ℕ → T4)
    (h : ∀ β < s.nc, ∀ i < nl, ∀ j < nl, ∀ l < nl, ∀ m < nl, ∀ a < 2 * i + 1, ∀ b < 2 * j + 1, ∀ c < 2 * l + 1, ∀ d < 2 * m + 1,
      k.Pr β i l m j a c d b = ∑ γ ∈ range s.nc, R β γ i j l m * k.Pr γ i j l m a b c d)
    (h' : ∀ β < s.nc, ∀ i < nl, ∀ j < nl, ∀ l < nl, ∀ m < nl, ∀ a < 2 * i + 1, ∀ b < 2 * j + 1, ∀ c < 2 * l + 1, ∀ d < 2 * m + 1,
      k.Pr β i m l j a d c b = ∑ γ ∈ range s.nc, R' β γ i j l m * k.Pr γ i j l m a b c d)
    (sw : ∀ β < s.nc, ∀ i < nl, ∀ j < nl, ∀ l < nl, ∀ m < nl, ∀ a < 2 * i + 1, ∀ b < 2 * j + 1, ∀ c < 2 * l + 1, ∀ d < 2 * m + 1,
      k.Pr β j i m l b a d c = k.Pr β i j l m a b c d)
    (X Y Z : ℕ → T4) (hY : ∀ β < s.nc, psd (k.sz β) (k.XL Y β)) (hZ : ∀ β < s.nc, psd (k.sz β) (k.XL Z β)) :
    s.pair X k.Pr (fun a b c d => inner ℝ (Ev Ψ a b) (Ev Ψ c d)) ≤
      s.pair (fun γ p q r t => Z γ p q r t + ∑ β ∈ range s.nc, (X β p r t q - Y β p r t q) * R β γ (s.l p) (s.l q) (s.l r) (s.l t) -
        ∑ β ∈ range s.nc, Y β p t r q * R' β γ (s.l p) (s.l q) (s.l r) (s.l t) - ∑ β ∈ range s.nc, Y β q r t p * R' β γ (s.l q) (s.l p) (s.l t) (s.l r)) k.Pr (Gam Ψ) +
      s.OO (s.ob Sr Sa (fun β p q r t => X β p q r t + 3 * Y β p q r t) k.Pr) (gam Ψ) - s.OO (s.oq Sr Sa Z k.Pr) (gam Ψ) + s.OO (s.oq Sr Sa Z k.Pr) ov := by
  have y := pair_pos (range 3) hL hw (Tv Ψ) hY
  --> y : 0 ≤ s.pair Y k.Pr fun a b c d => ∑ i ∈ range 3, inner ℝ (Tv Ψ i a b) (Tv Ψ i c d)
  have z := pair_pos (range 2 ×ˢ range 2) hL hw (fun k a b => Fock.create k.1 a (Fock.create k.2 b Ψ)) hZ
  --> z : 0 ≤ s.pair Z k.Pr fun a b c d => ∑ i ∈ range 2 ×ˢ range 2, inner ℝ ((Fock.create i.1 a) ((Fock.create i.2 b) Ψ)) ((Fock.create i.1 c) ((Fock.create i.2 d) Ψ))
  rw [s.pcg hφ _ _ fun a b c d _ hb _ hd => Tv_Tv hb hd, s.psub, s.psub, s.pmul _ _ 3, s.pmul _ _ 2] at y
  --> y : 0 ≤ ((3 * s.pair Y k.Pr fun a b c d => gam Ψ a c * ov b d) - 2 * s.pair Y k.Pr fun a b c d => Gam Ψ a d c b) - s.pair Y k.Pr fun a b c d => Gam Ψ a d b c
  rw [s.pcg hφ _ _ fun a b c d => Qv_Qv h1, s.psub, s.psub, s.padd, s.padd, s.pmul _ _ 2, s.pmul _ _ 2] at z
  --> z : 0 ≤ (((s.pair Z k.Pr (Gam Ψ) + 2 * s.pair Z k.Pr fun a b c d => (ov a c - gam Ψ a c) * ov b d) + 2 * s.pair Z k.Pr fun a b c d => (ov b d - gam Ψ b d) * ov a c) - s.pair Z k.Pr fun a b c d => (ov a d - gam Ψ a d) * ov b c) - s.pair Z k.Pr fun a b c d => (ov b c - gam Ψ b c) * ov a d
  rw [s.pcg hφ X _ fun a b c d _ hb _ hd => Ev_Ev hb hd, s.padd, ← s.pob hS, s.xadd X, s.xmul 3, s.xsub, s.xsub, s.xadd,
    ← s.recouple hl (fun β p q r t => Y β q r t p) _ (P := fun β p q r t a b c d => k.Pr β q r t p b c d a) (Q := k.Pr) (fun β γ i j l m => R' β γ j i m l)
      (fun β hβ i hi j hj l hl m hm a ha b hb c hc d hd => (h' β hβ j hj i hi m hm l hl b hb a ha d hd c hc).trans
        (sc fun γ hγ => by rw [sw γ hγ i hi j hj l hl m hm a ha b hb c hc d hd])),
    ← s.recouple hl (fun β p q r t => X β p r t q - Y β p r t q) _ R h, ← s.recouple hl (fun β p q r t => Y β p t r q) _ R' h', s.xsub]
  have a (X) := (s.p34 X k.Pr fun a b c d => Gam Ψ a d b c).trans (s.p23 ..)
  --> a : ∀ (X : ℕ → T4), (s.pair X k.Pr fun a b c d => Gam Ψ a d b c) = s.pair (fun β p q r t => X β p r t q) (fun β p q r t a b c d => k.Pr β p r t q a c d b) fun a b c d => Gam Ψ a b c d
  --> ⊢ (long)
  have b := ((s.p34 Y k.Pr fun a b c d => Gam Ψ a d c b).trans (s.p23 ..)).trans (s.p34 ..)
  --> b : (s.pair Y k.Pr fun a b c d => Gam Ψ a d c b) = s.pair (fun β p q r t => Y β p t r q) (fun β p q r t a b c d => k.Pr β p t r q a d c b) fun a b c d => Gam Ψ a b c d
  --> ⊢ (long)
  have b' := ((s.p34 Y k.Pr fun a b c d => Gam Ψ d a b c).trans (s.p23 ..)).trans (s.p12 ..)
  --> b' : (s.pair Y k.Pr fun a b c d => Gam Ψ d a b c) = s.pair (fun β p q r t => Y β q r t p) (fun β p q r t a b c d => k.Pr β q r t p b c d a) fun a b c d => Gam Ψ a b c d
  --> ⊢ (long)
  have b'' := s.pcg hφ Y k.Pr (F := fun a b c d => Gam Ψ d a b c) (G := fun a b c d => Gam Ψ a d c b) fun a b c d _ _ _ _ =>
    sum_comm.trans (sc fun x _ => sc fun y _ => by rw [Fock.destroy_destroy x y Ψ (f := a), Fock.destroy_destroy x y Ψ (f := c), inner_neg_neg])
  --> b'' : (s.pair Y k.Pr fun a b c d => Gam Ψ d a b c) = s.pair Y k.Pr fun a b c d => Gam Ψ a d c b
  --> ⊢ (long)
  let g (a b) := ov a b - gam Ψ a b
  have c1 := s.pob hS Z k.Pr g
  --> c1 : (s.pair Z k.Pr fun a b c d => g a c * ov b d) = s.OO (s.ob Sr Sa Z k.Pr) g  ⊢ (long)
  have c2 := ((s.p12 Z k.Pr fun a b c d => g b d * ov a c).trans (s.p34 ..)).trans (s.pob hS _ _ g)
  --> c2 : (s.pair Z k.Pr fun a b c d => g b d * ov a c) = s.OO (s.ob Sr Sa (fun β p q r t => Z β q p t r) fun β p q r t a b c d => k.Pr β q p t r b a d c) g
  --> ⊢ (long)
  have c3 := (s.p34 Z k.Pr fun a b c d => g a d * ov b c).trans (s.pob hS _ _ g)
  --> c3 : (s.pair Z k.Pr fun a b c d => g a d * ov b c) = s.OO (s.ob Sr Sa (fun β p q r t => Z β p q t r) fun β p q r t a b c d => k.Pr β p q t r a b d c) g
  --> ⊢ (long)
  have c4 := (s.p12 Z k.Pr fun a b c d => g b c * ov a d).trans (s.pob hS _ _ g)
  --> c4 : (s.pair Z k.Pr fun a b c d => g b c * ov a d) = s.OO (s.ob Sr Sa (fun β p q r t => Z β q p r t) fun β p q r t a b c d => k.Pr β q p r t b a c d) g
  --> ⊢ (long)
  have d (A B C D : T4) : s.OO (fun p r a c => 2 * A p r a c + 2 * B p r a c - C p r a c - D p r a c) g = 2 * s.OO A g + 2 * s.OO B g - s.OO C g - s.OO D g := by
    simp only [Sh.OO, sub_mul, add_mul, mul_assoc, sum_sub_distrib, sum_add_distrib, ← mul_sum]
  have e (A) : s.OO A g = s.OO A ov - s.OO A (gam Ψ) := by simp only [Sh.OO, g, mul_sub, sum_sub_distrib]
  have f := (e (s.oq Sr Sa Z k.Pr)).symm.trans (d _ _ _ _)
  --> f : s.OO (s.oq Sr Sa Z k.Pr) ov - s.OO (s.oq Sr Sa Z k.Pr) (gam Ψ) = 2 * s.OO (s.ob Sr Sa Z k.Pr) g + 2 * s.OO (s.ob Sr Sa (fun β p q r t => Z β q p t r) fun β p q r t a b c d => k.Pr β q p t r b a d c) g - s.OO (s.ob Sr Sa (fun β p q r t => Z β p q t r) fun β p q r t a b c d => k.Pr β p q t r a b d c) g - s.OO (s.ob Sr Sa (fun β p q r t => Z β q p r t) fun β p q r t a b c d => k.Pr β q p r t b a c d) g
  --> ⊢ (long)
  rw [← c1, ← c2, ← c3, ← c4] at f
  --> f : … = (((2 * s.pair Z k.Pr fun a b c d => g a c * ov b d) + 2 * s.pair Z k.Pr fun a b c d => g b d * ov a c) - s.pair Z k.Pr fun a b c d => g a d * ov b c) - s.pair Z k.Pr fun a b c d => g b c * ov a d
  --> ⊢ (long)
  linarith [a X, a Y]

def P2 (a b : Fn) (y : Config 2) : ℝ := a (y 0) * b (y 1)
theorem P2_rapid {a b : Fn} (ha : Rapid a) (hb : Rapid b) : Rapid (P2 a b) := by unfold P2; fun_prop
theorem baz (hL : Listed s k) (hw : ∀ β < s.nc, ∀ M < k.dM β, 0 < k.w β M) (hφ : ∀ p a, Rapid (s.φ p a))
    {K W : Config 2 → ℝ} (hK : Slow K) (hW : Weight W) (KW : ∀ᵐ y, 0 < K y ∧ W y = (K y)⁻¹) (G : ℕ → ℕ → ℕ → ℝ)
    (hG : ∀ β < s.nc, ∀ M < k.dM β, ∀ i < k.sz β, ∀ γ < s.nc, ∀ N < k.dM γ, ∀ j < k.sz γ,
      k.w β M * ∫ y, K y * (UL s k P2 β M i y * UL s k P2 γ N j y) = if β = γ then if M = N then G β i j else 0 else 0)
    (D) (hD : ∀ β < s.nc, ∀ M < k.dM β, (∀ z, 0 ≤ quad (k.sz β) (G β) z) → ∀ x, ∃ z : ℕ → ℝ,
      2 * quad (k.sz β) (k.XL D β) x ≤ 2 * ∑ i ∈ range (k.sz β), z i * x i - quad (k.sz β) (G β) z)
    {u : Config 2 → ℝ} (hu : Rapid u) :
    2 * s.pair D k.Pr (fun a b c d => (∫ y, P2 a b y * u y) * ∫ y, P2 c d y * u y) ≤ ∫ y, W y * u y ^ 2 := by
  have r2 (p a q b) := P2_rapid (hφ p a) (hφ q b)
  --> r2 : ∀ (p a q b : ℕ), Rapid (P2 (s.φ p a) (s.φ q b))
  have ap (β M i) : UL s k P2 β M i = fun y => UL s k (fun a b => P2 a b y) β M i := by ext y; /-> y : Config 2  ⊢ UL s k P2 β M i y = UL s k (fun a b => P2 a b y) β M i -/ simp [UL, UU]
  have r (β M i) : Rapid (UL s k P2 β M i) := by rw [ap]; simp only [UL, UU, smul_eq_mul]; /-> ⊢ Rapid fun y => ∑ x ∈ range (2 * s.l (k.P β i) + 1), ∑ x_1 ∈ range (2 * s.l (k.Q β i) + 1), k.U β (s.l (k.P β i)) (s.l (k.Q β i)) M x x_1 * P2 (s.φ (k.P β i) x) (s.φ (k.Q β i) x_1) y -/ fun_prop
  have e (β M i) : UL s k (fun a b => ∫ y, P2 a b y * u y) β M i = ∫ y, UL s k P2 β M i y * u y := by
    rw [ap]; simp only [UL, UU, smul_eq_mul, sum_mul, mul_assoc]
    --> ⊢ ∑ x ∈ range (2 * s.l (k.P β i) + 1), ∑ x_1 ∈ range (2 * s.l (k.Q β i) + 1), k.U β (s.l (k.P β i)) (s.l (k.Q β i)) M x x_1 * ∫ (y : Config 2), P2 (s.φ (k.P β i) x) (s.φ (k.Q β i) x_1) y * u y = ∫ (y : Config 2), ∑ x ∈ range (2 * s.l (k.P β i) + 1), ∑ x_1 ∈ range (2 * s.l (k.Q β i) + 1), k.U β (s.l (k.P β i)) (s.l (k.Q β i)) M x x_1 * (P2 (s.φ (k.P β i) x) (s.φ (k.Q β i) x_1) y * u y)
    simp (disch := intros; fun_prop) only [integral_finsetSum, integral_const_mul]
  have pg := pair_gram hL (LinearMap.mul ℝ ℝ) (fun a b => ∫ y, P2 a b y * u y) D
  --> pg : (s.pair D k.Pr fun a b c d => ((LinearMap.mul ℝ ℝ) (∫ (y : Config 2), P2 a b y * u y)) (∫ (y : Config 2), P2 c d y * u y)) = ∑ β ∈ range s.nc, ∑ M ∈ range (k.dM β), k.w β M * ∑ i ∈ range (k.sz β), ∑ j ∈ range (k.sz β), k.XL D β i j * ((LinearMap.mul ℝ ℝ) (UL s k (fun a b => ∫ (y : Config 2), P2 a b y * u y) β M i)) (UL s k (fun a b => ∫ (y : Config 2), P2 a b y * u y) β M j)
  simp only [LinearMap.mul_apply', e] at pg
  --> pg : (s.pair D k.Pr fun a b c d => (∫ (y : Config 2), P2 a b y * u y) * ∫ (y : Config 2), P2 c d y * u y) = ∑ x ∈ range s.nc, ∑ x_1 ∈ range (k.dM x), k.w x x_1 * ∑ x_2 ∈ range (k.sz x), ∑ x_3 ∈ range (k.sz x), k.XL D x x_2 x_3 * ((∫ (y : Config 2), UL s k P2 x x_1 x_2 y * u y) * ∫ (y : Config 2), UL s k P2 x x_1 x_3 y * u y)
  rw [pg]; clear pg e ap
  --> ⊢ 2 * ∑ x ∈ range s.nc, ∑ x_1 ∈ range (k.dM x), k.w x x_1 * ∑ x_2 ∈ range (k.sz x), ∑ x_3 ∈ range (k.sz x), k.XL D x x_2 x_3 * ((∫ (y : Config 2), UL s k P2 x x_1 x_2 y * u y) * ∫ (y : Config 2), UL s k P2 x x_1 x_3 y * u y) ≤ ∫ (y : Config 2), W y * u y ^ 2
  generalize UL s k P2 = Φ at *
  --> Φ : ℕ → ℕ → ℕ → Config 2 → ℝ
  --> hG : ∀ β < s.nc, ∀ M < k.dM β, ∀ i < k.sz β, ∀ γ < s.nc, ∀ N < k.dM γ, ∀ j < k.sz γ, k.w β M * ∫ (y : Config 2), K y * (Φ β M i y * Φ γ N j y) = …
  --> r : ∀ (β M i : ℕ), Rapid (Φ β M i)
  --> ⊢ 2 * ∑ x ∈ range s.nc, ∑ x_1 ∈ range (k.dM x), k.w x x_1 * ∑ x_2 ∈ range (k.sz x), ∑ x_3 ∈ range (k.sz x), k.XL D x x_2 x_3 * ((∫ (y : Config 2), Φ x x_1 x_2 y * u y) * ∫ (y : Config 2), Φ x x_1 x_3 y * u y) ≤ ∫ (y : Config 2), W y * u y ^ 2
  have ex (β M) : ∃ z : ℕ → ℝ, β < s.nc → M < k.dM β → 2 * quad (k.sz β) (k.XL D β) (fun i => ∫ y, Φ β M i y * u y) ≤
      2 * (∑ i ∈ range (k.sz β), z i * ∫ y, Φ β M i y * u y) - quad (k.sz β) (G β) z := by
    by_cases c : β < s.nc ∧ M < k.dM β
    swap; /-> c : ¬(β < s.nc ∧ M < k.dM β) -/ exact ⟨0, fun a b => (c ⟨a, b⟩).elim⟩
    --> c : β < s.nc ∧ M < k.dM β
    refine (hD β c.1 M c.2 (fun z => ?_) _).imp fun _ h _ _ => h
    --> z : ℕ → ℝ  ⊢ 0 ≤ quad (k.sz β) (G β) z
    have := psd_moments (μ := volume) (n := k.sz β) (w := fun y => |K y|) (f := Φ β M) (fun _ => abs_nonneg _) (by intros; fun_prop) z
    refine (mul_nonneg (hw β c.1 M c.2).le this).trans_eq ((quad_mul ..).symm.trans (quad_cg (fun i hi j hj => ?_) fun _ _ => rfl))
    --> i : ℕ;  hi : i < k.sz β;  j : ℕ;  hj : j < k.sz β
    --> ⊢ k.w β M * ∫ (x : Config 2), |K x| * (Φ β M i x * Φ β M j x) = G β i j
    refine Eq.trans ?_ ((hG β c.1 M c.2 i hi β c.1 M c.2 j hj).trans (by simp))
    --> ⊢ … = k.w β M * ∫ (y : Config 2), K y * (Φ β M i y * Φ β M j y)
    exact congrArg _ (integral_congr_ae (KW.mono fun y h => by simp only [abs_of_pos h.1]))
  choose z hz using ex
  --> z : ℕ → ℕ → ℕ → ℝ
  --> hz : ∀ (β M : ℕ), β < s.nc → M < k.dM β → (2 * quad (k.sz β) (k.XL D β) fun i => ∫ (y : Config 2), Φ β M i y * u y) ≤ (2 * ∑ i ∈ range (k.sz β), z β M i * ∫ (y : Config 2), Φ β M i y * u y) - quad (k.sz β) (G β) (z β M)
  let g (y) := ∑ β ∈ range s.nc, ∑ M ∈ range (k.dM β), k.w β M * ∑ i ∈ range (k.sz β), z β M i * Φ β M i y
  have rg : Rapid g := by unfold g; /-> ⊢ Rapid fun y => ∑ β ∈ range s.nc, ∑ M ∈ range (k.dM β), k.w β M * ∑ i ∈ range (k.sz β), z β M i * Φ β M i y -/ fun_prop
  have lin {f : Config 2 → ℝ} (hf : Rapid f) : ∫ y, g y * f y =
      ∑ β ∈ range s.nc, ∑ M ∈ range (k.dM β), k.w β M * ∑ i ∈ range (k.sz β), z β M i * ∫ y, Φ β M i y * f y := by
    simp only [g, sum_mul, mul_assoc]
    --> ⊢ ∫ (y : Config 2), ∑ x ∈ range s.nc, ∑ x_1 ∈ range (k.dM x), k.w x x_1 * ∑ x_2 ∈ range (k.sz x), z x x_1 x_2 * (Φ x x_1 x_2 y * f y) = …
    simp (disch := intros; fun_prop) only [integral_finsetSum, integral_const_mul]
  clear_value g
  have gg : ∫ y, g y * (K y * g y) = ∑ β ∈ range s.nc, ∑ M ∈ range (k.dM β), k.w β M * quad (k.sz β) (G β) (z β M) := by
    rw [lin (by fun_prop)]; refine sc fun β hβ => sc fun M hM => ?_
    --> β : ℕ;  hβ : β < s.nc;  M : ℕ;  hM : M < k.dM β
    --> ⊢ k.w β M * ∑ i ∈ range (k.sz β), z β M i * ∫ (y : Config 2), Φ β M i y * (K y * g y) = …
    rw [quad_eq']; congr 1; refine sc fun i hi => ?_; congr 1
    --> i : ℕ;  hi : i < k.sz β
    --> ⊢ ∫ (y : Config 2), Φ β M i y * (K y * g y) = ∑ i_1 ∈ range (k.sz β), z β M i_1 * G β i_1 i
    rw [show (fun y => Φ β M i y * (K y * g y)) = fun y => g y * (K y * Φ β M i y) by ext; ring, lin (by fun_prop)]
    --> ⊢ ∑ β_1 ∈ range s.nc, ∑ M_1 ∈ range (k.dM β_1), k.w β_1 M_1 * ∑ i_1 ∈ range (k.sz β_1), z β_1 M_1 i_1 * ∫ (y : Config 2), Φ β_1 M_1 i_1 y * (K y * Φ β M i y) = …
    trans ∑ γ ∈ range s.nc, ∑ N ∈ range (k.dM γ), ∑ j ∈ range (k.sz γ), z γ N j * if γ = β then if N = M then G γ j i else 0 else 0
    --> ⊢ … = ∑ γ ∈ range s.nc, ∑ N ∈ range (k.dM γ), ∑ j ∈ range (k.sz γ), z γ N j * if γ = β then if N = M then G γ j i else 0 else 0
    · refine sc fun γ hγ => sc fun N hN => ?_
      --> γ : ℕ;  hγ : γ < s.nc;  N : ℕ;  hN : N < k.dM γ
      --> ⊢ k.w γ N * ∑ i_1 ∈ range (k.sz γ), z γ N i_1 * ∫ (y : Config 2), Φ γ N i_1 y * (K y * Φ β M i y) = …
      rw [mul_sum]; refine sc fun j hj => ?_
      --> j : ℕ;  hj : j < k.sz γ  ⊢ k.w γ N * (z γ N j * ∫ (y : Config 2), Φ γ N j y * (K y * Φ β M i y)) = …
      rw [← hG γ hγ N hN j hj β hβ M hM i hi]; /-> ⊢ … = z γ N j * (k.w γ N * ∫ (y : Config 2), K y * (Φ γ N j y * Φ β M i y)) -/ simp only [mul_left_comm]
    --> ⊢ (∑ γ ∈ range s.nc, ∑ N ∈ range (k.dM γ), ∑ j ∈ range (k.sz γ), z γ N j * if γ = β then if N = M then G γ j i else 0 else 0) = …
    · simp [hβ, hM]
  have : ∫ y, 2 * (g y * u y) - g y * (K y * g y) ≤ ∫ y, W y * u y ^ 2 :=
    integral_mono_ae (by fun_prop) (by fun_prop) (KW.mono fun y h => by
      --> y : Config 2;  h : 0 < K y ∧ W y = (K y)⁻¹
      --> ⊢ (fun y => 2 * (g y * u y) - g y * (K y * g y)) y ≤ (fun y => W y * u y ^ 2) y
      have := two_mul_le_add_mul_sq (a := g y) (b := u y) h.1
      --> this : 2 * g y * u y ≤ K y * g y ^ 2 + (K y)⁻¹ * u y ^ 2
      simp only [h.2]; /-> ⊢ 2 * (g y * u y) - g y * (K y * g y) ≤ (K y)⁻¹ * u y ^ 2 -/ linarith)
  refine le_trans ?_ this
  --> ⊢ … ≤ ∫ (y : Config 2), 2 * (g y * u y) - g y * (K y * g y)
  rw [integral_sub (by fun_prop) (by fun_prop), integral_const_mul, gg, lin hu, mul_sum, mul_sum, ← sum_sub_distrib]
  --> ⊢ ∑ i ∈ range s.nc, 2 * ∑ x ∈ range (k.dM i), k.w i x * ∑ x_1 ∈ range (k.sz i), ∑ x_2 ∈ range (k.sz i), k.XL D i x_1 x_2 * ((∫ (y : Config 2), Φ i x x_1 y * u y) * ∫ (y : Config 2), Φ i x x_2 y * u y) ≤ ∑ x ∈ range s.nc, ((2 * ∑ M ∈ range (k.dM x), k.w x M * ∑ i ∈ range (k.sz x), z x M i * ∫ (y : Config 2), Φ x M i y * u y) - ∑ M ∈ range (k.dM x), k.w x M * quad (k.sz x) (G x) (z x M))
  refine sle fun β hβ => ?_
  --> β : ℕ;  hβ : β < s.nc
  --> ⊢ 2 * ∑ x ∈ range (k.dM β), k.w β x * ∑ x_1 ∈ range (k.sz β), ∑ x_2 ∈ range (k.sz β), k.XL D β x_1 x_2 * ((∫ (y : Config 2), Φ β x x_1 y * u y) * ∫ (y : Config 2), Φ β x x_2 y * u y) ≤ (2 * ∑ M ∈ range (k.dM β), k.w β M * ∑ i ∈ range (k.sz β), z β M i * ∫ (y : Config 2), Φ β M i y * u y) - ∑ M ∈ range (k.dM β), k.w β M * quad (k.sz β) (G β) (z β M)
  rw [mul_sum, mul_sum, ← sum_sub_distrib]; refine sle fun M hM => ?_
  --> M : ℕ;  hM : M < k.dM β
  --> ⊢ 2 * (k.w β M * ∑ x ∈ range (k.sz β), ∑ x_1 ∈ range (k.sz β), k.XL D β x x_1 * ((∫ (y : Config 2), Φ β M x y * u y) * ∫ (y : Config 2), Φ β M x_1 y * u y)) ≤ 2 * (k.w β M * …) - …
  have := mul_le_mul_of_nonneg_left (hz β M hβ hM) (hw β hβ M hM).le
  --> this : k.w β M * (2 * quad (k.sz β) (k.XL D β) fun i => ∫ (y : Config 2), Φ β M i y * u y) ≤ k.w β M * ((2 * ∑ i ∈ range (k.sz β), z β M i * ∫ (y : Config 2), Φ β M i y * u y) - quad (k.sz β) (G β) (z β M))
  have q (A : ℕ → ℕ → ℝ) (x : ℕ → ℝ) : ∑ i ∈ range (k.sz β), ∑ j ∈ range (k.sz β), A i j * (x i * x j) = quad (k.sz β) A x :=
    sc fun _ _ => sc fun _ _ => by ring
  rw [q]; /-> ⊢ 2 * (k.w β M * quad (k.sz β) (k.XL D β) fun x => ∫ (y : Config 2), Φ β M x y * u y) ≤ … -/ linarith

theorem baz_lift {N up : ℕ} {ψ : Config N → ℝ} (hP : Pauli up ψ) (hψ : Test ψ) (hφ : ∀ p a, Rapid (s.φ p a)) {W : Config 2 → ℝ} (hW : Weight W)
    (sy : ∀ x y, W ![x, y] = W ![y, x]) {D P}
    (h : ∀ u, Rapid u → 2 * s.pair D P (fun a b c d => (∫ y, P2 a b y * u y) * ∫ y, P2 c d y * u y) ≤ ∫ y, W y * u y ^ 2) :
    s.pair D P (Gam (Fock.embed up ψ)) ≤ ∑ i, ∑ j ∈ Iio i, ∫ x, W ![x i, x j] * ψ x ^ 2 := by
  have key {i j : Fin N} (ne : i ≠ j) : 2 * s.pair D P (fun a b c d => rdm₂ ψ i j (P2 a b) (P2 c d)) ≤ ∫ x, W ![x i, x j] * ψ x ^ 2 := by
    have he := Slice.injective_pair ne
    --> he : Function.Injective ![i, j]
    have l : (Slice.several _ he).Lifts ψ (fun u => s.pair D P (fun a b c d => (∫ y, P2 a b y * u y) * ∫ y, P2 c d y * u y))
        (s.pair D P fun a b c d => (Slice.several _ he).rdm ψ (P2 a b) (P2 c d)) := by
      unfold Sh.pair S4
      iterate 5 refine .sum _ fun _ _ => ?_
      --> x✝⁸ : x✝⁹ ∈ range s.nc;  x✝⁶ : x✝⁷ ∈ range s.n;  x✝⁴ : x✝⁵ ∈ range s.n;  x✝² : x✝³ ∈ range s.n
      --> x✝ : x✝¹ ∈ range s.n  ⊢ (long)
      apply Slice.Lifts.const_mul
      iterate 4 refine .sum _ fun _ _ => ?_
      --> x✝¹⁶ : x✝¹⁷ ∈ range s.nc;  x✝¹⁴ : x✝¹⁵ ∈ range s.n;  x✝¹² : x✝¹³ ∈ range s.n;  x✝¹⁰ : x✝¹¹ ∈ range s.n
      --> x✝⁸ : x✝⁹ ∈ range s.n;  x✝⁶ : x✝⁷ ∈ range (2 * s.l x✝¹⁵ + 1);  x✝⁴ : x✝⁵ ∈ range (2 * s.l x✝¹³ + 1)
      --> x✝² : x✝³ ∈ range (2 * s.l x✝¹¹ + 1);  x✝ : x✝¹ ∈ range (2 * s.l x✝⁹ + 1)
      --> ⊢ (Slice.several ![i, j] he).Lifts ψ (fun u => (fun a b c d => P x✝¹⁷ (s.l x✝¹⁵) (s.l x✝¹³) (s.l x✝¹¹) (s.l x✝⁹) a b c d * (fun a b c d => …) (s.φ x✝¹⁵ a) (s.φ x✝¹³ b) (s.φ x✝¹¹ c) (s.φ x✝⁹ d)) x✝⁷ x✝⁵ x✝³ x✝¹) ((fun a b c d => P x✝¹⁷ (s.l x✝¹⁵) (s.l x✝¹³) (s.l x✝¹¹) (s.l x✝⁹) a b c d * (fun a b c d => …) (s.φ x✝¹⁵ a) (s.φ x✝¹³ b) (s.φ x✝¹¹ c) (s.φ x✝⁹ d)) x✝⁷ x✝⁵ x✝³ x✝¹)
      exact (Slice.lifts_overlaps _ hψ.rapid (P2_rapid (hφ _ _) (hφ _ _)).weight (P2_rapid (hφ _ _) (hφ _ _)).weight).const_mul _
    --> l : (Slice.several ![i, j] he).Lifts ψ (fun u => s.pair D P fun a b c d => (∫ (y : Config 2), P2 a b y * u y) * ∫ (y : Config 2), P2 c d y * u y) (s.pair D P fun a b c d => (Slice.several ![i, j] he).rdm ψ (P2 a b) (P2 c d))
    simpa [Slice.pair_get] using (l.const_mul 2).le (Slice.lifts_mean _ hψ.rapid hW) fun x => h _ (Slice.test _ hψ x).rapid
  rw [s.pcg hφ _ _ fun a b c d => Gam_eq hP hψ.rapid, s.psum]
  --> ⊢ (∑ i, s.pair D P fun a b c d => ∑ j < i, ((rdm₂ ψ i j (fun y => a (y 0) * b (y 1)) fun y => c (y 0) * d (y 1)) + rdm₂ ψ j i (fun y => a (y 0) * b (y 1)) fun y => c (y 0) * d (y 1))) ≤ …
  refine sum_le_sum fun i _ => ?_
  --> i : Fin N;  x✝ : i ∈ univ  ⊢ (s.pair D P …) ≤ …
  rw [s.psum]; refine sum_le_sum fun j hj => ?_
  --> j : Fin N;  hj : j ∈ Iio i  ⊢ (s.pair D P fun a b c d => … + …) ≤ …
  have a := key (mem_Iio.1 hj).ne; have b := key (mem_Iio.1 hj).ne'
  --> a : (2 * s.pair D P fun a b c d => rdm₂ ψ j i (P2 a b) (P2 c d)) ≤ ∫ (x : Config N), W ![x j, x i] * ψ x ^ 2
  --> b : (2 * s.pair D P fun a b c d => rdm₂ ψ i j (P2 a b) (P2 c d)) ≤ ∫ (x : Config N), W ![x i, x j] * ψ x ^ 2
  simp only [fun x : Config N => sy (x j) (x i)] at a
  --> a : (2 * s.pair D P fun a b c d => rdm₂ ψ j i (P2 a b) (P2 c d)) ≤ ∫ (x : Config N), W ![x i, x j] * ψ x ^ 2
  rw [s.padd]; unfold P2 at a b; /-> b : (2 * s.pair D P fun a b c d => rdm₂ ψ i j (fun y => a (y 0) * b (y 1)) fun y => c (y 0) * d (y 1)) ≤ …;  a : (2 * s.pair D P fun a b c d => rdm₂ ψ j i (fun y => a (y 0) * b (y 1)) fun y => c (y 0) * d (y 1)) ≤ …  ⊢ ((s.pair D P fun a b c d => rdm₂ ψ i j (fun y => a (y 0) * b (y 1)) fun y => c (y 0) * d (y 1)) + s.pair D P fun a b c d => …) ≤ … -/ linarith
end My
end
end

-- Module Block
def Block.Facts : Prop :=
  (((Numerics.«nQ») ≤ (Numerics.«fCount»)) ∧ (∀ «b» : ℕ, «b» < (4 : ℕ) → (∀ «p» : ℕ, «p» < (Numerics.«bN» «b») → (((Numerics.«bL» «b» «p») < (6 : ℕ)) ∧ (∀ «a» : ℕ, «a» < (((2 : ℕ) * (Numerics.«bL» «b» «p»)) + (1 : ℕ)) → ((Numerics.«bF» «b» «p» «a») < (Numerics.«nQ»))))))) … (the rest restates the numerics in Lean)
section
noncomputable section
namespace My
open QM Finset Numerics
set_option maxHeartbeats 400000

structure All : Prop where
  P : Point.Facts
  E : Herm.Facts
  B : Basis.Facts
  A : Ang.Facts
  V : Env.Facts
  K : Block.Facts
@[reducible] def sh (b : ℕ) : Sh := ⟨nCh, bN b, bL b, fun p a => ⇑(fn (bF b p a))⟩
@[reducible] def cp (b : ℕ) : Cp := ⟨chD, bSz b, chW, cU, bP b, bQ b⟩
theorem cp_Pr (b) : (cp b).Pr = cPr := by ext; /-> ⊢ (cp b).Pr x✝⁸ x✝⁷ x✝⁶ x✝⁵ x✝⁴ x✝³ x✝² x✝¹ x✝ = cPr x✝⁸ x✝⁷ x✝⁶ x✝⁵ x✝⁴ x✝³ x✝² x✝¹ x✝ -/ exact (cPr_eq ..).symm
theorem sh_rapid (b p a) : Rapid ((sh b).φ p a) := ss_rapid _
theorem pwm_eq (x n c) : pwm x n c = c * x ^ n := by
  induction n using Nat.strong_induction_on generalizing x c with
  | _ n ih =>
    --> ih : ∀ m < n, ∀ (x c : ℝ), pwm x m c = c * x ^ m
    rw [pwm]; split_ifs with a b d
    --> a : n = 0  ⊢ c = c * x ^ n
    · simp [a]
    --> a : ¬n = 0;  b : n = 1  ⊢ c * x = c * x ^ n
    · simp [b]
    --> a : ¬n = 0;  b : ¬n = 1;  d : n % 2 = 0  ⊢ pwm (x * x) (n / 2) c = c * x ^ n
    · rw [ih _ (by omega), ← sq, ← pow_mul, show 2 * (n / 2) = n by omega]
    --> a : ¬n = 0;  b : ¬n = 1;  d : ¬n % 2 = 0  ⊢ pwm (x * x) (n / 2) (c * x) = c * x ^ n
    · rw [ih _ (by omega), ← sq, ← pow_mul, mul_assoc, ← pow_succ', show 2 * (n / 2) + 1 = n by omega]
variable (H : All)
include H
theorem listed {b} (hb : b < 4) : Listed (sh b) (cp b) := fun e he f hf => by
  --> ⊢ ∑ p ∈ range (sh b).n, ∑ q ∈ range (sh b).n, f p q = ∑ i ∈ range ((cp b).sz e), f ((cp b).P e i) ((cp b).Q e i)
  obtain ⟨x, y⟩ := H.K.2.2.2.2.1 b hb e he
  --> x : ∀ i < bSz b e, bP b e i < bN b ∧ bQ b e i < bN b ∧ bPos b e (bP b e i) (bQ b e i) = i ∧ rowB (bOff b e + i) = b ∧ rowE (bOff b e + i) = e
  --> y : ∀ p < bN b, ∀ q < bN b, chOk e (bL b p) (bL b q) = 0 ∨ bPos b e p q < bSz b e ∧ bP b e (bPos b e p q) = p ∧ bQ b e (bPos b e p q) = q
  rw [← sum_product']; symm
  --> ⊢ ∑ i ∈ range ((cp b).sz e), f ((cp b).P e i) ((cp b).Q e i) = ∑ x ∈ range (sh b).n ×ˢ range (sh b).n, f x.1 x.2
  refine sum_bij_ne_zero (fun i _ _ => (bP b e i, bQ b e i)) (fun i hi _ => ?_) (fun i hi _ j hj _ h => ?_) (fun z hz h => ?_) fun _ _ _ => rfl
  --> i : ℕ;  hi : i ∈ range ((cp b).sz e);  x✝ : f ((cp b).P e i) ((cp b).Q e i) ≠ 0
  --> ⊢ (bP b e i, bQ b e i) ∈ range (sh b).n ×ˢ range (sh b).n
  · have := x i (mem_range.1 hi); /-> this : bP b e i < bN b ∧ bQ b e i < bN b ∧ bPos b e (bP b e i) (bQ b e i) = i ∧ rowB (bOff b e + i) = b ∧ rowE (bOff b e + i) = e -/ exact mem_product.2 ⟨mem_range.2 this.1, mem_range.2 this.2.1⟩
  --> i : ℕ;  hi : i ∈ range ((cp b).sz e);  x✝¹ : f ((cp b).P e i) ((cp b).Q e i) ≠ 0;  j : ℕ
  --> hj : j ∈ range ((cp b).sz e);  x✝ : f ((cp b).P e j) ((cp b).Q e j) ≠ 0
  --> h : (bP b e i, bQ b e i) = (bP b e j, bQ b e j)  ⊢ i = j
  · rw [Prod.mk.injEq] at h; /-> h : bP b e i = bP b e j ∧ bQ b e i = bQ b e j -/ rw [← (x i (mem_range.1 hi)).2.2.1, h.1, h.2, (x j (mem_range.1 hj)).2.2.1]
  --> z : ℕ × ℕ;  hz : z ∈ range (sh b).n ×ˢ range (sh b).n;  h : f z.1 z.2 ≠ 0
  --> ⊢ ∃ a, ∃ (_ : a ∈ range ((cp b).sz e)) (_ : f ((cp b).P e a) ((cp b).Q e a) ≠ 0), (bP b e a, bQ b e a) = z
  · simp only [mem_product, mem_range] at hz
    --> hz : z.1 < bN b ∧ z.2 < bN b
    obtain ⟨p, q, r⟩ := (y _ hz.1 _ hz.2).resolve_left fun n => h (hf _ _ fun _ _ _ => if_pos n)
    --> p : bPos b e z.1 z.2 < bSz b e;  q : bP b e (bPos b e z.1 z.2) = z.1
    --> r : bQ b e (bPos b e z.1 z.2) = z.2
    exact ⟨_, mem_range.2 p, by simpa only [q, r], by simp only [q, r]⟩
def orb (b p a : ℕ) (X : Space) : ℝ := ∑ e ∈ range (rN (bR b p)), bC b p e * YG (bL b p * bL b p + a) (bE b e) X
theorem orb_eq {b p a} (hb : b < 3) (hp : p < bN b) (ha : a < 2 * bL b p + 1) (x) : fn (bF b p a) x = orb b p a (cen b - x) := by
  obtain ⟨n, c, r, m, u, w⟩ := H.K.2.1 b hb p hp a ha
  --> n : fN (bF b p a) = 1;  c : fC (bF b p a) 0 = 1;  r : oR (fI (bF b p a) 0) = bR b p
  --> m : oC (fI (bF b p a) 0) = b;  u : oU (fI (bF b p a) 0) = bL b p * bL b p + a
  --> w : rP (bR b p) = bL b p
  obtain ⟨l, q⟩ := H.K.1.2 b (by omega) p hp
  --> l : bL b p < 6;  q : ∀ a < 2 * bL b p + 1, bF b p a < nQ
  obtain ⟨h, -, d, -⟩ := H.A.2.2.2.2.2.1 _ l a ha
  --> h : bL b p * bL b p + a < aHarm;  d : aD (bL b p * bL b p + a) = bL b p
  rw [fn, n, sum_range_one, c, one_smul, OC_apply H.B (H.B.2.2.1 _ ((q a ha).trans_le H.K.1.1) 0 (by omega)) (u ▸ h) (by rw [r, u, d, w]), r, m, u]
  --> ⊢ ∑ e ∈ range (rN (bR b p)), rK (bR b p) e * (Yp (bL b p * bL b p + a) (cen b - x) * Real.exp (-shA (rS (bR b p) e) * ‖cen b - x‖ ^ 2)) = orb b p a (cen b - x)
  exact sc fun e he => by rw [YG_eq, (H.K.2.2.1 b hb p hp e he).2]; /-> e : ℕ;  he : e < rN (bR b p)  ⊢ rK (bR b p) e * YG (bL b p * bL b p + a) (bE b e) (cen b - x) = bC b p e * YG (bL b p * bL b p + a) (bE b e) (cen b - x) -/ rfl
theorem overl {b} (hb : b < 4) : (sh b).Over (bSr b) fun l a => an2 (l * l + a) (l * l + a) := fun p (hp : p < bN b) q (hq : q < bN b) a ha c hc => by
  --> ⊢ ov ((sh b).φ p a) ((sh b).φ q c) = if (sh b).l p = (sh b).l q ∧ a = c then bSr b p q * (fun l a => an2 (l * l + a) (l * l + a)) ((sh b).l p) a else 0
  obtain ⟨l, x⟩ := H.K.1.2 b hb p hp
  --> l : bL b p < 6;  x : ∀ a < 2 * bL b p + 1, bF b p a < nQ
  obtain ⟨l', x'⟩ := H.K.1.2 b hb q hq
  --> l' : bL b q < 6;  x' : ∀ a < 2 * bL b q + 1, bF b q a < nQ
  dsimp only at *
  --> ha : a < 2 * bL b p + 1;  hc : c < 2 * bL b q + 1
  --> ⊢ ov ⇑(fn (bF b p a)) ⇑(fn (bF b q c)) = if bL b p = bL b q ∧ a = c then bSr b p q * an2 (bL b p * bL b p + a) (bL b p * bL b p + a) else 0
  rw [bSr, if_neg (c := _ ∨ _) (by omega)]
  --> ⊢ … = if bL b p = bL b q ∧ a = c then (if b = 3 then gram0 (bF 3 p 0) (bF 3 q 0) else ∑ e ∈ range (rN (bR b p)), bC b p e * ∑ f ∈ range (rN (bR b q)), bC b q f * (√(2 * Real.pi) ^ 3 * (1 / √(2 * (bE b e + bE b f))) ^ (bL b p + bL b q + 3))) * … else 0
  by_cases h : b = 3
  --> h : b = 3
  · subst h
    --> hb : 3 < 4;  hp : p < bN 3;  hq : q < bN 3;  ha : a < 2 * bL 3 p + 1;  hc : c < 2 * bL 3 q + 1
    --> l : bL 3 p < 6;  x : ∀ a < 2 * bL 3 p + 1, bF 3 p a < nQ;  l' : bL 3 q < 6
    --> x' : ∀ a < 2 * bL 3 q + 1, bF 3 q a < nQ
    --> ⊢ ov ⇑(fn (bF 3 p a)) ⇑(fn (bF 3 q c)) = if bL 3 p = bL 3 q ∧ a = c then (if 3 = 3 then gram0 (bF 3 p 0) (bF 3 q 0) else ∑ e ∈ range (rN (bR 3 p)), bC 3 p e * ∑ f ∈ range (rN (bR 3 q)), bC 3 q f * (√(2 * Real.pi) ^ 3 * (1 / √(2 * (bE 3 e + bE 3 f))) ^ (bL 3 p + bL 3 q + 3))) * an2 (bL 3 p * bL 3 p + a) (bL 3 p * bL 3 p + a) else 0
    have z := H.K.2.2.2.2.2.1.2.2.2.2
    --> z : ∀ p < bN 3, bL 3 p = 0
    refine (gram0_eq H.P H.B ((x a ha).trans_le H.K.1.1) ((x' c hc).trans_le H.K.1.1)).trans ?_
    --> ⊢ gram0 (bF 3 p a) (bF 3 q c) = …
    rw [z p hp] at ha; rw [z q hq] at hc
    --> ha : a < 2 * 0 + 1;  hc : c < 2 * 0 + 1
    simp [z p hp, z q hq, show a = 0 by omega, show c = 0 by omega, H.K.2.2.2.2.2.2.2.2.2.1]
  --> h : ¬b = 3
  have b3 : b < 3 := by omega
  obtain ⟨-, u, d, o⟩ := H.A.2.2.2.2.2.1 _ l a ha
  --> u : bL b p * bL b p + a < aCount;  d : aD (bL b p * bL b p + a) = bL b p
  --> o : ∀ j < 6, ∀ b_1 < 2 * j + 1, bL b p = j ∧ a = b_1 ∨ an2 (bL b p * bL b p + a) (j * j + b_1) = 0
  obtain ⟨-, u', d', -⟩ := H.A.2.2.2.2.2.1 _ l' c hc
  --> u' : bL b q * bL b q + c < aCount;  d' : aD (bL b q * bL b q + c) = bL b q
  have ep {p e} (hp : p < bN b) (he : e < rN (bR b p)) := (H.K.2.2.2.1 b b3 e (H.K.2.2.1 b b3 p hp e he).1 0 (by omega)).1
  --> ep : ∀ {p e : ℕ}, p < bN b → e < rN (bR b p) → 0 < bE b e
  simp only [ov, orb_eq H b3 hp ha, orb_eq H b3 hq hc, if_neg h]
  --> ⊢ ∫ (y : Space), orb b p a (cen b - y) * orb b q c (cen b - y) = if bL b p = bL b q ∧ a = c then (∑ e ∈ range (rN (bR b p)), …) * … else 0
  rw [integral_sub_left_eq_self (fun X => orb b p a X * orb b q c X)]
  --> ⊢ ∫ (x : Space), orb b p a x * orb b q c x ∂volume = …
  refine (HI.pr fun e he f hf => overY H.B (add_pos (ep hp he) (ep hq hf)) u u').2.trans ?_
  --> ⊢ ∑ i ∈ range (rN (bR b p)), bC b p i * ∑ j ∈ range (rN (bR b q)), bC b q j * (an2 (bL b p * bL b p + a) (bL b q * bL b q + c) * (√(2 * Real.pi) ^ 3 * (1 / √(2 * (bE b i + bE b j))) ^ (aD (bL b p * bL b p + a) + aD (bL b q * bL b q + c) + 3))) = …
  simp only [mul_left_comm _ (an2 ..), ← mul_sum, d, d']
  --> ⊢ … * ∑ i ∈ range (rN (bR b p)), bC b p i * ∑ i_1 ∈ range (rN (bR b q)), bC b q i_1 * (√(2 * Real.pi) ^ 3 * (1 / √(2 * (bE b i + bE b i_1))) ^ (bL b p + bL b q + 3)) = …
  split_ifs with k
  --> k : bL b p = bL b q ∧ a = c
  --> ⊢ an2 (bL b p * bL b p + a) (bL b q * bL b q + c) * ∑ i ∈ range (rN (bR b p)), bC b p i * ∑ i_1 ∈ range (rN (bR b q)), bC b q i_1 * (√(2 * Real.pi) ^ 3 * (1 / √(2 * (bE b i + bE b i_1))) ^ (bL b p + bL b q + 3)) = (∑ e ∈ range (rN (bR b p)), bC b p e * ∑ f ∈ range (rN (bR b q)), bC b q f * (√(2 * Real.pi) ^ 3 * (1 / √(2 * (bE b e + bE b f))) ^ (bL b p + bL b q + 3))) * an2 (bL b p * bL b p + a) (bL b p * bL b p + a)
  · rw [← k.1, ← k.2, mul_comm]
  --> k : ¬(bL b p = bL b q ∧ a = c)
  --> ⊢ an2 (bL b p * bL b p + a) (bL b q * bL b q + c) * ∑ i ∈ range (rN (bR b p)), bC b p i * ∑ i_1 ∈ range (rN (bR b q)), bC b q i_1 * (√(2 * Real.pi) ^ 3 * (1 / √(2 * (bE b i + bE b i_1))) ^ (bL b p + bL b q + 3)) = 0
  · rw [(o _ l' c hc).resolve_left k, zero_mul]
def KC (b : ℕ) (x y : Space) : ℝ := ∑ k ∈ range nK, kkC k * ∑ i ∈ range (kN b + 1), kC b i * kern (kkA k) (i * kB b) x y
omit H in
theorem KA_eq (b x y) : KA b x y = KC b (cen b - x) (cen b - y) := by
  have k (s) : KK s = ∑ k ∈ range nK, kkC k * Real.exp (-kkA k * s) := by
    rw [nK, sum_range_add, KK, kPoly_eq]; congr 1
    --> ⊢ gSum fK s = ∑ x ∈ range (gN fK), kkC x * Real.exp (-kkA x * s)
    exacts [sc fun k hk => by simp [kkC, kkA, hk], sc fun k hk => by simp [kkC, kkA]]
  rw [KA, k, kPoly_eq, sum_mul_sum]
  --> ⊢ ∑ i ∈ range nK, ∑ j ∈ range (kN b + 1), kkC i * Real.exp (-kkA i * ‖x - y‖ ^ 2) * (kC b j * Real.exp (-(↑j * kB b) * ‖cen b - 2⁻¹ • (x + y)‖ ^ 2)) = KC b (cen b - x) (cen b - y)
  simp only [KC, kern, mul_sum, sub_sub_sub_cancel_left, norm_sub_rev y, show (2 : ℝ)⁻¹ • (cen b - x + (cen b - y)) = cen b - (2 : ℝ)⁻¹ • (x + y) by module]
  --> ⊢ … = ∑ x_1 ∈ range nK, ∑ i ∈ range (kN b + 1), kkC x_1 * (kC b i * (Real.exp (-kkA x_1 * ‖x - y‖ ^ 2) * Real.exp (-(↑i * kB b) * ‖cen b - 2⁻¹ • (x + y)‖ ^ 2)))
  exact sc fun _ _ => sc fun _ _ => by ring
theorem kkA_pos (k) : 0 ≤ kkA k := by
  unfold kkA; split_ifs with h; /-> h : k < gN fK  ⊢ 0 ≤ gA fK k -/ exacts [H.P.1 _ H.V.2.1.2 _ h, mul_nonneg (Nat.cast_nonneg _) (H.V.1 3 (by omega)).1]
omit H in
theorem slow_sum {E} [NormedAddCommGroup E] [NormedSpace ℝ E] [MeasureSpace E] [BorelSpace E] {n} {f : ℕ → E → ℝ} (h : ∀ i < n, Slow (f i)) :
    Slow fun x => ∑ i ∈ range n, f i x := by
  induction n with
  --> h : ∀ i < 0, Slow (f i)  ⊢ Slow fun x => ∑ i ∈ range 0, f i x
  | zero => exact Slow.of_bounded (by simp) 0 (by simp)
  --> ih : (∀ i < n, Slow (f i)) → Slow fun x => ∑ i ∈ range n, f i x;  h : ∀ i < n + 1, Slow (f i)
  --> ⊢ Slow fun x => ∑ i ∈ range (n + 1), f i x
  | succ n ih => simp only [sum_range_succ]; /-> ⊢ Slow fun x => ∑ i ∈ range n, f i x + f n x -/ exact Slow.add (ih fun i hi => h i (by omega)) (h n (by omega))
theorem KA_slow {b} (hb : b < 3) : Slow fun y : Config 2 => KA b (y 0) (y 1) := by
  simp only [KA_eq, KC]
  --> ⊢ Slow fun y => ∑ k ∈ range nK, kkC k * ∑ i ∈ range (kN b + 1), kC b i * kern (kkA k) (↑i * kB b) (cen b - y 0) (cen b - y 1)
  refine slow_sum fun k _ => .const_mul (slow_sum fun i _ => .const_mul (Slow.of_bounded (by unfold kern; fun_prop) 1 fun _ => ?_) _) _
  --> k : ℕ;  x✝² : k < nK;  i : ℕ;  x✝¹ : i < kN b + 1;  x✝ : Config 2
  --> ⊢ |kern (kkA k) (↑i * kB b) (cen b - x✝ 0) (cen b - x✝ 1)| ≤ 1
  rw [kern, abs_mul]; /-> ⊢ |Real.exp (-kkA k * ‖cen b - x✝ 0 - (cen b - x✝ 1)‖ ^ 2)| * |Real.exp (-(↑i * kB b) * ‖2⁻¹ • (cen b - x✝ 0 + (cen b - x✝ 1))‖ ^ 2)| ≤ 1 -/ exact mul_le_one₀ (gs_le (kkA_pos H k) _) (abs_nonneg _) (gs_le (mul_nonneg (Nat.cast_nonneg _) (H.V.1 b (by omega)).1) _)
theorem KA_int {b p q r t a c d f} (hb : b < 3) (hp : p < bN b) (hq : q < bN b) (hr : r < bN b) (ht : t < bN b)
    (ha : a < 2 * bL b p + 1) (hc : c < 2 * bL b q + 1) (hd : d < 2 * bL b r + 1) (hf : f < 2 * bL b t + 1) :
    ∫ y : Config 2, KA b (y 0) (y 1) * (P2 (fn (bF b p a)) (fn (bF b q c)) y * P2 (fn (bF b r d)) (fn (bF b t f)) y) =
    ∑ n ∈ range 11, twoPi3 * kFull b p q r t n * an4 (bL b p * bL b p + a) (bL b r * bL b r + d) (bL b q * bL b q + c) (bL b t * bL b t + f) n := by
  have l {p} (hp : p < bN b) := (H.K.1.2 b (by omega) p hp).1
  --> l : ∀ {p : ℕ}, p < bN b → bL b p < 6
  have u {p a} (hp : p < bN b) (ha : a < 2 * bL b p + 1) := (H.A.2.2.2.2.2.1 _ (l hp) a ha).2
  --> u : ∀ {p a : ℕ}, p < bN b → a < 2 * bL b p + 1 → bL b p * bL b p + a < aCount ∧ aD (bL b p * bL b p + a) = bL b p ∧ ∀ j < 6, ∀ b_1 < 2 * j + 1, bL b p = j ∧ a = b_1 ∨ an2 (bL b p * bL b p + a) (j * j + b_1) = 0
  have e13 {p e} (hp : p < bN b) (he : e < rN (bR b p)) := (H.K.2.2.1 b hb p hp e he).1
  --> e13 : ∀ {p e : ℕ}, p < bN b → e < rN (bR b p) → e < 13
  simp only [mul_right_comm twoPi3 (kFull ..)]
  --> ⊢ … = ∑ x ∈ range 11, twoPi3 * an4 (bL b p * bL b p + a) (bL b r * bL b r + d) (bL b q * bL b q + c) (bL b t * bL b t + f) x * kFull b p q r t x
  have pw (c x y z : ℝ) (D E n : ℕ) : c * (x * y) ^ 3 * x ^ D * z ^ n * y ^ E = c * (x ^ (D + 3) * y ^ (E + 3) * z ^ n) := by ring
  simp only [kFull, kH, kHT, kHd, kR, kRT, kRd, kPow, kPowT, pwm_eq, kPre, kPreT, pw, kPar, kParT, guard, swapm (range 11)]
  refine Eq.trans ?_ (And.right (?_ : JJ (KC b) (fun X => orb b p a X * orb b r d X) (fun X => orb b q c X * orb b t f X) _))
  --> ⊢ … = ∫ (z : Space × Space), KC b z.1 z.2 * ((fun X => orb b p a X * orb b r d X) z.1 * (fun X => orb b q c X * orb b t f X) z.2)
  · have : (volume : Measure (Config 2)).IsNegInvariant := Measure.pi.isNegInvariant _
    rw [← (volume_preserving_finTwoArrow Space).integral_comp', ← integral_sub_left_eq_self _ volume (fun _ => cen b)]
    --> ⊢ ∫ (x : Fin 2 → Space), KA b (((fun x => cen b) - x) 0) (((fun x => cen b) - x) 1) * (P2 (⇑(fn (bF b p a))) (⇑(fn (bF b q c))) ((fun x => cen b) - x) * P2 (⇑(fn (bF b r d))) (⇑(fn (bF b t f))) ((fun x => cen b) - x)) = ∫ (x : Fin 2 → Space), KC b (MeasurableEquiv.finTwoArrow x).1 (MeasurableEquiv.finTwoArrow x).2 * (… (MeasurableEquiv.finTwoArrow x).1 * … (MeasurableEquiv.finTwoArrow x).2)
    congr 1; ext y
    --> y : Fin 2 → Space
    --> ⊢ KA b (((fun x => cen b) - y) 0) (((fun x => cen b) - y) 1) * (P2 (⇑(fn (bF b p a))) (⇑(fn (bF b q c))) ((fun x => cen b) - y) * P2 (⇑(fn (bF b r d))) (⇑(fn (bF b t f))) ((fun x => cen b) - y)) = KC b (MeasurableEquiv.finTwoArrow y).1 (MeasurableEquiv.finTwoArrow y).2 * (… (MeasurableEquiv.finTwoArrow y).1 * … (MeasurableEquiv.finTwoArrow y).2)
    simp only [P2, KA_eq, orb_eq H hb hp ha, orb_eq H hb hq hc, orb_eq H hb hr hd, orb_eq H hb ht hf, Pi.sub_apply, sub_sub_cancel]
    --> ⊢ KC b (y 0) (y 1) * (orb b p a (y 0) * orb b q c (y 1) * (orb b r d (y 0) * orb b t f (y 1))) = … * (orb b p a (MeasurableEquiv.finTwoArrow y).1 * orb b r d (MeasurableEquiv.finTwoArrow y).1 * (orb b q c (MeasurableEquiv.finTwoArrow y).2 * orb b t f (MeasurableEquiv.finTwoArrow y).2))
    exact congrArg _ (mul_mul_mul_comm ..)
  refine .l fun e1 h1 e2 h2 => .r fun e3 h3 e4 h4 => .k fun k _ => .k fun i _ => ?_
  --> e1 : ℕ;  h1 : e1 < rN (bR b p);  e2 : ℕ;  h2 : e2 < rN (bR b r);  e3 : ℕ;  h3 : e3 < rN (bR b q)
  --> e4 : ℕ;  h4 : e4 < rN (bR b t);  k : ℕ;  x✝¹ : k < nK;  i : ℕ;  x✝ : i < kN b + 1  ⊢ (long)
  have z := H.K.2.2.2.1 b hb
  --> z : ∀ e < 13, ∀ f < 13, 0 < bE b e ∧ bE b (bE1 (bPid e f)) + bE b (bE2 (bPid e f)) = bE b e + bE b f
  --> ⊢ (long)
  rw [(z _ (e13 hp h1) _ (e13 hr h2)).2, (z _ (e13 hq h3) _ (e13 ht h4)).2]
  have ep {p e} (hp : p < bN b) (he : e < rN (bR b p)) := (z e (e13 hp he) 0 (by omega)).1
  --> ep : ∀ {p e : ℕ}, p < bN b → e < rN (bR b p) → 0 < bE b e  ⊢ (long)
  have := wickY H.B (add_pos (ep hp h1) (ep hr h2)) (add_pos (ep hq h3) (ep ht h4)) (kkA_pos H k) (mul_nonneg i.cast_nonneg (H.V.1 b (by omega)).1)
    (u hp ha).1 (u hr hd).1 (u hq hc).1 (u ht hf).1
  rw [(u hp ha).2.1, (u hr hd).2.1, (u hq hc).2.1, (u ht hf).2.1] at this
  exact this (by have := l hq; have := l ht; /-> this✝ : bL b q < 6;  this : bL b t < 6  ⊢ bL b q + bL b t < 11 -/ omega)
omit H in
theorem UU_int (b) {f : Config 2 → ℝ} (hf : Rapid f) (e M p q) : ∫ y, UU (sh b) (cp b) P2 e M p q y * f y =
    ∑ a ∈ range (2 * bL b p + 1), ∑ c ∈ range (2 * bL b q + 1), cU e (bL b p) (bL b q) M a c * ∫ y, P2 (fn (bF b p a)) (fn (bF b q c)) y * f y := by
  have i (u v : SS) : Integrable fun y => P2 u v y * f y := by have := P2_rapid (ss_rapid u) (ss_rapid v); generalize P2 u v = g at *; /-> g : Config 2 → ℝ;  this : Rapid g  ⊢ Integrable (fun y => g y * f y) volume -/ fun_prop
  simp only [UU, Finset.sum_apply, Pi.smul_apply, smul_eq_mul, sum_mul, mul_assoc]
  --> ⊢ ∫ (y : Config 2), ∑ x ∈ range (2 * bL b p + 1), ∑ x_1 ∈ range (2 * bL b q + 1), cU e (bL b p) (bL b q) M x x_1 * (P2 (⇑(fn (bF b p x))) (⇑(fn (bF b q x_1))) y * f y) = …
  rw [integral_finsetSum _ fun _ _ => integrable_finsetSum _ fun _ _ => (i _ _).const_mul _]
  --> ⊢ ∑ i ∈ range (2 * bL b p + 1), ∫ (a : Config 2), ∑ i_1 ∈ range (2 * bL b q + 1), cU e (bL b p) (bL b q) M i i_1 * (P2 (⇑(fn (bF b p i))) (⇑(fn (bF b q i_1))) a * f a) = …
  exact sc fun _ _ => (gsum (fun _ _ => ⟨i _ _, rfl⟩) fun _ => rfl).2
theorem kRed_eq {b p q r t e M f N} (hb : b < 3) (hp : p < bN b) (hq : q < bN b) (hr : r < bN b) (ht : t < bN b) (he : e < nCh) (hM : M < chD e) (hf : f < nCh) (hN : N < chD f) :
    chW e M * ∫ y, KA b (y 0) (y 1) * (UU (sh b) (cp b) P2 e M p q y * UU (sh b) (cp b) P2 f N r t y) = if e = f ∧ M = N then kRed b e p q r t else 0 := by
  have l {p} (hp : p < bN b) := (H.K.1.2 b (by omega) p hp).1
  --> l : ∀ {p : ℕ}, p < bN b → bL b p < 6
  have k {g : Config 2 → ℝ} (h : Rapid g) : Rapid fun y => KA b (y 0) (y 1) * g y :=
    (by intro K _; fun_prop : ∀ K : Config 2 → ℝ, Slow K → Rapid fun y => K y * g y) _ (KA_slow H hb)
  have ru : Rapid (UU (sh b) (cp b) P2 f N r t) := by
    have {g : ℕ → ℕ → Config 2 → ℝ} (h : ∀ a b, Rapid (g a b)) (n m) (c : ℕ → ℕ → ℝ) : Rapid (∑ a ∈ range n, ∑ b ∈ range m, c a b • g a b) := by
      convert (by fun_prop : Rapid fun y => ∑ a ∈ range n, ∑ b ∈ range m, c a b * g a b y); /-> x✝ : Config 2  ⊢ (∑ a ∈ range n, ∑ b ∈ range m, c a b • g a b) x✝ = ∑ a ∈ range n, ∑ b ∈ range m, c a b * g a b x✝ -/ simp
    exact this (fun _ _ => P2_rapid (ss_rapid _) (ss_rapid _)) _ _ _
  trans ∑ n ∈ range 11, twoPi3 * kFull b p q r t n * if e = f ∧ M = N then aK e (bL b p) (bL b q) (bL b r) (bL b t) n else 0
  --> ⊢ … = ∑ n ∈ range 11, twoPi3 * kFull b p q r t n * if e = f ∧ M = N then aK e (bL b p) (bL b q) (bL b r) (bL b t) n else 0
  · symm; refine (sc fun n hn => by rw [← aK_eq H.A hn (l hp) (l hq) (l hr) (l ht) he hM hf hN]).trans ?_
    --> ⊢ ∑ i ∈ range 11, twoPi3 * kFull b p q r t i * (chW e M * ∑ a ∈ range (2 * bL b p + 1), ∑ b_1 ∈ range (2 * bL b q + 1), cU e (bL b p) (bL b q) M a b_1 * ∑ c ∈ range (2 * bL b r + 1), ∑ d ∈ range (2 * bL b t + 1), cU f (bL b r) (bL b t) N c d * an4 (bL b p * bL b p + a) (bL b r * bL b r + c) (bL b q * bL b q + b_1) (bL b t * bL b t + d) i) = …
    simp only [mul_left_comm (KA ..)]; rw [UU_int b (k ru)]
    --> ⊢ … = chW e M * ∑ a ∈ range (2 * bL b p + 1), ∑ c ∈ range (2 * bL b q + 1), cU e (bL b p) (bL b q) M a c * ∫ (y : Config 2), P2 (⇑(fn (bF b p a))) (⇑(fn (bF b q c))) y * (KA b (y 0) (y 1) * UU (sh b) (cp b) P2 f N r t y)
    simp only [mul_sum, sum_comm (s := range 11)]; refine sc fun a ha => sc fun c hc => ?_
    --> a : ℕ;  ha : a < 2 * bL b p + 1;  c : ℕ;  hc : c < 2 * bL b q + 1
    --> ⊢ ∑ x ∈ range (2 * bL b r + 1), ∑ y ∈ range (2 * bL b t + 1), ∑ x_1 ∈ range 11, twoPi3 * kFull b p q r t x_1 * (chW e M * (cU e (bL b p) (bL b q) M a c * (cU f (bL b r) (bL b t) N x y * an4 (bL b p * bL b p + a) (bL b r * bL b r + x) (bL b q * bL b q + c) (bL b t * bL b t + y) x_1))) = chW e M * (cU e (bL b p) (bL b q) M a c * …)
    have o (x y z : ℝ) : x * (y * z) = z * (y * x) := by ring
    simp only [o (P2 ..) (KA ..)]; rw [UU_int b (k (P2_rapid (ss_rapid _) (ss_rapid _)))]
    --> ⊢ … = chW e M * (cU e (bL b p) (bL b q) M a c * ∑ a_1 ∈ range (2 * bL b r + 1), ∑ c_1 ∈ range (2 * bL b t + 1), cU f (bL b r) (bL b t) N a_1 c_1 * ∫ (y : Config 2), P2 (⇑(fn (bF b r a_1))) (⇑(fn (bF b t c_1))) y * (KA b (y 0) (y 1) * P2 (fun x => (fn (bF b p a)) x) (fun x => (fn (bF b q c)) x) y))
    simp only [mul_sum]; refine sc fun d hd => sc fun g hg => ?_
    --> d : ℕ;  hd : d < 2 * bL b r + 1;  g : ℕ;  hg : g < 2 * bL b t + 1
    --> ⊢ ∑ x ∈ range 11, twoPi3 * kFull b p q r t x * (chW e M * (cU e (bL b p) (bL b q) M a c * (cU f (bL b r) (bL b t) N d g * an4 (bL b p * bL b p + a) (bL b r * bL b r + d) (bL b q * bL b q + c) (bL b t * bL b t + g) x))) = chW e M * (cU e (bL b p) (bL b q) M a c * (cU f (bL b r) (bL b t) N d g * ∫ (y : Config 2), P2 (⇑(fn (bF b r d))) (⇑(fn (bF b t g))) y * …))
    have o (x y z : ℝ) : x * (y * z) = y * (z * x) := by ring
    simp only [o (P2 ..) (KA ..)]; rw [KA_int H hb hp hq hr ht ha hc hd hg, mul_sum, mul_sum, mul_sum]
    --> ⊢ … = ∑ i ∈ range 11, chW e M * (cU e (bL b p) (bL b q) M a c * (cU f (bL b r) (bL b t) N d g * (twoPi3 * kFull b p q r t i * an4 (bL b p * bL b p + a) (bL b r * bL b r + d) (bL b q * bL b q + c) (bL b t * bL b t + g) i)))
    exact sc fun _ _ => by ring
  --> ⊢ (∑ n ∈ range 11, twoPi3 * kFull b p q r t n * if e = f ∧ M = N then aK e (bL b p) (bL b q) (bL b r) (bL b t) n else 0) = …
  · split_ifs
    --> h✝ : e = f ∧ M = N
    --> ⊢ ∑ x ∈ range 11, twoPi3 * kFull b p q r t x * aK e (bL b p) (bL b q) (bL b r) (bL b t) x = kRed b e p q r t
    · rw [kRed, mul_sum]; refine sc fun n _ => ?_; split_ifs with h; /-> n : ℕ;  x✝ : n < 11;  h : aK e (bL b p) (bL b q) (bL b r) (bL b t) n = 0  ⊢ twoPi3 * kFull b p q r t n * aK e (bL b p) (bL b q) (bL b r) (bL b t) n = twoPi3 * 0 -/ exacts [by simp [h], mul_assoc ..]
    --> h✝ : ¬(e = f ∧ M = N)  ⊢ ∑ x ∈ range 11, twoPi3 * kFull b p q r t x * 0 = 0
    · simp
omit H in
theorem quad_dL (b e x) : quad (bSz b e) (dL b e) x = 2 * quad (bSz b e) ((cp b).XL (dRed b) e) x := by
  rw [← quad_mul]; /-> ⊢ quad (bSz b e) (dL b e) x = quad (bSz b e) (fun i j => 2 * (cp b).XL (dRed b) e i j) x -/ exact quad_sym x fun _ _ _ _ => by simp only [dL, Cp.XL]; ring
theorem KA_weight {b N} (hb : b < 3) {i j : Fin N} (h : i ≠ j) : Weight fun x : Config N => (KA b (x i) (x j))⁻¹ := by
  have c : Continuous fun x : Config N => KA b (x i) (x j) := by simp only [KA_eq, KC, kern]; /-> ⊢ Continuous fun x => ∑ k ∈ range nK, kkC k * ∑ i_1 ∈ range (kN b + 1), kC b i_1 * (Real.exp (-kkA k * ‖cen b - x i - (cen b - x j)‖ ^ 2) * Real.exp (-(↑i_1 * kB b) * ‖2⁻¹ • (cen b - x i + (cen b - x j))‖ ^ 2)) -/ fun_prop
  obtain ⟨n, hn⟩ : Weight fun x : Config N => 1 / ‖x i - x j‖ + eta := by fun_prop
  refine ⟨n, hn.mono' (c.measurable.inv.div (by fun_prop)).aestronglyMeasurable (ae_distinct.mono fun x hx => ?_)⟩
  --> x : Config N;  hx : ∀ (i j : Fin N), i ≠ j → x i ≠ x j
  --> ⊢ ‖(fun x => (KA b (x i) (x j))⁻¹) x / (1 + ‖x‖) ^ n‖ ≤ (fun x => 1 / ‖x i - x j‖ + eta) x / (1 + ‖x‖) ^ n
  have ne := hx i j h
  --> ne : x i ≠ x j
  have p (b) (hb : b ∈ range 3) := (inv_pos.2 (KA_pos H.P H.E H.V (mem_range.1 hb) ne)).le
  --> p : ∀ b ∈ range 3, 0 ≤ (KA b (x i) (x j))⁻¹
  rw [Real.norm_of_nonneg (div_nonneg (p b (mem_range.2 hb)) (by positivity))]; gcongr
  --> ⊢ (KA b (x i) (x j))⁻¹ ≤ (fun x => 1 / ‖x i - x j‖ + eta) x
  have a := single_le_sum p (mem_range.2 hb)
  --> a : (KA b (x i) (x j))⁻¹ ≤ ∑ x_1 ∈ range 3, (KA x_1 (x i) (x j))⁻¹
  have w : 0 ≤ gSum fW (‖x i - x j‖ ^ 2) := sum_nonneg fun e he => mul_nonneg (H.V.2.2.2.2.2.2.2.2.1.2.2 e (mem_range.1 he)).2.1 (Real.exp_pos _).le
  have y : yukS (‖x i - x j‖ ^ 2) ≤ 1 / ‖x i - x j‖ := by
    rw [yukS, Real.sqrt_sq (norm_nonneg _)]; gcongr; /-> ⊢ Real.exp (-0.16 * ‖x i - x j‖) ≤ 1 -/ exact Real.exp_le_one_iff.2 (by linarith [norm_nonneg (x i - x j)])
  linarith [KA_le H.P H.E H.V ne]
theorem atom_le {b N up} {ψ : Config N → ℝ} (hb : b < 3) (hP : Pauli up ψ) (hψ : Test ψ) :
    (sh b).pair (dRed b) (cp b).Pr (Gam (Fock.embed up ψ)) ≤ ∑ i, ∑ j ∈ Iio i, ∫ x, (KA b (x i) (x j))⁻¹ * ψ x ^ 2 := by
  have w := KA_weight H hb (zero_ne_one (α := Fin 2))
  --> w : Weight fun x => (KA b (x 0) (x 1))⁻¹
  have li {e} (he : e < nCh) := (H.K.2.2.2.2.1 b (by omega) e he).1
  --> li : ∀ {e : ℕ}, e < nCh → ∀ i < bSz b e, bP b e i < bN b ∧ bQ b e i < bN b ∧ bPos b e (bP b e i) (bQ b e i) = i ∧ rowB (bOff b e + i) = b ∧ rowE (bOff b e + i) = e
  refine baz_lift hP hψ (sh_rapid b) w (fun x y => by simp [KA, norm_sub_rev x, add_comm]) fun u hu =>
    baz (listed H (by omega)) H.A.1 (sh_rapid b) (KA_slow H hb) w (ae_distinct.mono fun y h => ⟨KA_pos H.P H.E H.V hb (h 0 1 zero_ne_one), rfl⟩)
      ((cp b).XL (kRed b)) (fun e he M hM i hi f hf N hN j hj => ?_) _ (fun e he M hM pos x => ?_) hu
  --> ψ : Config N✝ → ℝ;  u : Config 2 → ℝ;  hu : Rapid u;  e : ℕ;  he : e < (sh b).nc;  M : ℕ
  --> hM : M < (cp b).dM e;  i : ℕ;  hi : i < (cp b).sz e;  f : ℕ;  hf : f < (sh b).nc
  --> hN : N < (cp b).dM f;  j : ℕ;  hj : j < (cp b).sz f
  --> ⊢ (cp b).w e M * ∫ (y : Config 2), KA b (y 0) (y 1) * (UL (sh b) (cp b) P2 e M i y * UL (sh b) (cp b) P2 f N j y) = if e = f then if M = N then (cp b).XL (kRed b) e i j else 0 else 0
  · exact (kRed_eq H hb (li he i hi).1 (li he i hi).2.1 (li hf j hj).1 (li hf j hj).2.1 he hM hf hN).trans (by by_cases h : e = f <;> simp [h, Cp.XL])
  --> u : Config 2 → ℝ;  hu : Rapid u;  e : ℕ;  he : e < (sh b).nc;  M : ℕ;  hM : M < (cp b).dM e
  --> pos : ∀ (z : ℕ → ℝ), 0 ≤ quad ((cp b).sz e) ((cp b).XL (kRed b) e) z;  x : ℕ → ℝ
  --> ⊢ ∃ z, 2 * quad ((cp b).sz e) ((cp b).XL (dRed b) e) x ≤ 2 * ∑ i ∈ range ((cp b).sz e), z i * x i - quad ((cp b).sz e) ((cp b).XL (kRed b) e) z
  obtain ⟨z, hz, le⟩ := solve' (ε := 0.000000000001) (by norm_num) pos x
  --> z : ℕ → ℝ
  --> hz : ∀ j < (cp b).sz e, x j = ∑ i ∈ range ((cp b).sz e), z i * ((cp b).XL (kRed b) e i j + if i = j then 1e-12 else 0)
  --> le : quad ((cp b).sz e) (fun i j => (cp b).XL (kRed b) e i j + if i = j then 1e-12 else 0) z ≤ 2 * ∑ i ∈ range ((cp b).sz e), z i * x i - quad ((cp b).sz e) ((cp b).XL (kRed b) e) z
  refine ⟨z, le_trans ?_ le⟩
  --> ⊢ … ≤ quad ((cp b).sz e) (fun i j => (cp b).XL (kRed b) e i j + if i = j then 1e-12 else 0) z
  have k {i j} (hi : i < bSz b e) (hj : j < bSz b e) : kT (bOff b e + i) j = kL b e i j ∧ dT (bOff b e + i) j = dL b e i j := by
    have r {i j} (hi : i < bSz b e) (hj : j < bSz b e) :=
      (kRed_eq H hb (li he i hi).1 (li he i hi).2.1 (li he j hj).1 (li he j hj).2.1 he hM he hM).trans (if_pos ⟨rfl, rfl⟩)
    --> r : ∀ {i j : ℕ}, i < bSz b e → j < bSz b e → chW e M * ∫ (y : Config 2), KA b (y 0) (y 1) * (UU (sh b) (cp b) P2 e M (bP b e i) (bQ b e i) y * UU (sh b) (cp b) P2 e M (bP b e j) (bQ b e j) y) = kRed b e (bP b e i) (bQ b e i) (bP b e j) (bQ b e j)
    have s : kL b e j i = kL b e i j := by
      rw [kL, kL, ← r hi hj, ← r hj hi]; /-> ⊢ ((chW e M * ∫ (y : Config 2), KA b (y 0) (y 1) * (UU (sh b) (cp b) P2 e M (bP b e j) (bQ b e j) y * UU (sh b) (cp b) P2 e M (bP b e i) (bQ b e i) y)) + if j = i then 1e-12 else 0) = (chW e M * ∫ (y : Config 2), KA b (y 0) (y 1) * (UU (sh b) (cp b) P2 e M (bP b e i) (bQ b e i) y * UU (sh b) (cp b) P2 e M (bP b e j) (bQ b e j) y)) + if i = j then 1e-12 else 0 -/ simp only [eq_comm (a := j), fun y => mul_comm (UU (sh b) (cp b) P2 e M (bP b e j) (bQ b e j) y) (UU (sh b) (cp b) P2 e M (bP b e i) (bQ b e i) y)]
    have s' : dL b e j i = dL b e i j := add_comm _ _
    simp only [kT, dT, kS, dS, kdT, kdL, (li he i hi).2.2.2, (li he j hj).2.2.2, hi, hj, if_true, Nat.add_sub_cancel_left, s, s']
    --> ⊢ (if j ≤ i then if j ≤ i then kL b e i j else dL b e i j else if i ≤ j then kL b e i j else dL b e i j) = kL b e i j ∧ (if i = j then dL b e i j else if j ≤ i then if i ≤ j then kL b e i j else dL b e i j else if j ≤ i then kL b e i j else dL b e i j) = dL b e i j
    constructor <;> split_ifs <;> first | with_reducible rfl | omega
  have d {i j} (hi : i < bSz b e) (hj : j < bSz b e) : kdk (bOff b e + i) (bOff b e + j) (bSz b e) =
      ∑ a ∈ range (bSz b e), kL b e i a * ∑ c ∈ range (bSz b e), dL b e a c * kL b e j c := sc fun a ha => by
    --> i j : ℕ;  hi : i < bSz b e;  hj : j < bSz b e;  a : ℕ;  ha : a < bSz b e
    --> ⊢ kT (bOff b e + i) a * dkT (bOff b e + j) a = kL b e i a * ∑ c ∈ range (bSz b e), dL b e a c * kL b e j c
    simp only [(k hi ha).1, dkT, (li he j hj).2.2.2, ha, if_true]
    --> ⊢ kL b e i a * ∑ x ∈ range (bSz b e), dT (bOff b e + a) x * kT (bOff b e + j) x = …
    exact congrArg _ (sc fun c hc => by rw [(k ha hc).2, (k hj hc).1])
  have q := quad_le (H.K.2.2.2.2.2.2.2.1 e he b hb) z
  --> q : quad (bSz b e) (fun i j => if i < j then 0 else (if i = j then 1 else 2) * kdk (bOff b e + i) (bOff b e + j) (bSz b e)) z ≤ quad (bSz b e) (fun i => kT (bOff b e + i)) z
  rw [quad_tri z fun i hi j hj => by rw [d hi hj, d hj hi]; /-> i : ℕ;  hi : i < bSz b e;  j : ℕ;  hj : j < bSz b e  ⊢ ∑ a ∈ range (bSz b e), kL b e i a * ∑ c ∈ range (bSz b e), dL b e a c * kL b e j c = ∑ a ∈ range (bSz b e), kL b e j a * ∑ c ∈ range (bSz b e), dL b e a c * kL b e i c -/ exact xax_sym _ _ _ _ fun _ _ _ _ => add_comm _ _,
    quad_cg (fun i hi j hj => d hi hj) fun _ _ => rfl, quad_xax] at q
  --> q : (quad (bSz b e) (dL b e) fun a => ∑ i ∈ range (bSz b e), z i * kL b e i a) ≤ …
  exact ((quad_dL b e x).symm.trans (quad_cg (fun _ _ _ _ => rfl) hz)).trans_le (q.trans_eq (quad_cg (fun i hi j hj => (k hi hj).1) fun _ _ => rfl))
theorem val_le (Ψ) : (sh 3).pair (dRed 3) (cp 3).Pr (Gam Ψ) ≤ 0 := by
  have := pair_pos (range 2 ×ˢ range 2) (listed H (b := 3) (by omega)) H.A.1 (fun k a b => Fock.destroy k.2 b (Fock.destroy k.1 a Ψ))
    (X := fun e p q r t => -1 * dRed 3 e p q r t) fun e he x => by
      --> e : ℕ;  he : e < (sh 3).nc;  x : ℕ → ℝ
      rcases H.K.2.2.2.2.2.2.2.2.1.1 e he with rfl | h
      --> he : 0 < (sh 3).nc
      · exact H.K.2.2.2.2.2.2.2.2.1.2 x
      --> h : bSz 3 e = 0
      · dsimp only; rw [h]; simp
  --> this : 0 ≤ (sh 3).pair (fun e p q r t => -1 * dRed 3 e p q r t) (cp 3).Pr fun a b c d => ∑ i ∈ range 2 ×ˢ range 2, inner ℝ ((Fock.destroy i.2 b) ((Fock.destroy i.1 a) Ψ)) ((Fock.destroy i.2 d) ((Fock.destroy i.1 c) Ψ))
  simp only [Sh.xmul, sum_product] at this
  --> this : 0 ≤ -1 * (sh 3).pair (dRed 3) (cp 3).Pr fun a b c d => ∑ x ∈ range 2, ∑ x_1 ∈ range 2, inner ℝ ((Fock.destroy x_1 b) ((Fock.destroy x a) Ψ)) ((Fock.destroy x_1 d) ((Fock.destroy x c) Ψ))
  unfold Gam; /-> ⊢ ((sh 3).pair (dRed 3) (cp 3).Pr fun a b c d => ∑ s ∈ range 2, ∑ t ∈ range 2, inner ℝ ((Fock.destroy t b) ((Fock.destroy s a) Ψ)) ((Fock.destroy t d) ((Fock.destroy s c) Ψ))) ≤ 0 -/ linarith
def Yv (Ψ : Fock) (k : ℕ) : Fock := ∑ p ∈ range (bN 3), ∑ q ∈ range (bN 3), yA p q k • Ev Ψ (fn (bF 3 p 0)) (fn (bF 3 q 0))
theorem block_le {b} (hb : b < 4) {Ψ : Fock} (h1 : inner ℝ Ψ Ψ = 1) : (if b = 3 then ∑ k ∈ range nY, inner ℝ (Yv Ψ k) (Yv Ψ k) else 0) ≤
    (sh b).pair (dRed b) (cp b).Pr (Gam Ψ) + (sh b).OO (oB b) (gam Ψ) + bConst b := by
  have L := listed H hb
  --> L : Listed (sh b) (cp b)
  have ps (e) (he : e < nCh) := (H.K.2.2.2.2.2.2.1.1 e he b hb).elim (fun h => by subst h; exact H.K.2.2.2.2.2.2.1.2 b hb) id
  --> ps : ∀ e < nCh, (psd (bSz b e) fun i j => xL 1 b e i j) ∧ (psd (bSz b e) fun i j => xL 2 b e i j) ∧ psd (bSz b e + chD e) fun i j => if i < bSz b e then if j < bSz b e then xL 0 b e i j + xE b e i j else xBo b e (bP b e i) (bQ b e i) (j - bSz b e) else if j < bSz b e then 0 else xC b e (i - bSz b e) (j - bSz b e)
  have x := pair_border h1 L H.A.1 (xM 0 b) (xE b) (xC b) (xBo b) fun e he => (ps e he).2.2
  have y := pair_dqg h1 L H.A.1 (sh_rapid b) (overl H hb) (fun p hp => (H.K.1.2 b hb p hp).1) rc0 rc1
    (by rw [cp_Pr]; /-> ⊢ ∀ β < (sh b).nc, ∀ i < 6, ∀ j < 6, ∀ l < 6, ∀ m < 6, ∀ a < 2 * i + 1, ∀ b_1 < 2 * j + 1, ∀ c < 2 * l + 1, ∀ d < 2 * m + 1, cPr β i l m j a c d b_1 = ∑ γ ∈ range (sh b).nc, rc0 β γ i j l m * cPr γ i j l m a b_1 c d -/ exact fun e he i hi j hj k hk m hm a ha b hb c hc d hd => (rc_eq H.A e he i hi j hj k hk m hm a ha b hb c hc d hd).1)
    (by rw [cp_Pr]; /-> ⊢ ∀ β < (sh b).nc, ∀ i < 6, ∀ j < 6, ∀ l < 6, ∀ m < 6, ∀ a < 2 * i + 1, ∀ b_1 < 2 * j + 1, ∀ c < 2 * l + 1, ∀ d < 2 * m + 1, cPr β i m l j a d c b_1 = ∑ γ ∈ range (sh b).nc, rc1 β γ i j l m * cPr γ i j l m a b_1 c d -/ exact fun e he i hi j hj k hk m hm a ha b hb c hc d hd => (rc_eq H.A e he i hi j hj k hk m hm a ha b hb c hc d hd).2)
    (fun e he i hi j hj k hk m hm a ha b hb c hc d hd => sc fun M hM => by
      --> hb✝ : b✝ < 4;  L : Listed (sh b✝) (cp b✝)
      --> ps : ∀ e < nCh, (psd (bSz b✝ e) fun i j => xL 1 b✝ e i j) ∧ (psd (bSz b✝ e) fun i j => xL 2 b✝ e i j) ∧ psd (bSz b✝ e + chD e) fun i j => if i < bSz b✝ e then if j < bSz b✝ e then xL 0 b✝ e i j + xE b✝ e i j else xBo b✝ e (bP b✝ e i) (bQ b✝ e i) (j - bSz b✝ e) else if j < bSz b✝ e then 0 else xC b✝ e (i - bSz b✝ e) (j - bSz b✝ e)
      --> e : ℕ;  he : e < (sh b✝).nc;  i : ℕ;  hi : i < 6;  j : ℕ;  hj : j < 6;  k : ℕ;  hk : k < 6;  m : ℕ
      --> hm : m < 6;  a : ℕ;  ha : a < 2 * i + 1;  hb : b < 2 * j + 1;  c : ℕ;  hc : c < 2 * k + 1;  d : ℕ
      --> hd : d < 2 * m + 1;  M : ℕ;  hM : M < (cp b✝).dM e
      --> ⊢ (cp b✝).w e M * (cp b✝).U e j i M b a * (cp b✝).U e m k M d c = (cp b✝).w e M * (cp b✝).U e i j M a b * (cp b✝).U e k m M c d
      have s := H.K.2.2.2.2.2.2.2.2.2.2.1 e he M hM
      --> s : ∀ i < 6, ∀ j < 6, ∀ a < 2 * i + 1, ∀ c < 2 * j + 1, cU e j i M c a = (-1) ^ chS e * cU e i j M a c
      dsimp only; rw [s i hi j hj a ha b hb, s k hk m hm c hc d hd]; /-> ⊢ chW e M * ((-1) ^ chS e * cU e i j M a b) * ((-1) ^ chS e * cU e k m M c d) = chW e M * cU e i j M a b * cU e k m M c d -/ rcases neg_one_pow_eq_or ℝ (chS e) with h | h <;> rw [h] <;> ring)
    (xM 0 b) (xM 1 b) (xM 2 b) (fun e he => (ps e he).1) fun e he => (ps e he).2.1
  have o (k p r a c) : obK k b p r a c = ∑ e ∈ range nCh, ∑ q ∈ range (bN b),
      (∑ t ∈ range (bN b), if bL b q = bL b t then xK k b e p q r t * bSr b q t else 0) * pTr k (bL b p) (bL b r) a c e (bL b q) := by
    simp only [obK, xTr, xTrT, guard]
  have e1 : (sh b).oq (bSr b) (fun l a => an2 (l * l + a) (l * l + a)) (xM 2 b) (cp b).Pr = oQ b := by ext; rw [cp_Pr, oQ, o, o, o, o]; rfl
  have e2 : (sh b).ob (bSr b) (fun l a => an2 (l * l + a) (l * l + a)) (fun β p q r t => xM 0 b β p q r t + 3 * xM 1 b β p q r t) (cp b).Pr = obK 0 b := by
    ext; rw [cp_Pr, o]; /-> ⊢ (sh b).ob (bSr b) … … cPr x✝³ x✝² x✝¹ x✝ = ∑ e ∈ range nCh, ∑ q ∈ range (bN b), (∑ t ∈ range (bN b), if bL b q = bL b t then xK 0 b e x✝³ q x✝² t * bSr b q t else 0) * pTr 0 (bL b x✝³) (bL b x✝²) x✝¹ x✝ e (bL b q) -/ rfl
  have e3 : dRed b = fun γ p q r t => xM 2 b γ p q r t + ∑ β ∈ range nCh, (xM 0 b β p r t q - xM 1 b β p r t q) * rc0 β γ (bL b p) (bL b q) (bL b r) (bL b t) -
        ∑ β ∈ range nCh, xM 1 b β p t r q * rc1 β γ (bL b p) (bL b q) (bL b r) (bL b t) - ∑ β ∈ range nCh, xM 1 b β q r t p * rc1 β γ (bL b q) (bL b p) (bL b t) (bL b r) := by
    ext; /-> ⊢ dRed b x✝⁴ x✝³ x✝² x✝¹ x✝ = xM 2 b x✝⁴ x✝³ x✝² x✝¹ x✝ + ∑ β ∈ range nCh, (xM 0 b β x✝³ x✝¹ x✝ x✝² - xM 1 b β x✝³ x✝¹ x✝ x✝²) * rc0 β x✝⁴ (bL b x✝³) (bL b x✝²) (bL b x✝¹) (bL b x✝) - ∑ β ∈ range nCh, xM 1 b β x✝³ x✝ x✝¹ x✝² * rc1 β x✝⁴ (bL b x✝³) (bL b x✝²) (bL b x✝¹) (bL b x✝) - ∑ β ∈ range nCh, xM 1 b β x✝² x✝¹ x✝ x✝³ * rc1 β x✝⁴ (bL b x✝²) (bL b x✝³) (bL b x✝) (bL b x✝¹) -/ simp +contextual only [dRed, rc0, rc1, mul_ite, mul_zero, if_false]
  have e4 : bConst b = (sh b).OO (oQ b) ov + ∑ e ∈ range nCh, ∑ M ∈ range (chD e), chW e M * xC b e M M :=
    congrArg (· + _) (sc fun p hp => sc fun r hr => sc fun a ha => sc fun c hc => by rw [overl H hb p hp r hr a ha c hc, mul_ite, mul_zero])
  have e5 : (sh b).OO (oB b) (gam Ψ) = (sh b).OO (obK 0 b) (gam Ψ) - (sh b).OO (oQ b) (gam Ψ) +
      (sh b).OO (fun p q a c => ∑ e ∈ range nCh, ∑ M ∈ range (chD e), chW e M * xBo b e p q M * cU e (bL b p) (bL b q) M a c) (gam Ψ) := by
    simp only [Sh.OO, oB, add_mul _ _ (gam ..), sub_mul, sum_add_distrib, sum_sub_distrib]
  have e6 : ∑ e ∈ range nCh, ∑ M ∈ range (chD e), chW e M * ∑ i ∈ range (bSz b e), ∑ j ∈ range (bSz b e),
      xE b e i j * inner ℝ (UL (sh b) (cp b) (Ev Ψ) e M i) (UL (sh b) (cp b) (Ev Ψ) e M j) = -if b = 3 then ∑ k ∈ range nY, inner ℝ (Yv Ψ k) (Yv Ψ k) else 0 := by
    split_ifs with h
    swap; /-> h : ¬b = 3  ⊢ ∑ e ∈ range nCh, ∑ M ∈ range (chD e), chW e M * ∑ i ∈ range (bSz b e), ∑ j ∈ range (bSz b e), xE b e i j * inner ℝ (UL (sh b) (cp b) (Ev Ψ) e M i) (UL (sh b) (cp b) (Ev Ψ) e M j) = -0 -/ simp [xE, h]
    --> h : b = 3
    --> ⊢ ∑ e ∈ range nCh, ∑ M ∈ range (chD e), chW e M * ∑ i ∈ range (bSz b e), ∑ j ∈ range (bSz b e), xE b e i j * inner ℝ (UL (sh b) (cp b) (Ev Ψ) e M i) (UL (sh b) (cp b) (Ev Ψ) e M j) = -∑ k ∈ range nY, inner ℝ (Yv Ψ k) (Yv Ψ k)
    subst h
    --> hb : 3 < 4;  L : Listed (sh 3) (cp 3)
    --> ps : ∀ e < nCh, (psd (bSz 3 e) fun i j => xL 1 3 e i j) ∧ (psd (bSz 3 e) fun i j => xL 2 3 e i j) ∧ psd (bSz 3 e + chD e) fun i j => if i < bSz 3 e then if j < bSz 3 e then xL 0 3 e i j + xE 3 e i j else xBo 3 e (bP 3 e i) (bQ 3 e i) (j - bSz 3 e) else if j < bSz 3 e then 0 else xC 3 e (i - bSz 3 e) (j - bSz 3 e)
    --> o : ∀ (k p r a c : ℕ), obK k 3 p r a c = ∑ e ∈ range nCh, ∑ q ∈ range (bN 3), (∑ t ∈ range (bN 3), if bL 3 q = bL 3 t then xK k 3 e p q r t * bSr 3 q t else 0) * pTr k (bL 3 p) (bL 3 r) a c e (bL 3 q)
    --> e1 : (sh 3).oq (bSr 3) (fun l a => an2 (l * l + a) (l * l + a)) (xM 2 3) (cp 3).Pr = oQ 3
    --> e2 : (sh 3).ob (bSr 3) … (fun β p q r t => xM 0 3 β p q r t + 3 * xM 1 3 β p q r t) (cp 3).Pr = obK 0 3
    --> e3 : dRed 3 = fun γ p q r t => xM 2 3 γ p q r t + ∑ β ∈ range nCh, (xM 0 3 β p r t q - xM 1 3 β p r t q) * rc0 β γ (bL 3 p) (bL 3 q) (bL 3 r) (bL 3 t) - ∑ β ∈ range nCh, xM 1 3 β p t r q * rc1 β γ (bL 3 p) (bL 3 q) (bL 3 r) (bL 3 t) - ∑ β ∈ range nCh, xM 1 3 β q r t p * rc1 β γ (bL 3 q) (bL 3 p) (bL 3 t) (bL 3 r)
    --> e4 : bConst 3 = (sh 3).OO (oQ 3) ov + ∑ e ∈ range nCh, ∑ M ∈ range (chD e), chW e M * xC 3 e M M
    --> e5 : (sh 3).OO (oB 3) (gam Ψ) = (sh 3).OO (obK 0 3) (gam Ψ) - (sh 3).OO (oQ 3) (gam Ψ) + (sh 3).OO (fun p q a c => ∑ e ∈ range nCh, ∑ M ∈ range (chD e), chW e M * xBo 3 e p q M * cU e (bL 3 p) (bL 3 q) M a c) (gam Ψ)
    --> ⊢ ∑ e ∈ range nCh, ∑ M ∈ range (chD e), chW e M * ∑ i ∈ range (bSz 3 e), ∑ j ∈ range (bSz 3 e), xE 3 e i j * inner ℝ (UL (sh 3) (cp 3) (Ev Ψ) e M i) (UL (sh 3) (cp 3) (Ev Ψ) e M j) = …
    obtain ⟨n, d, w, u, l⟩ := H.K.2.2.2.2.2.1
    --> n : 0 < nCh;  d : chD 0 = 1;  w : chW 0 0 = 1;  u : cU 0 0 0 0 0 0 = 1;  l : ∀ p < bN 3, bL 3 p = 0
    have t (k) (v : Fock) : inner ℝ (Yv Ψ k) v = ∑ i ∈ range (bSz 3 0), yA (bP 3 0 i) (bQ 3 0 i) k * inner ℝ (UL (sh 3) (cp 3) (Ev Ψ) 0 0 i) v := by
      refine Eq.trans ?_ (L 0 n (fun p q => yA p q k * inner ℝ (UU (sh 3) (cp 3) (Ev Ψ) 0 0 p q) v) fun p q h => by dsimp only at h; /-> p q : ℕ;  h : ∀ (M a b : ℕ), cU 0 (bL 3 p) (bL 3 q) M a b = 0  ⊢ yA p q k * inner ℝ (UU (sh 3) (cp 3) (Ev Ψ) 0 0 p q) v = 0 -/ simp [UU, h])
      --> ⊢ inner ℝ (Yv Ψ k) v = ∑ p ∈ range (sh 3).n, ∑ q ∈ range (sh 3).n, yA p q k * inner ℝ (UU (sh 3) (cp 3) (Ev Ψ) 0 0 p q) v
      simp only [Yv, sum_inner, real_inner_smul_left]; /-> ⊢ ∑ x ∈ range (bN 3), ∑ x_1 ∈ range (bN 3), yA x x_1 k * inner ℝ (Ev Ψ ⇑(fn (bF 3 x 0)) ⇑(fn (bF 3 x_1 0))) v = ∑ x ∈ range (bN 3), ∑ q ∈ range (bN 3), yA x q k * inner ℝ (UU (sh 3) (cp 3) (Ev Ψ) 0 0 x q) v -/ exact sc fun p hp => sc fun q hq => by simp [UU, l p hp, l q hq, u]
    rw [sum_eq_single_of_mem 0 (mem_range.2 n) fun e _ h => by simp [xE, h], d, sum_range_one, w, one_mul]
    --> ⊢ ∑ i ∈ range (bSz 3 0), ∑ j ∈ range (bSz 3 0), xE 3 0 i j * inner ℝ (UL (sh 3) (cp 3) (Ev Ψ) 0 0 i) (UL (sh 3) (cp 3) (Ev Ψ) 0 0 j) = …
    simp only [t, real_inner_comm (Yv ..) (UL ..), xE, if_true, neg_mul, sum_neg_distrib, sum_mul, mul_sum, sum_comm (t := range nY)]
    --> ⊢ -∑ y ∈ range nY, ∑ x ∈ range (bSz 3 0), ∑ x_1 ∈ range (bSz 3 0), yA (bP 3 0 x) (bQ 3 0 x) y * yA (bP 3 0 x_1) (bQ 3 0 x_1) y * inner ℝ (UL (sh 3) (cp 3) (Ev Ψ) 0 0 x) (UL (sh 3) (cp 3) (Ev Ψ) 0 0 x_1) = -∑ x ∈ range nY, ∑ x_1 ∈ range (bSz 3 0), ∑ i ∈ range (bSz 3 0), yA (bP 3 0 x_1) (bQ 3 0 x_1) x * (yA (bP 3 0 i) (bQ 3 0 i) x * inner ℝ (UL (sh 3) (cp 3) (Ev Ψ) 0 0 i) (UL (sh 3) (cp 3) (Ev Ψ) 0 0 x_1))
    exact congrArg _ (sc fun _ _ => sc fun _ _ => sc fun _ _ => by rw [real_inner_comm, mul_assoc])
  rw [e1, e2] at y; rw [e3, e4, e5]; dsimp only at x y ⊢; linarith
theorem oAll_eq (g : Fn → Fn → ℝ) : ∑ i ∈ range nQ, ∑ j ∈ range nQ, oAll i j * g (fn i) (fn j) = ∑ b ∈ range 4, (sh b).OO (oB b) g := by
  simp only [oAll, sum_mul, sum_comm (s := range nQ) (t := range 4), sum_comm (s := range nQ) (t := range (bN _)), sum_comm (s := range nQ) (t := range (_ + 1))]
  --> ⊢ ∑ x ∈ range 4, ∑ x_1 ∈ range (bN x), ∑ y ∈ range (2 * bL x x_1 + 1), ∑ x_2 ∈ range nQ, ∑ x_3 ∈ range nQ, (if bF x x_1 y = x_2 then ∑ r ∈ range (bN x), ∑ c ∈ range (2 * bL x r + 1), if bF x r c = x_3 then oB x x_1 r y c else 0 else 0) * g ⇑(fn x_2) ⇑(fn x_3) = ∑ b ∈ range 4, (sh b).OO (oB b) g
  refine sc fun b hb => sc fun p hp => ?_
  --> b : ℕ;  hb : b < 4;  p : ℕ;  hp : p < bN b
  --> ⊢ ∑ y ∈ range (2 * bL b p + 1), ∑ x ∈ range nQ, ∑ x_1 ∈ range nQ, (if bF b p y = x then ∑ r ∈ range (bN b), ∑ c ∈ range (2 * bL b r + 1), if bF b r c = x_1 then oB b p r y c else 0 else 0) * g ⇑(fn x) ⇑(fn x_1) = ∑ r ∈ range (sh b).n, ∑ a ∈ range (2 * (sh b).l p + 1), ∑ c ∈ range (2 * (sh b).l r + 1), oB b p r a c * g ((sh b).φ p a) ((sh b).φ r c)
  conv_rhs => rw [sum_comm]
  --> ⊢ … = ∑ y ∈ range (2 * (sh b).l p + 1), ∑ x ∈ range (sh b).n, ∑ c ∈ range (2 * (sh b).l x + 1), oB b p x y c * g ((sh b).φ p y) ((sh b).φ x c)
  refine sc fun a ha => ?_
  --> a : ℕ;  ha : a < 2 * bL b p + 1
  --> ⊢ ∑ x ∈ range nQ, ∑ x_1 ∈ range nQ, (if bF b p a = x then ∑ r ∈ range (bN b), ∑ c ∈ range (2 * bL b r + 1), if bF b r c = x_1 then oB b p r a c else 0 else 0) * g ⇑(fn x) ⇑(fn x_1) = ∑ x ∈ range (sh b).n, ∑ c ∈ range (2 * (sh b).l x + 1), oB b p x a c * g ((sh b).φ p a) ((sh b).φ x c)
  rw [sum_eq_single_of_mem _ (mem_range.2 ((H.K.1.2 b hb p hp).2 a ha)) fun i _ h => by simp [h.symm]]
  --> ⊢ ∑ x ∈ range nQ, (if bF b p a = bF b p a then ∑ r ∈ range (bN b), ∑ c ∈ range (2 * bL b r + 1), if bF b r c = x then oB b p r a c else 0 else 0) * g ⇑(fn (bF b p a)) ⇑(fn x) = …
  simp only [if_true, sum_mul]; rw [sum_comm]; refine sc fun r hr => ?_
  --> r : ℕ;  hr : r < bN b
  --> ⊢ ∑ x ∈ range nQ, ∑ i ∈ range (2 * bL b r + 1), (if bF b r i = x then oB b p r a i else 0) * g ⇑(fn (bF b p a)) ⇑(fn x) = ∑ x ∈ range (2 * bL b r + 1), oB b p r a x * g ⇑(fn (bF b p a)) ⇑(fn (bF b r x))
  rw [sum_comm]; refine sc fun c hc => ?_
  --> c : ℕ;  hc : c < 2 * bL b r + 1
  --> ⊢ ∑ x ∈ range nQ, (if bF b r c = x then oB b p r a c else 0) * g ⇑(fn (bF b p a)) ⇑(fn x) = oB b p r a c * g ⇑(fn (bF b p a)) ⇑(fn (bF b r c))
  simp [(H.K.1.2 b hb r hr).2 c hc]
end My
end
end

-- Module Prd
def Prd.Facts : Prop :=
  (∀ «m» : ℕ, «m» < (Numerics.«n0») → ((«m» < (Numerics.«oCount»)) ∧ (((Numerics.«rN» (Numerics.«oR» «m»)) = (1 : ℕ)) ∧ (((Numerics.«rC» (Numerics.«oR» «m») (0 : ℕ)) = (1 : ℝ)) ∧ (((Numerics.«aN» (Numerics.«oU» «m»)) = (1 : ℕ)) ∧ ((Numerics.«aC» (Numerics.«oU» «m») (0 : ℕ)) … (the rest restates the numerics in Lean)
section
noncomputable section
namespace My
open QM Finset Numerics
set_option maxHeartbeats 200000
def PR (k m : ℕ) : SS := HS (shA (pS m) + mA k) (pP k (pS m)) (pT m) (pE k m)
def sgW' (m : ℕ) : SS := ∑ k ∈ range nW, wC k • PR k m
def sgY (p : ℕ) : SS := ∑ m ∈ range (nChi * nVp), yC p m • PR (nW + m / nVp) (m % nVp)
def sg (p : ℕ) : SS := if p < n0 then sgW' p else sgY (p - n0)
def WW (x : Space) : ℝ := ∑ b ∈ range 5, gSum (cF b) (‖x - cen b‖ ^ 2)
def WT (x : Space) : ℝ := ∑ b ∈ range 5, gSum (cF (13 + b)) (‖x - cen b‖ ^ 2)
def WB (x : Space) : ℝ := ∑ b ∈ range 5, gSum (cG (5 + b)) (‖x - cen b‖ ^ 2)
def sgF (m : ℕ) : SS := ∑ b ∈ range 5, ∑ k ∈ range (gN (cF b)), gC (cF b) k • PR (wOff (5 + b) + k) m
theorem tri_form {B : BF} (s : ∀ f g, B f g = B g f) (f : ℕ → SS) (G : ℕ → ℕ → ℝ) (h : ∀ i j, j ≤ i → B (f i) (f j) = G i j) (x y : ℕ → ℝ) (n) :
    B (∑ i ∈ range n, x i • f i) (∑ i ∈ range n, y i • f i) =
      ∑ i ∈ range n, (x i * (∑ j ∈ range i, y j * G i j + y i * G i i / 2) + y i * (∑ j ∈ range i, x j * G i j + x i * G i i / 2)) := by
  induction n with
  --> ⊢ (B (∑ i ∈ range 0, x i • f i)) (∑ i ∈ range 0, y i • f i) = ∑ i ∈ range 0, …
  | zero => simp
  | succ n ih =>
    --> ih : (B (∑ i ∈ range n, x i • f i)) (∑ i ∈ range n, y i • f i) = ∑ i ∈ range n, (x i * (∑ j ∈ range i, y j * G i j + y i * G i i / 2) + y i * (∑ j ∈ range i, x j * G i j + x i * G i i / 2))
    --> ⊢ (B (∑ i ∈ range (n + 1), x i • f i)) (∑ i ∈ range (n + 1), y i • f i) = ∑ i ∈ range (n + 1), …
    have k (z : ℕ → ℝ) : B (f n) (∑ i ∈ range n, z i • f i) = ∑ j ∈ range n, z j * G n j := brc fun j hj => h _ _ hj.le
    simp only [sum_range_succ _ n, map_add, LinearMap.add_apply, ih, map_smul, LinearMap.smul_apply, s (∑ i ∈ range n, x i • f i) (f n), k, h n n le_rfl, smul_eq_mul]; /-> ⊢ ∑ i ∈ range n, … + x n * ∑ j ∈ range n, y j * G n j + y n * (∑ j ∈ range n, x j * G n j + x n * G n n) = ∑ i ∈ range n, (x i * (∑ j ∈ range i, y j * G i j + y i * G i i / 2) + y i * (∑ j ∈ range i, x j * G i j + x i * G i i / 2)) + (x n * (∑ j ∈ range n, y j * G n j + y n * G n n / 2) + y n * (∑ j ∈ range n, x j * G n j + x n * G n n / 2)) -/ ring
variable (H : All) (R : Prd.Facts)
include H R
theorem pS_ok {m} (hm : m < n0) : 0 < shA (pS m) ∧ shC (pS m) = oC m :=
  (H.B.1 m (R.1 m hm).1).2 0 (by rw [(R.1 m hm).2.1]; /-> ⊢ 0 < 1 -/ omega)
theorem pS_pos (k) {m} (hm : m < n0) : 0 < shA (pS m) + mA k := add_pos_of_pos_of_nonneg (pS_ok H R hm).1 (by
  --> ⊢ 0 ≤ mA k
  unfold mA; split_ifs with h; /-> h : k < nW  ⊢ 0 ≤ wA k -/ exacts [R.2.1 k h, H.V.2.2.2.2.2.2.2.2.1.1.le, abs_nonneg _])
theorem PR_apply (k) {m} (hm : m < n0) (x) : PR k m x = Real.exp (-mA k * ‖x - cen (mB k)‖ ^ 2) * OC m x := by
  obtain ⟨-, a, b, c, d⟩ := R.1 m hm
  --> a : rN (oR m) = 1;  b : rC (oR m) 0 = 1;  c : aN (oU m) = 1;  d : aC (oU m) 0 = 1
  have p := pS_pos H R k hm
  --> p : 0 < shA (pS m) + mA k
  rw [PR, HS_apply p, OC, a, sum_range_one, b, one_smul, HF, c, sum_range_one, d, one_smul, ← pS, HG_apply (pS_ok H R hm).1, hg_prod, nsq]
  simp only [pE, pP, D_mul p.ne', mul_add, Real.exp_add]
  simp [(pS_ok H R hm).2, cen, vec, pT]; ring
theorem sgW_apply {m} (hm : m < n0) (x) : sgW' m x = WT x * OC m x := by
  simp only [sgW', ss_sum, ss_smul, PR_apply H R _ hm, WT, gSum, wC, sum_mul, sum_comm (s := range nW)]
  --> ⊢ ∑ x_1 ∈ range 5, ∑ y ∈ range (gN (cF (13 + x_1))), ∑ x_2 ∈ range nW, (if wOff x_1 + y = x_2 then gC (cF (13 + x_1)) y else 0) * (Real.exp (-mA x_2 * ‖x - cen (mB x_2)‖ ^ 2) * (OC m) x) = ∑ x_1 ∈ range 5, ∑ i ∈ range (gN (cF (13 + x_1))), gC (cF (13 + x_1)) i * Real.exp (-gA (cF (13 + x_1)) i * ‖x - cen x_1‖ ^ 2) * (OC m) x
  refine sc fun b hb => sc fun j hj => ?_
  --> b : ℕ;  hb : b < 5;  j : ℕ;  hj : j < gN (cF (13 + b))
  --> ⊢ ∑ x_1 ∈ range nW, (if wOff b + j = x_1 then gC (cF (13 + b)) j else 0) * (Real.exp (-mA x_1 * ‖x - cen (mB x_1)‖ ^ 2) * (OC m) x) = gC (cF (13 + b)) j * Real.exp (-gA (cF (13 + b)) j * ‖x - cen b‖ ^ 2) * (OC m) x
  obtain ⟨p, q, r⟩ := R.2.2.1 b hb j hj
  --> p : wOff b + j < nW;  q : wB (wOff b + j) = b;  r : wA (wOff b + j) = gA (cF (13 + b)) j
  simp only [ite_mul, zero_mul, sum_ite_eq, mem_range]; /-> ⊢ (if wOff b + j < nW then gC (cF (13 + b)) j * (Real.exp (-mA (wOff b + j) * ‖x - cen (mB (wOff b + j))‖ ^ 2) * (OC m) x) else 0) = … -/ simp [p, q, r, mA, mB, mul_assoc]
theorem mod_lt (m) : m % nVp < n0 := (Nat.mod_lt _ R.2.2.2.1.1).trans_le R.2.2.2.1.2.1
theorem sgY_apply (p x) : sgY p x = ∑ k ∈ range nY, ∑ q ∈ range (bN 3), yA p q k * (vv k x * fn (bF 3 q 0) x) := by
  simp only [sgY, ss_sum, ss_smul, PR_apply H R _ (mod_lt H R _), yC]
  --> ⊢ ∑ x_1 ∈ range (nChi * nVp), (∑ q ∈ range (bN 3), yL p (x_1 / nVp) q * fC (bF 3 q 0) (x_1 % nVp)) * (Real.exp (-mA (nW + x_1 / nVp) * ‖x - cen (mB (nW + x_1 / nVp))‖ ^ 2) * (OC (x_1 % nVp)) x) = …
  rw [sum_range_div_mod nChi nVp fun L m => (∑ q ∈ range (bN 3), yL p L q * fC (bF 3 q 0) m) * (Real.exp (-mA (nW + L) * ‖x - cen (mB (nW + L))‖ ^ 2) * OC m x)]
  --> ⊢ ∑ i ∈ range nChi, ∑ j ∈ range nVp, (∑ q ∈ range (bN 3), yL p i q * fC (bF 3 q 0) j) * (Real.exp (-mA (nW + i) * ‖x - cen (mB (nW + i))‖ ^ 2) * (OC j) x) = …
  simp only [sum_mul (range (bN 3)), sum_comm (t := range (bN 3))]; refine sc fun q hq => ?_
  --> q : ℕ;  hq : q < bN 3
  --> ⊢ ∑ x_1 ∈ range nChi, ∑ x_2 ∈ range nVp, yL p x_1 q * fC (bF 3 q 0) x_2 * (Real.exp (-mA (nW + x_1) * ‖x - cen (mB (nW + x_1))‖ ^ 2) * (OC x_2) x) = ∑ x_1 ∈ range nY, yA p q x_1 * (vv x_1 x * (fn (bF 3 q 0)) x)
  obtain ⟨a, b⟩ := R.2.2.2.1.2.2 q hq
  --> a : fN (bF 3 q 0) = nVp;  b : ∀ i < nVp, fI (bF 3 q 0) i = i
  simp only [fn, a, ss_sum, ss_smul, vv, sum_mul_sum]
  --> ⊢ … = ∑ x_1 ∈ range nY, yA p q x_1 * ∑ i ∈ range nChi, ∑ j ∈ range nVp, onR x_1 i * chi i x * (fC (bF 3 q 0) j * (OC (fI (bF 3 q 0) j)) x)
  simp only [yL, sum_div, sum_mul, mul_sum, sum_comm (t := range nY)]
  --> ⊢ ∑ y ∈ range nY, ∑ x_1 ∈ range nChi, ∑ x_2 ∈ range nVp, yA p q y * onR y x_1 / √(1 / chiA) ^ 3 * fC (bF 3 q 0) x_2 * … = ∑ x_1 ∈ range nY, ∑ x_2 ∈ range nChi, ∑ i ∈ range nVp, yA p q x_1 * (onR x_1 x_2 * chi x_2 x * (fC (bF 3 q 0) i * (OC (fI (bF 3 q 0) i)) x))
  refine sc fun k _ => sc fun L hL => sc fun m hm => ?_
  --> k : ℕ;  x✝ : k < nY;  L : ℕ;  hL : L < nChi;  m : ℕ;  hm : m < nVp
  --> ⊢ yA p q k * onR k L / √(1 / chiA) ^ 3 * fC (bF 3 q 0) m * (Real.exp (-mA (nW + L) * ‖x - cen (mB (nW + L))‖ ^ 2) * (OC m) x) = yA p q k * (onR k L * chi L x * (fC (bF 3 q 0) m * (OC (fI (bF 3 q 0) m)) x))
  simp only [b m hm, mA, mB, chi, cloud, show ¬nW + L < nW by omega, show nW + L < nW + nChi by omega, if_true, if_false, Nat.add_sub_cancel_left, div_div_eq_mul_div]; /-> ⊢ … * (Real.exp (-chiA * ‖x - cen (5 + L)‖ ^ 2) * (OC m) x) = yA p q k * (onR k L * (Real.exp (-‖x - cen (5 + L)‖ ^ 2 * chiA / 1) / √(1 / chiA) ^ 3) * (fC (bF 3 q 0) m * (OC m) x)) -/ ring_nf
theorem qW_eq (k l) {m n} (hm : m < n0) (hn : n < n0) : BG 1 (PR k m) (PR l n) = qW k m l n := by
  rw [PR, PR, (rad_BG H.P 1).hs (pS_pos H R k hm) (pS_pos H R l hn)]
  --> ⊢ (ES (pT m) (pE k m) fun t u v => ES (pT n) (fun d t => (-1) ^ t * pE l n d t) fun a b c => RR (hrad 1 (shA (pS m) + mA k) (shA (pS n) + mA l) (d2 (pP k (pS m)) (pP l (pS n)))) (t + a) (u + b) (v + c) (pP k (pS m) 0 - pP l (pS n) 0) (pP k (pS m) 1 - pP l (pS n) 1) (pP k (pS m) 2 - pP l (pS n) 2)) = qW k m l n
  have r (s r t u v x y z) : rrW k s l r t u v x y z = RR (rad22 k s l r) t u v x y z := (RS_eq (radW k s l r) t u v x y z).trans (RR_cg _ _ _ fun _ _ => guard _)
  refine .trans ?_ (EE_eq (pT m) (pE k m) (pT n) (pF l n) fun t u v => rrW k (pS m) l (pS n) t u v
    (pP k (pS m) 0 - pP l (pS n) 0) (pP k (pS m) 1 - pP l (pS n) 1) (pP k (pS m) 2 - pP l (pS n) 2)).symm
  --> ⊢ … = ES (pT m) (pE k m) fun t u v => ES (pT n) (pF l n) fun a b c => rrW k (pS m) l (pS n) (t + a) (u + b) (v + c) (pP k (pS m) 0 - pP l (pS n) 0) (pP k (pS m) 1 - pP l (pS n) 1) (pP k (pS m) 2 - pP l (pS n) 2)
  simp only [r]; /-> ⊢ … = ES (pT m) (pE k m) fun t u v => ES (pT n) (pF l n) fun a b c => RR (rad22 k (pS m) l (pS n)) (t + a) (u + b) (v + c) (pP k (pS m) 0 - pP l (pS n) 0) (pP k (pS m) 1 - pP l (pS n) 1) (pP k (pS m) 2 - pP l (pS n) 2) -/ rfl
theorem qC_eq (k l) {m n} (hm : m < n0) (hn : n < n0) : BG 1 (PR (nW + k) m) (PR (nW + l) n) = qC k m l n := by
  rw [PR, PR, (rad_BG H.P 1).hs (pS_pos H R _ hm) (pS_pos H R _ hn)]
  --> ⊢ (ES (pT m) (pE (nW + k) m) fun t u v => ES (pT n) (fun d t => (-1) ^ t * pE (nW + l) n d t) fun a b c => RR (hrad 1 (shA (pS m) + mA (nW + k)) (shA (pS n) + mA (nW + l)) (d2 (pP (nW + k) (pS m)) (pP (nW + l) (pS n)))) (t + a) (u + b) (v + c) (pP (nW + k) (pS m) 0 - pP (nW + l) (pS n) 0) (pP (nW + k) (pS m) 1 - pP (nW + l) (pS n) 1) (pP (nW + k) (pS m) 2 - pP (nW + l) (pS n) 2)) = qC k m l n
  have r (s r t u v x y z) : rrC k s l r t u v x y z = RR (rad22 (nW + k) s (nW + l) r) t u v x y z := (RS_eq (radC k s l r) t u v x y z).trans (RR_cg _ _ _ fun _ _ => guard _)
  refine .trans ?_ (EE_eq (pT m) (pE (nW + k) m) (pT n) (pF (nW + l) n) fun t u v => rrC k (pS m) l (pS n) t u v
    (pP (nW + k) (pS m) 0 - pP (nW + l) (pS n) 0) (pP (nW + k) (pS m) 1 - pP (nW + l) (pS n) 1) (pP (nW + k) (pS m) 2 - pP (nW + l) (pS n) 2)).symm
  --> ⊢ … = ES (pT m) (pE (nW + k) m) fun t u v => ES (pT n) (pF (nW + l) n) fun a b c => rrC k (pS m) l (pS n) (t + a) (u + b) (v + c) (pP (nW + k) (pS m) 0 - pP (nW + l) (pS n) 0) (pP (nW + k) (pS m) 1 - pP (nW + l) (pS n) 1) (pP (nW + k) (pS m) 2 - pP (nW + l) (pS n) 2)
  simp only [r]; /-> ⊢ … = ES (pT m) (pE (nW + k) m) fun t u v => ES (pT n) (pF (nW + l) n) fun a b c => RR (rad22 (nW + k) (pS m) (nW + l) (pS n)) (t + a) (u + b) (v + c) … … … -/ rfl
theorem q21_eq (g k) {m o} (hm : m < n0) (ho : o < oCount) : BG g (PR k m) (OC o) = q21 g k m o := by
  have r (s r t u v x y z) : rr21 g k s r t u v x y z = RR (rad21d g k s r) t u v x y z := (RS_eq (rad21 g k s r) t u v x y z).trans (RR_cg _ _ _ fun _ _ => guard _)
  simp only [q21, r]
  --> ⊢ ((BG g) (PR k m)) (OC o) = ∑ x ∈ range (pT m 0 + 1), pE k m 0 x * ∑ x_1 ∈ range (pT m 1 + 1), pE k m 1 x_1 * ∑ x_2 ∈ range (pT m 2 + 1), pE k m 2 x_2 * ∑ x_3 ∈ range (aN (oU o)), aS (oU o) x_3 * RR (rad21d g k (pS m) (oR o)) (x + aT (oU o) x_3 0) (x_1 + aT (oU o) x_3 1) (x_2 + aT (oU o) x_3 2) (pP k (pS m) 0 - posX (oC o) 0) (pP k (pS m) 1 - posX (oC o) 1) (pP k (pS m) 2 - posX (oC o) 2)
  refine HS_l fun t u v => (brc fun e he => (rad_BG H.P g).hf (pS_pos H R k hm) ((H.B.1 o ho).2 e he).1 ..).trans ?_
  --> t u v : ℕ  ⊢ (long)
  rw [swapm]; refine sc fun j _ => congrArg _ ?_
  --> j : ℕ;  x✝ : j < aN (oU o)  ⊢ (long)
  rw [RR_sum]; exact RR_cg (G := rad21d g k (pS m) (oR o)) _ _ _ fun n _ => sc fun e he => by rw [((H.B.1 o ho).2 e he).2]; /-> n : ℕ;  x✝ : n ≤ t + aT (oU o) j 0 + (u + aT (oU o) j 1) + (v + aT (oU o) j 2);  e : ℕ;  he : e < rN (oR o)  ⊢ rC (oR o) e * hrad g (shA (pS m) + mA k) (shA (rS (oR o) e)) (d2 (pP k (pS m)) (posX (oC o))) n = rC (oR o) e * hrad g (shA (pS m) + mA k) (shA (rS (oR o) e)) ((pP k (pS m) 0 - posX (oC o) 0) ^ 2 + (pP k (pS m) 1 - posX (oC o) 1) ^ 2 + (pP k (pS m) 2 - posX (oC o) 2) ^ 2) n -/ rfl
theorem sgF_apply {m} (hm : m < n0) (x) : sgF m x = WW x * OC m x := by
  simp only [sgF, ss_sum, ss_smul, PR_apply H R _ hm, WW, gSum, sum_mul]
  --> ⊢ ∑ x_1 ∈ range 5, ∑ x_2 ∈ range (gN (cF x_1)), gC (cF x_1) x_2 * (Real.exp (-mA (wOff (5 + x_1) + x_2) * ‖x - cen (mB (wOff (5 + x_1) + x_2))‖ ^ 2) * (OC m) x) = ∑ x_1 ∈ range 5, ∑ i ∈ range (gN (cF x_1)), gC (cF x_1) i * Real.exp (-gA (cF x_1) i * ‖x - cen x_1‖ ^ 2) * (OC m) x
  exact sc fun b hb => sc fun j hj => by rw [(R.2.2.2.2.1 b hb j hj).1, (R.2.2.2.2.1 b hb j hj).2, mul_assoc]
theorem WB_eq (x) : WB x = 64 * WT x + -63 * WW x := by
  simp only [WB, WT, WW, mul_sum (range 5), ← sum_add_distrib]; refine sc fun b hb => ?_
  --> b : ℕ;  hb : b < 5
  --> ⊢ gSum (cG (5 + b)) (‖x - cen b‖ ^ 2) = 64 * gSum (cF (13 + b)) (‖x - cen b‖ ^ 2) + -63 * gSum (cF b) (‖x - cen b‖ ^ 2)
  obtain ⟨-, -, -, -, -, n, p, q⟩ := R.2.2.2.2.2.1 b hb
  --> n : gN (cG (5 + b)) = gN (cF (13 + b)) + gN (cF b)
  --> p : ∀ j < gN (cF (13 + b)), gA (cG (5 + b)) j = gA (cF (13 + b)) j ∧ gC (cG (5 + b)) j = 64 * gC (cF (13 + b)) j
  --> q : ∀ j < gN (cF b), gA (cG (5 + b)) (gN (cF (13 + b)) + j) = gA (cF b) j ∧ gC (cG (5 + b)) (gN (cF (13 + b)) + j) = -63 * gC (cF b) j
  simp only [gSum, n, sum_range_add, mul_sum]; congr 1
  --> ⊢ ∑ x_1 ∈ range (gN (cF (13 + b))), gC (cG (5 + b)) x_1 * Real.exp (-gA (cG (5 + b)) x_1 * ‖x - cen b‖ ^ 2) = ∑ i ∈ range (gN (cF (13 + b))), 64 * (gC (cF (13 + b)) i * Real.exp (-gA (cF (13 + b)) i * ‖x - cen b‖ ^ 2))
  exacts [sc fun j hj => by rw [(p j hj).1, (p j hj).2, mul_assoc], sc fun j hj => by rw [(q j hj).1, (q j hj).2, mul_assoc]]
theorem WW_le {x} (hx : ∀ b, x ≠ cen b) : WW x ≤ WT x + 5 * 0.000000000001 := by
  refine (sle (g := fun b => gSum (cF (13 + b)) (‖x - cen b‖ ^ 2) + 0.000000000001) fun b hb => ?_).trans_eq (by simp [sum_add_distrib, WT])
  --> b : ℕ;  hb : b < 5  ⊢ gSum (cF b) (‖x - cen b‖ ^ 2) ≤ gSum (cF (13 + b)) (‖x - cen b‖ ^ 2) + 1e-12
  obtain ⟨p, q, r, s, t, -⟩ := R.2.2.2.2.2.1 b hb
  --> p : cG (13 + b) = cF b;  q : cP (13 + b) 0 = 0;  r : cP (13 + b) 1 = 0;  s : cP (13 + b) 2 = 0
  --> t : cP (13 + b) 3 ≤ 1e-12
  have := check H.P (k := 13 + b) (by omega) (dpos (hx b))
  --> this : gSum (cG (13 + b)) (‖x - cen b‖ ^ 2) + cP (13 + b) 2 / (‖x - cen b‖ ^ 2 + 1 / 256) ≤ gSum (cF (13 + b)) (‖x - cen b‖ ^ 2) + cP (13 + b) 0 * yukS (‖x - cen b‖ ^ 2) + cP (13 + b) 1 / ‖x - cen b‖ ^ 2 + cP (13 + b) 3
  simp only [p, q, r, s, zero_div] at this; /-> this : gSum (cF b) (‖x - cen b‖ ^ 2) + 0 ≤ … + 0 * yukS (‖x - cen b‖ ^ 2) + 0 + cP (13 + b) 3 -/ linarith
theorem x21_eq (g p) {o} (ho : o < oCount) : BG g (sg p) (OC o) = x21 g o p := by
  simp only [x21, x21T, guard, x21d, c21, c21T, sg]; split_ifs with h
  --> h : p < n0  ⊢ ((BG g) (sgW' p)) (OC o) = ∑ k ∈ range nW, wC k * q21 g k p o
  exacts [blc fun _ _ => q21_eq H R _ _ h ho, blc fun _ _ => q21_eq H R _ _ (mod_lt H R _) ho]
theorem g22_eq {p q} (h : q ≤ p) : BG 1 (sg p) (sg q) = g22h p q := by
  have m := mod_lt H R
  --> m : ∀ (m : ℕ), m % nVp < n0
  unfold g22h; rw [sg]; split_ifs with a b
  --> a : p < n0  ⊢ ((BG 1) (sgW' p)) (sg q) = gWW p q
  · rw [sg, if_pos (by omega), gWW, gWWT, guard]; /-> ⊢ ((BG 1) (sgW' p)) (sgW' q) = ∑ k ∈ range nW, wC k * ∑ l ∈ range nW, wC l * qW k p l q -/ exact blc fun _ _ => brc fun _ _ => qW_eq H R _ _ a (by omega)
  --> a : ¬p < n0;  b : q < n0
  --> ⊢ ((BG 1) (sgY (p - n0))) (sg q) = ∑ m ∈ range (nChi * nVp), yC (p - n0) m * gCW m q
  · rw [sg, if_pos b]; /-> ⊢ ((BG 1) (sgY (p - n0))) (sgW' q) = ∑ m ∈ range (nChi * nVp), yC (p - n0) m * gCW m q -/ exact blc fun _ _ => brc fun _ _ => qW_eq H R _ _ (m _) b
  --> a : ¬p < n0;  b : ¬q < n0
  --> ⊢ ((BG 1) (sgY (p - n0))) (sg q) = ∑ m ∈ range (nChi * nVp), (yC (p - n0) m * gCY m (q - n0) + yC (q - n0) m * gCY m (p - n0))
  · rw [sg, if_neg b]; simp only [sgY, gCY]
    --> ⊢ ((BG 1) (∑ m ∈ range (nChi * nVp), yC (p - n0) m • PR (nW + m / nVp) (m % nVp))) (∑ m ∈ range (nChi * nVp), yC (q - n0) m • PR (nW + m / nVp) (m % nVp)) = ∑ m ∈ range (nChi * nVp), (yC (p - n0) m * (∑ n ∈ range m, yC (q - n0) n * gCC m n + yC (q - n0) m * gCC m m / 2) + yC (q - n0) m * (∑ n ∈ range m, yC (p - n0) n * gCC m n + yC (p - n0) m * gCC m m / 2))
    refine tri_form (BG_comm 1) (fun i => PR (nW + i / nVp) (i % nVp)) gCC (fun i j c => ?_) _ _ _
    --> i j : ℕ;  c : j ≤ i  ⊢ ((BG 1) (PR (nW + i / nVp) (i % nVp))) (PR (nW + j / nVp) (j % nVp)) = gCC i j
    rw [gCC, if_pos c, qC_eq H R _ _ (m _) (m _)]
end My
end
end

-- Module Count
section
noncomputable section
namespace My
open QM Finset

theorem ric_cell {R V : ℝ → ℝ} (hR : ContDiff ℝ 1 R) (hV : Continuous V) {a b q k L : ℝ} (hab : a ≤ b)
    (h : ∀ r, a ≤ r → r ≤ b → (q + k * (r - a)) + r * k + (q + k * (r - a)) ^ 2 ≤ L + 2 * r ^ 2 * V r) :
    b * (q + k * (b - a)) * R b ^ 2 / 2 - a * q * R a ^ 2 / 2 ≤
      ∫ r in a..b, 1 * ((r ^ 2 * deriv R r ^ 2 + L * R r ^ 2) / 2) + r ^ 2 * V r * R r ^ 2 := by
  have c0 := hR.continuous
  --> c0 : Continuous R
  have c1 := hR.continuous_deriv le_rfl
  --> c1 : Continuous (deriv R)
  have d (r : ℝ) : HasDerivAt (fun r => r * (q + k * (r - a)) * R r ^ 2 / 2)
      (((q + k * (r - a)) + r * k) * R r ^ 2 / 2 + r * (q + k * (r - a)) * R r * deriv R r) r := by
    have := (((hasDerivAt_id' r).fun_mul ((((hasDerivAt_id' r).sub_const a).const_mul k).const_add q)).fun_mul
      ((hR.differentiable one_ne_zero r).hasDerivAt.fun_pow 2)).div_const 2
    --> this : HasDerivAt (fun x => x * (q + k * (x - a)) * R x ^ 2 / 2) (((1 * (q + k * (r - a)) + r * (k * 1)) * R r ^ 2 + r * (q + k * (r - a)) * (↑2 * R r ^ (2 - 1) * deriv R r)) / 2) r
    refine this.congr_deriv ?_; simp; /-> ⊢ ((q + k * (r - a) + r * k) * R r ^ 2 + r * (q + k * (r - a)) * (2 * R r * deriv R r)) / 2 = … + … -/ ring
  have e := intervalIntegral.integral_eq_sub_of_hasDerivAt (a := a) (b := b) (fun r _ => d r)
    (Continuous.intervalIntegrable (by fun_prop) _ _)
  --> e : ∫ (y : ℝ) in a..b, (q + k * (y - a) + y * k) * R y ^ 2 / 2 + y * (q + k * (y - a)) * R y * deriv R y = b * (q + k * (b - a)) * R b ^ 2 / 2 - a * (q + k * (a - a)) * R a ^ 2 / 2
  simp only [sub_self, mul_zero, add_zero] at e
  --> e : … = b * (q + k * (b - a)) * R b ^ 2 / 2 - a * q * R a ^ 2 / 2
  rw [← e]
  --> ⊢ ∫ (y : ℝ) in a..b, (q + k * (y - a) + y * k) * R y ^ 2 / 2 + y * (q + k * (y - a)) * R y * deriv R y ≤ …
  refine intervalIntegral.integral_mono_on hab (Continuous.intervalIntegrable (by fun_prop) _ _)
    (Continuous.intervalIntegrable (by fun_prop) _ _) fun r hr => ?_
  --> r : ℝ;  hr : r ∈ Set.Icc a b
  --> ⊢ (q + k * (r - a) + r * k) * R r ^ 2 / 2 + r * (q + k * (r - a)) * R r * deriv R r ≤ …
  have := mul_le_mul_of_nonneg_right (h r hr.1 hr.2) (sq_nonneg (R r))
  --> this : (q + k * (r - a) + r * k + (q + k * (r - a)) ^ 2) * R r ^ 2 ≤ (L + 2 * r ^ 2 * V r) * R r ^ 2
  nlinarith [sq_nonneg (r * deriv R r - (q + k * (r - a)) * R r)]

theorem ric {R W : ℝ → ℝ} {κ : ℝ} (hκ : 0 ≤ κ) (hR : Test R) (hW : Continuous W) (W0 : ∀ r, 0 ≤ W r)
    (Wm : ∀ a r, 0 ≤ a → a ≤ r → W r ≤ W a) (l m : ℕ) (g q k : ℕ → ℝ) (g0 : g 0 = 0)
    (cell : ∀ i < m, 0 ≤ g i ∧ g i ≤ g (i + 1) ∧
      max (q i + q i ^ 2) (q i + k i * (g (i + 1) - g i) + (q i + k i * (g (i + 1) - g i)) ^ 2) +
        max (g i * k i) (g (i + 1) * k i) ≤ l * (l + 1) + 2 * (g i ^ 2 * κ - g (i + 1) ^ 2 * W (g i)))
    (node : ∀ i < m, R (g (i + 1)) = 0 ∨ q (i + 1) ≤ q i + k i * (g (i + 1) - g i))
    (gm : 0 ≤ g m) (qm : 0 ≤ q m) (last : W (g m) ≤ κ) :
    0 ≤ radialEnergy (fun _ => 1) (fun r => κ - W r) l R := by
  have h1 : ContDiff ℝ 1 R := hR.smooth.of_le (by simp)
  have c0 := h1.continuous
  --> c0 : Continuous R
  have c1 := h1.continuous_deriv le_rfl
  --> c1 : Continuous (deriv R)
  unfold radialEnergy
  --> ⊢ 0 ≤ ∫ (r : ℝ) in Set.Ioi 0, (fun x => 1) r * ((r ^ 2 * deriv R r ^ 2 + ↑l * (↑l + 1) * R r ^ 2) / 2) + r ^ 2 * (fun r => κ - W r) r * R r ^ 2
  set F := fun r : ℝ => 1 * ((r ^ 2 * deriv R r ^ 2 + l * (l + 1) * R r ^ 2) / 2) + r ^ 2 * (κ - W r) * R r ^ 2
  --> ⊢ 0 ≤ integral (volume.restrict (Set.Ioi 0)) F
  have cF : Continuous F := by fun_prop
  have iF : Integrable F := cF.integrable_of_hasCompactSupport <| HasCompactSupport.intro hR.compact fun r hr => by
    --> r : ℝ;  hr : r ∉ tsupport R  ⊢ F r = 0
    simp [F, image_eq_zero_of_notMem_tsupport hr, deriv_of_notMem_tsupport hr]
  have key : ∀ i ≤ m, g i * q i * R (g i) ^ 2 / 2 ≤ ∫ r in 0..g i, F r := by
    intro i
    --> i : ℕ  ⊢ i ≤ m → g i * q i * R (g i) ^ 2 / 2 ≤ ∫ (r : ℝ) in 0..g i, F r
    induction i with
    --> ⊢ 0 ≤ m → g 0 * q 0 * R (g 0) ^ 2 / 2 ≤ ∫ (r : ℝ) in 0..g 0, F r
    | zero => simp [g0]
    | succ i ih =>
      --> ih : i ≤ m → g i * q i * R (g i) ^ 2 / 2 ≤ ∫ (r : ℝ) in 0..g i, F r
      --> ⊢ i + 1 ≤ m → g (i + 1) * q (i + 1) * R (g (i + 1)) ^ 2 / 2 ≤ ∫ (r : ℝ) in 0..g (i + 1), F r
      intro hi
      --> hi : i + 1 ≤ m
      obtain ⟨a0, ab, hc⟩ := cell i hi
      --> a0 : 0 ≤ g i;  ab : g i ≤ g (i + 1)
      --> hc : max (q i + q i ^ 2) (q i + k i * (g (i + 1) - g i) + (q i + k i * (g (i + 1) - g i)) ^ 2) + max (g i * k i) (g (i + 1) * k i) ≤ ↑l * (↑l + 1) + 2 * (g i ^ 2 * κ - g (i + 1) ^ 2 * W (g i))
      rw [← intervalIntegral.integral_add_adjacent_intervals (b := g i) iF.intervalIntegrable iF.intervalIntegrable]
      --> ⊢ g (i + 1) * q (i + 1) * R (g (i + 1)) ^ 2 / 2 ≤ (∫ (x : ℝ) in 0..g i, F x) + ∫ (x : ℝ) in g i..g (i + 1), F x
      have s : _ ≤ ∫ r in g i..g (i + 1), F r := ric_cell h1 (V := fun r => κ - W r) (by fun_prop) (q := q i) (k := k i) ab fun r ar rb => by
        --> r : ℝ;  ar : g i ≤ r;  rb : r ≤ g (i + 1)
        --> ⊢ q i + k i * (r - g i) + r * k i + (q i + k i * (r - g i)) ^ 2 ≤ ↑l * (↑l + 1) + 2 * r ^ 2 * (κ - W r)
        have r0 := a0.trans ar
        --> r0 : 0 ≤ r
        have e1 : r * k i ≤ max (g i * k i) (g (i + 1) * k i) := by
          rcases le_total 0 (k i) with h | h
          --> h : 0 ≤ k i
          · exact le_max_of_le_right (by nlinarith)
          --> h : k i ≤ 0
          · exact le_max_of_le_left (by nlinarith)
        have cv (x y z : ℝ) (h : x ≤ y) (h' : y ≤ z) : y + y ^ 2 ≤ max (x + x ^ 2) (z + z ^ 2) := by
          rcases le_total (-1 / 2) y with t | t
          --> t : -1 / 2 ≤ y
          · exact le_max_of_le_right (by nlinarith)
          --> t : y ≤ -1 / 2
          · exact le_max_of_le_left (by nlinarith)
        have e2 : q i + k i * (r - g i) + (q i + k i * (r - g i)) ^ 2 ≤
            max (q i + q i ^ 2) (q i + k i * (g (i + 1) - g i) + (q i + k i * (g (i + 1) - g i)) ^ 2) := by
          rcases le_total 0 (k i) with h | h
          --> h : 0 ≤ k i
          · exact cv _ _ _ (by nlinarith only [h, ar]) (by nlinarith only [h, rb])
          --> h : k i ≤ 0
          · rw [max_comm]; /-> ⊢ … ≤ max … (q i + q i ^ 2) -/ exact cv _ _ _ (by nlinarith only [h, rb]) (by nlinarith only [h, ar])
        have e3 : g i ^ 2 * κ ≤ r ^ 2 * κ := by gcongr
        have e4 : r ^ 2 * W r ≤ g (i + 1) ^ 2 * W (g i) := mul_le_mul (by gcongr) (Wm _ _ a0 ar) (W0 _) (sq_nonneg _)
        linarith
      --> s : g (i + 1) * (q i + k i * (g (i + 1) - g i)) * R (g (i + 1)) ^ 2 / 2 - g i * q i * R (g i) ^ 2 / 2 ≤ ∫ (r : ℝ) in g i..g (i + 1), F r
      have := ih (by omega)
      --> this : g i * q i * R (g i) ^ 2 / 2 ≤ ∫ (r : ℝ) in 0..g i, F r
      rcases node i hi with h | h
      --> h : R (g (i + 1)) = 0
      · rw [h] at s ⊢; /-> s : … * 0 ^ 2 / 2 - g i * q i * R (g i) ^ 2 / 2 ≤ ∫ (r : ℝ) in g i..g (i + 1), F r  ⊢ g (i + 1) * q (i + 1) * 0 ^ 2 / 2 ≤ (∫ (x : ℝ) in 0..g i, F x) + ∫ (x : ℝ) in g i..g (i + 1), F x -/ linarith
      --> h : q (i + 1) ≤ q i + k i * (g (i + 1) - g i)
      · have := mul_le_mul_of_nonneg_left h (mul_nonneg (a0.trans ab) (sq_nonneg (R (g (i + 1)))))
        --> this : g (i + 1) * R (g (i + 1)) ^ 2 * q (i + 1) ≤ g (i + 1) * R (g (i + 1)) ^ 2 * (q i + k i * (g (i + 1) - g i))
        linarith
  rw [← intervalIntegral.integral_interval_add_Ioi (b := g m) iF.integrableOn iF.integrableOn]
  --> ⊢ 0 ≤ (∫ (x : ℝ) in 0..g m, F x) + ∫ (x : ℝ) in Set.Ioi (g m), F x ∂volume
  refine add_nonneg (le_trans (by positivity) (key m le_rfl)) (setIntegral_nonneg measurableSet_Ioi fun r hr => ?_)
  --> r : ℝ;  hr : r ∈ Set.Ioi (g m)  ⊢ 0 ≤ F r
  have : 0 ≤ κ - W r := by linarith [Wm _ r gm (le_of_lt hr)]
  simp only [F]; /-> ⊢ 0 ≤ 1 * ((r ^ 2 * deriv R r ^ 2 + ↑l * (↑l + 1) * R r ^ 2) / 2) + r ^ 2 * (κ - W r) * R r ^ 2 -/ positivity

theorem count {v : ℝ → ℝ} (hv : Continuous v) (c : Space) (hw : Weight fun x : Space => v ‖x - c‖) (L : ℕ) (n : ℕ → ℕ)
    (z : ℕ → ℕ → ℝ) (hn : n L = 0)
    (h : ∀ l < L + 1, ∀ R, Test R → (∀ j < n l, R (z l j) = 0) → 0 ≤ radialEnergy (fun _ => 1) v l R) :
    IndexLE Trial (fun f => form₁ (fun x => v ‖x - c‖) f f) (∑ l ∈ range L, (2 * l + 1) * n l) := by
  have := fewBelow_trial (ρ := 0) (k := ∑ l ∈ range L, (2 * l + 1) * n l) hw ?_
  --> this : FewBelow Trial (form₁ fun x => v ‖x - c‖) 0 (∑ l ∈ range L, (2 * l + 1) * n l)
  · simpa [FewBelow] using this
  --> ⊢ FewBelow Test (form₁ fun x => v ‖x - c‖) 0 (∑ l ∈ range L, (2 * l + 1) * n l)
  refine IndexLE.of_conditions (isL2Form_form₁ hw).test.toIsSubspace
    ((range L).sigma fun l : ℕ => Icc (-l : ℤ) l ×ˢ range (n l)) (fun a f => partialWave c a.1 a.2.1 f (z a.1 a.2.2)) ?_ ?_ ?_
  --> ⊢ ∀ a ∈ (range L).sigma fun l => Icc (-↑l) ↑l ×ˢ range (n l), LinearOn Test fun f => partialWave c a.fst a.snd.1 f (z a.fst a.snd.2)
  · intro a _ t f g hf hg
    --> a : (_ : ℕ) × ℤ × ℕ;  a✝ : a ∈ (range L).sigma fun l => Icc (-↑l) ↑l ×ˢ range (n l);  t : ℝ
    --> f g : Space → ℝ;  hf : Test f;  hg : Test g
    --> ⊢ (fun f => …) (t • f + g) = t * (fun f => partialWave c a.fst a.snd.1 f (z a.fst a.snd.2)) f + (fun f => partialWave c a.fst a.snd.1 f (z a.fst a.snd.2)) g
    have := hf.smooth.continuous
    --> this : Continuous f
    have := hg.smooth.continuous
    --> this : Continuous g
    simp only [partialWave]
    --> ⊢ ∫ (ω : Space), solidHarmonic a.fst a.snd.1 ω * (t • f + g) (c + z a.fst a.snd.2 • ω) ∂solidAngle = t * ∫ (ω : Space), solidHarmonic a.fst a.snd.1 ω * f (c + z a.fst a.snd.2 • ω) ∂solidAngle + ∫ (ω : Space), solidHarmonic a.fst a.snd.1 ω * g (c + z a.fst a.snd.2 • ω) ∂solidAngle
    rw [← integral_const_mul, ← integral_add]
    --> ⊢ … = ∫ (a_1 : Space), t * (solidHarmonic a.fst a.snd.1 a_1 * f (c + z a.fst a.snd.2 • a_1)) + solidHarmonic a.fst a.snd.1 a_1 * g (c + z a.fst a.snd.2 • a_1) ∂solidAngle
    · congr 1; ext x; simp; /-> x : Space  ⊢ solidHarmonic a.fst a.snd.1 x * (t * f (c + z a.fst a.snd.2 • x) + g (c + z a.fst a.snd.2 • x)) = t * (solidHarmonic a.fst a.snd.1 x * f (c + z a.fst a.snd.2 • x)) + solidHarmonic a.fst a.snd.1 x * g (c + z a.fst a.snd.2 • x) -/ ring
    --> ⊢ Integrable (fun a_1 => t * (solidHarmonic a.fst a.snd.1 a_1 * f (c + z a.fst a.snd.2 • a_1))) solidAngle
    all_goals exact integrable_solidAngle (by fun_prop)
  --> ⊢ #((range L).sigma fun l => Icc (-↑l) ↑l ×ˢ range (n l)) ≤ ∑ l ∈ range L, (2 * l + 1) * n l
  · rw [card_sigma]; refine sum_le_sum fun l _ => ?_
    --> l : ℕ;  x✝ : l ∈ range L  ⊢ #(Icc (-↑l) ↑l ×ˢ range (n l)) ≤ (2 * l + 1) * n l
    simp only [card_product, Int.card_Icc, card_range]; gcongr; /-> ⊢ (↑l + 1 - -↑l).toNat ≤ 2 * l + 1 -/ omega
  --> ⊢ ∀ (f : Space → ℝ), Test f → (∀ a ∈ (range L).sigma fun l => Icc (-↑l) ↑l ×ˢ range (n l), partialWave c a.fst a.snd.1 f (z a.fst a.snd.2) = 0) → 0 ≤ form₁ (fun x => v ‖x - c‖) f f - 0 * ∫ (x : Space), f x ^ 2
  · intro f hf h0
    --> f : Space → ℝ;  hf : Test f
    --> h0 : ∀ a ∈ (range L).sigma fun l => Icc (-↑l) ↑l ×ˢ range (n l), partialWave c a.fst a.snd.1 f (z a.fst a.snd.2) = 0
    have := sum_radialEnergy_le (w := fun _ => 1) (v := v) c L hf (by simp) continuous_const.locallyIntegrable
      (Continuous.locallyIntegrable (by fun_prop)) measurable_const hv.measurable
      fun R hR => h L (by omega) R hR (by simp [hn])
    --> this : ∑ l ∈ range L, ∑ m ∈ Icc (-↑l) ↑l, radialEnergy (fun x => 1) v l (partialWave c l m f) ≤ ∫ (x : Space), 1 * (gradSq f x / 2) + v ‖x - c‖ * f x ^ 2
    refine le_trans (sum_nonneg fun l hl => sum_nonneg fun m hm => ?_) (this.trans_eq ?_)
    --> l : ℕ;  hl : l ∈ range L;  m : ℤ;  hm : m ∈ Icc (-↑l) ↑l
    --> ⊢ 0 ≤ radialEnergy (fun x => 1) v l (partialWave c l m f)
    · exact h l (by simp at hl; omega) _ (test_partialWave hf _ _ _) fun j hj =>
        h0 ⟨l, m, j⟩ (mem_sigma.2 ⟨hl, mem_product.2 ⟨hm, mem_range.2 hj⟩⟩)
    --> ⊢ ∫ (x : Space), 1 * (gradSq f x / 2) + v ‖x - c‖ * f x ^ 2 = …
    · simp [form₁, gradSq, sum_div, sq]

theorem hardyT {f : Space → ℝ} (hf : Trial f) (c : Space) : ∫ x, 1 / ‖x - c‖ ^ 2 * f x ^ 2 ≤ 4 * ∫ x, gradSq f x := by
  have hw : Weight fun x : Space => -(1 / 8) * (1 / ‖x - c‖ ^ 2) := by fun_prop
  have := indexLE_zero.1 (fewBelow_trial (ρ := 0) hw (indexLE_zero.2 fun u hu => by
    have := hardy hu c
    simp only [form₁_self hw hu.trial, mul_assoc, integral_const_mul]; linarith)) f hf
  simp only [form₁_self hw hf, mul_assoc, integral_const_mul] at this; linarith
end My
end
end

-- Module Rank
def Rank.Facts : Prop :=
  (∀ «b» : ℕ, «b» < (5 : ℕ) → (((0 : ℝ) < (Numerics.«tA» «b»)) ∧ (((Numerics.«cutN» «b» (Numerics.«lMax» «b»)) = (0 : ℕ)) ∧ (((Numerics.«ricW» «b» (Numerics.«ricN»)) ≤ ((1 : ℝ) / (128 : ℝ))) ∧ (((Numerics.«fOff» («b» + (1 : ℕ))) = ((Numerics.«fOff» «b») + (Numerics.«nF» … (the rest restates the numerics in Lean)
section
noncomputable section
namespace My
open QM Finset Numerics

theorem gSum_slow {E} [NormedAddCommGroup E] [NormedSpace ℝ E] [MeasureSpace E] [BorelSpace E] {f} (h : ∀ j < gN f, 0 ≤ gA f j) {r : E → ℝ} (hr : Measurable r) :
    Slow fun x => gSum f (r x ^ 2) :=
  slow_sum fun j hj => (Slow.of_bounded (by fun_prop) 1 fun _ => gs_le (h j hj) _).const_mul _
theorem TB_self (κ) (u : SS) : TB κ u u = (∫ x, gradSq u x) / 2 + κ * ∫ x, u x ^ 2 := by
  rw [TB_apply, form₁_self (by fun_prop) (ss_trial u), integral_const_mul]
variable (H : All) (R : Prd.Facts) (F : Rank.Facts)
include H F
theorem fn_T {j} (h : offC ≤ j) (hj : j < fCount) (u) :
    OB (fn j) u = 128 * fC j 1 * TB (1 / 128) (OC (fI j 1)) u + fC j 2 * OB (OC (fI j 2)) u := by
  obtain ⟨n, a, b, c, d, e⟩ := (F.2.2.2.1 j hj).resolve_left (by omega)
  --> n : fN j = 3;  a : fC j 0 = -64 * fC j 1;  b : oR (fI j 0) = oR (fI j 1)
  --> c : oC (fI j 0) = oC (fI j 1);  d : oU (fI j 1) < aLapN;  e : oU (fI j 0) = aLap (oU (fI j 1))
  rw [TB_OC H.B _ (H.B.2.2.1 j hj 1 (by omega)) b c d e, fn, bl, n]
  --> ⊢ ∑ i ∈ range 3, fC j i * (OB (OC (fI j i))) u = 128 * fC j 1 * (-(1 / 2) * (OB (OC (fI j 0))) u + 1 / 128 * (OB (OC (fI j 1))) u) + fC j 2 * (OB (OC (fI j 2))) u
  simp only [sum_range_succ, sum_range_zero, a]; /-> ⊢ 0 + -64 * fC j 1 * (OB (OC (fI j 0))) u + fC j 1 * (OB (OC (fI j 1))) u + fC j 2 * (OB (OC (fI j 2))) u = … -/ ring
theorem con_lt {m} (hm : m < n0) : offC + m < fCount := by rw [F.2.2.1.2, offF]; /-> ⊢ offC + m < offC + n0 + fOff 5 -/ omega
theorem con_eq {m} (hm : m < n0) (u) : OB (fn (offC + m)) u = TB (1 / 128) (OC m) u := by
  obtain ⟨a, b, c⟩ := F.2.2.2.2.1 m hm
  --> a : fI (offC + m) 1 = m;  b : fC (offC + m) 1 = 1 / 128;  c : fC (offC + m) 2 = 0
  rw [fn_T H F (by omega) (con_lt H F hm), a, b, c]; /-> ⊢ 128 * (1 / 128) * ((TB (1 / 128)) (OC m)) u + 0 * (OB (OC (fI (offC + m) 2))) u = ((TB (1 / 128)) (OC m)) u -/ ring
theorem atom_count {b} (hb : b < 5) : IndexLE Trial (fun f => form₁ (fun x => 1 / 128 - gSum (cF (5 + b)) (‖x - cen b‖ ^ 2) / tA b) f f) (nF b) := by
  obtain ⟨t, c0, la, -, -, -, -, c⟩ := F.1 b hb
  --> t : 0 < tA b;  c0 : cutN b (lMax b) = 0;  la : ricW b ricN ≤ 1 / 128
  --> c : ∀ j < gN (cF (5 + b)), 0 ≤ gC (cF (5 + b)) j
  have a := gF_pos H.P (k := 5 + b) (by omega)
  --> a : ∀ j < gN (cF (5 + b)), 0 ≤ gA (cF (5 + b)) j
  have co : Continuous fun r : ℝ => gSum (cF (5 + b)) (r ^ 2) / tA b := by unfold gSum; /-> ⊢ Continuous fun r => (∑ j ∈ range (gN (cF (5 + b))), gC (cF (5 + b)) j * Real.exp (-gA (cF (5 + b)) j * r ^ 2)) / tA b -/ fun_prop
  refine count (v := fun r => 1 / 128 - gSum (cF (5 + b)) (r ^ 2) / tA b) (continuous_const.sub co) (cen b)
    ((Weight.const _).sub ((gSum_slow a (by fun_prop)).weight.div_const _)) (lMax b) (cutN b) (fun l j => ricG (cutI b l j)) c0 fun l hl R hR z => ?_
  --> l : ℕ;  hl : l < lMax b + 1;  R : ℝ → ℝ;  hR : Test R;  z : ∀ j < cutN b l, R (ricG (cutI b l j)) = 0
  --> ⊢ 0 ≤ radialEnergy (fun x => 1) (fun r => 1 / 128 - gSum (cF (5 + b)) (r ^ 2) / tA b) l R
  obtain ⟨q, ce, no⟩ := F.2.1 b hb l hl
  --> q : 0 ≤ ricQ b l ricN 0
  --> ce : ∀ i < ricN, 0 ≤ ricG i ∧ ricG i ≤ ricG (i + 1) ∧ max (ricQ b l i 0 + ricQ b l i 0 ^ 2) (ricE b l i + ricE b l i ^ 2) + max (ricG i * ricK b l i) (ricG (i + 1) * ricK b l i) ≤ ↑l * (↑l + 1) + 2 * (ricG i ^ 2 * (1 / 128) - ricG (i + 1) ^ 2 * ricW b i)
  --> no : ∀ i < ricN, (0 < ∑ j ∈ range (cutN b l), if cutI b l j = i + 1 then 1 else 0) ∨ ricQ b l (i + 1) 0 ≤ ricE b l i
  refine ric (by norm_num) hR co (fun r => div_nonneg (sum_nonneg fun j hj => mul_nonneg (c j (mem_range.1 hj)) (Real.exp_pos _).le) t.le)
    (fun x r h h' => div_le_div_of_nonneg_right (sle fun j hj => mul_le_mul_of_nonneg_left (Real.exp_le_exp.2
      (mul_le_mul_of_nonpos_left (pow_le_pow_left₀ h h' 2) (neg_nonpos.2 (a j hj)))) (c j hj)) t.le)
    l ricN ricG (fun i => ricQ b l i 0) (ricK b l) (by simp [ricG]) ce (fun i hi => (no i hi).imp (fun h => ?_) id) (by unfold ricG; positivity) q la
  --> i : ℕ;  hi : i < ricN;  h : 0 < ∑ j ∈ range (cutN b l), if cutI b l j = i + 1 then 1 else 0
  --> ⊢ R (ricG (i + 1)) = 0
  obtain ⟨j, hj, e⟩ := exists_ne_zero_of_sum_ne_zero h.ne'
  --> j : ℕ;  hj : j ∈ range (cutN b l);  e : (if cutI b l j = i + 1 then 1 else 0) ≠ 0
  rw [← show cutI b l j = i + 1 by simpa using e]; /-> ⊢ R (ricG (cutI b l j)) = 0 -/ exact z j (mem_range.1 hj)
theorem atom_rank {b} (hb : b < 5) (u : SS) : ∫ x, gSum (cG (5 + b)) (‖x - cen b‖ ^ 2) * u x ^ 2 ≤
    (tA b + 8 * cP (5 + b) 1) * TB (1 / 128) u u + ∑ i ∈ range (nF b), OB (fn (fJ b i)) u ^ 2 := by
  obtain ⟨t, -, -, -, c2, c3, c4, -⟩ := F.1 b hb
  --> t : 0 < tA b;  c2 : cP (5 + b) 0 = 0;  c3 : cP (5 + b) 2 = 0;  c4 : cP (5 + b) 3 ≤ cP (5 + b) 1 / 16
  have w := (gSum_slow (gF_pos H.P (k := 5 + b) (by omega)) (r := fun x : Space => ‖x - cen b‖) (by fun_prop)).weight
  --> w : Weight fun x => gSum (cF (5 + b)) (‖x - cen b‖ ^ 2)
  have w' := (gSum_slow (gG_pos H.P (k := 5 + b) (by omega)) (r := fun x : Space => ‖x - cen b‖) (by fun_prop)).weight
  --> w' : Weight fun x => gSum (cG (5 + b)) (‖x - cen b‖ ^ 2)
  have ck := (volume.ae_ne (cen b)).mono fun x hx => check H.P (k := 5 + b) (by omega) (dpos hx)
  --> ck : ∀ᵐ (x : Space), gSum (cG (5 + b)) (‖x - cen b‖ ^ 2) + cP (5 + b) 2 / (‖x - cen b‖ ^ 2 + 1 / 256) ≤ gSum (cF (5 + b)) (‖x - cen b‖ ^ 2) + cP (5 + b) 0 * yukS (‖x - cen b‖ ^ 2) + cP (5 + b) 1 / ‖x - cen b‖ ^ 2 + cP (5 + b) 3
  have cn := atom_count H F hb
  --> cn : IndexLE Trial (fun f => form₁ (fun x => 1 / 128 - gSum (cF (5 + b)) (‖x - cen b‖ ^ 2) / tA b) f f) (nF b)
  have ap {i} (hi : i < nF b) (x) : OC (fI (fJ b i) 2) x = gSum (cF (5 + b)) (‖x - cen b‖ ^ 2) * OC (fI (fJ b i) 1) x := by
    obtain ⟨j, -, -, a1, a2, a3, a4, a5, a6, a7, a8⟩ := F.2.2.2.2.2.1 b hb i hi
    --> j : fJ b i < fCount;  a1 : oC (fI (fJ b i) 1) = b;  a2 : oC (fI (fJ b i) 2) = b
    --> a3 : oU (fI (fJ b i) 2) = oU (fI (fJ b i) 1);  a4 : oU (fI (fJ b i) 1) < aHarm
    --> a5 : rP (oR (fI (fJ b i) 1)) = aD (oU (fI (fJ b i) 1))
    --> a6 : rP (oR (fI (fJ b i) 2)) = aD (oU (fI (fJ b i) 2))
    --> a7 : rN (oR (fI (fJ b i) 2)) = gN (cF (5 + b)) * rN (oR (fI (fJ b i) 1))
    --> a8 : ∀ p < gN (cF (5 + b)) * rN (oR (fI (fJ b i) 1)), rK (oR (fI (fJ b i) 2)) p = gC (cF (5 + b)) (p / rN (oR (fI (fJ b i) 1))) * rK (oR (fI (fJ b i) 1)) (p % rN (oR (fI (fJ b i) 1))) ∧ shA (rS (oR (fI (fJ b i) 2)) p) = gA (cF (5 + b)) (p / rN (oR (fI (fJ b i) 1))) + shA (rS (oR (fI (fJ b i) 1)) (p % rN (oR (fI (fJ b i) 1))))
    have n := ((F.2.2.2.1 _ j).resolve_left (by unfold fJ offF; omega)).1
    --> n : fN (fJ b i) = 3
    rw [OC_apply H.B (H.B.2.2.1 _ j 2 (by omega)) (a3 ▸ a4) a6, OC_apply H.B (H.B.2.2.1 _ j 1 (by omega)) a4 a5, gSum, sum_mul_sum, ← sum_range_div_mod, a7]
    refine sc fun p hp => ?_
    --> p : ℕ;  hp : p < gN (cF (5 + b)) * rN (oR (fI (fJ b i) 1))  ⊢ (long)
    rw [(a8 p hp).1, (a8 p hp).2, a1, a2, a3, norm_sub_rev, neg_add, add_mul, Real.exp_add]; ring
  obtain ⟨W, hW⟩ : ∃ W : Space → ℝ, ∀ x, gSum (cF (5 + b)) (‖x - cen b‖ ^ 2) = W x := ⟨_, fun _ => rfl⟩
  obtain ⟨V, hV⟩ : ∃ W : Space → ℝ, ∀ x, gSum (cG (5 + b)) (‖x - cen b‖ ^ 2) = W x := ⟨_, fun _ => rfl⟩
  simp only [c2, c3, hW, hV] at w w' ck cn ap ⊢
  --> w : Weight fun x => W x;  w' : Weight fun x => V x
  --> ck : ∀ᵐ (x : Space), V x + 0 / (‖x - cen b‖ ^ 2 + 1 / 256) ≤ W x + 0 * yukS (‖x - cen b‖ ^ 2) + cP (5 + b) 1 / ‖x - cen b‖ ^ 2 + cP (5 + b) 3
  --> cn : IndexLE Trial (fun f => form₁ (fun x => 1 / 128 - W x / tA b) f f) (nF b)
  --> ap : ∀ {i : ℕ}, i < nF b → ∀ (x : Space), (OC (fI (fJ b i) 2)) x = W x * (OC (fI (fJ b i) 1)) x
  --> ⊢ ∫ (x : Space), V x * u x ^ 2 ≤ …
  have wv : Weight fun x => 1 / 128 - W x / tA b := by fun_prop
  have fe (f g : SS) : tA b * form₁ (fun x => 1 / 128 - W x / tA b) f g = tA b * TB (1 / 128) f g - ∫ x, W x * (f x * g x) := by
    rw [TB_apply, form₁_eq wv (ss_trial f) (ss_trial g), form₁_eq (by fun_prop) (ss_trial f) (ss_trial g)]
    --> ⊢ tA b * (∑ k, (∫ (x : Space), pd (unit k) (fun x => f x) x * pd (unit k) (fun x => g x) x) / 2 + ∫ (x : Space), (1 / 128 - W x / tA b) * (f x * g x)) = tA b * (∑ k, (∫ (x : Space), pd (unit k) (fun x => f x) x * pd (unit k) (fun x => g x) x) / 2 + ∫ (x : Space), 1 / 128 * (f x * g x)) - ∫ (x : Space), W x * (f x * g x)
    simp only [sub_mul, div_mul_eq_mul_div (W _)]
    --> ⊢ tA b * (… + ∫ (x : Space), 1 / 128 * (f x * g x) - W x * (f x * g x) / tA b) = …
    rw [integral_sub (by fun_prop) (by fun_prop), integral_div]; field_simp; /-> ⊢ tA b * ∑ x, (∫ (x_1 : Space), pd (unit x) (fun x => f x) x_1 * pd (unit x) (fun x => g x) x_1) / 2 + ((tA b * ∫ (a : Space), f a * g a / 128) - ∫ (a : Space), W a * f a * g a) = tA b * (∑ x, (∫ (x_1 : Space), pd (unit x) (fun x => f x) x_1 * pd (unit x) (fun x => g x) x_1) / 2 + ∫ (a : Space), f a * g a / 128) - ∫ (a : Space), W a * f a * g a -/ ring
  have q {i} (hi : i < nF b) (g : SS) : tA b * form₁ (fun x => 1 / 128 - W x / tA b) (OC (fI (fJ b i) 1)) g = OB (fn (fJ b i)) g := by
    obtain ⟨j, x, y, -⟩ := F.2.2.2.2.2.1 b hb i hi
    --> j : fJ b i < fCount;  x : fC (fJ b i) 1 = tA b / 128;  y : fC (fJ b i) 2 = -1
    rw [fe, fn_T H F (by unfold fJ offF; omega) j, x, y]; simp only [OB_apply, ap hi, mul_assoc]; /-> ⊢ tA b * ((TB (1 / 128)) (OC (fI (fJ b i) 1))) g - ∫ (x : Space), W x * ((OC (fI (fJ b i) 1)) x * g x) = 128 * (tA b / 128 * ((TB (1 / 128)) (OC (fI (fJ b i) 1))) g) + -1 * ∫ (x : Space), W x * ((OC (fI (fJ b i) 1)) x * g x) -/ ring
  have k := IsForm.finite_rank_le (D := Trial) (Q := fun f g => tA b * form₁ (fun x => 1 / 128 - W x / tA b) f g) (by apply IsForm.mul; exact (isL2Form_form₁ wv).toIsForm) (cn.mono fun f h => ⟨h, mul_nonneg t.le⟩)
    (u := fun i => OC (fI (fJ b i) 1)) (d := fun _ => 1) (fun _ _ => ss_trial _) (by simp) (psd_congr (F.2.2.2.2.2.2.1 b hb) fun i hi j hj => by
      --> i : ℕ;  hi : i < nF b;  j : ℕ;  hj : j < nF b
      --> ⊢ (-ovF (fJ b i) (fI (fJ b j) 1) - if i = j then 1 else 0) = -(tA b * form₁ (fun x => 1 / 128 - W x / tA b) ⇑(OC (fI (fJ b i) 1)) ⇑(OC (fI (fJ b j) 1))) - if i = j then 1 else 0
      have jj := (F.2.2.2.2.2.1 b hb j hj).1
      --> jj : fJ b j < fCount
      have n := ((F.2.2.2.1 _ jj).resolve_left (by unfold fJ offF; omega)).1
      --> n : fN (fJ b j) = 3
      rw [q hi, ovF_eq H.P H.B (F.2.2.2.2.2.1 b hb i hi).1 (H.B.2.2.1 _ jj 1 (by omega))]) u (ss_trial u)
  --> k : 0 ≤ tA b * form₁ (fun x => 1 / 128 - W x / tA b) ⇑u ⇑u + ∑ i ∈ range (nF b), (tA b * form₁ (fun x => 1 / 128 - W x / tA b) ⇑(OC (fI (fJ b i) 1)) ⇑u) ^ 2 / 1
  rw [sc fun i hi => by rw [q hi, div_one], fe] at k
  --> k : 0 ≤ (tA b * ((TB (1 / 128)) u) u - ∫ (x : Space), W x * (u x * u x)) + ∑ i ∈ range (nF b), (OB (fn (fJ b i))) u ^ 2
  have m : ∫ x, V x * u x ^ 2 ≤ ∫ x, W x * (u x * u x) + cP (5 + b) 1 * (1 / ‖x - cen b‖ ^ 2 * u x ^ 2) + cP (5 + b) 1 / 16 * u x ^ 2 :=
    integral_mono_ae (by fun_prop) (by fun_prop) (ck.mono fun x h => by
      --> x : Space
      --> h : V x + 0 / (‖x - cen b‖ ^ 2 + 1 / 256) ≤ W x + 0 * yukS (‖x - cen b‖ ^ 2) + cP (5 + b) 1 / ‖x - cen b‖ ^ 2 + cP (5 + b) 3
      --> ⊢ (fun x => V x * u x ^ 2) x ≤ (fun x => W x * (u x * u x) + cP (5 + b) 1 * (1 / ‖x - cen b‖ ^ 2 * u x ^ 2) + cP (5 + b) 1 / 16 * u x ^ 2) x
      rw [zero_div, ← mul_one_div (cP _ 1)] at h
      --> h : V x + 0 ≤ W x + 0 * yukS (‖x - cen b‖ ^ 2) + cP (5 + b) 1 * (1 / ‖x - cen b‖ ^ 2) + cP (5 + b) 3
      beta_reduce; /-> ⊢ V x * u x ^ 2 ≤ … -/ linarith [mul_le_mul_of_nonneg_right h (sq_nonneg (u x)), mul_le_mul_of_nonneg_right c4 (sq_nonneg (u x))])
  rw [integral_add (by fun_prop) (by fun_prop), integral_add (by fun_prop) (by fun_prop), integral_const_mul, integral_const_mul] at m
  --> m : ∫ (x : Space), V x * u x ^ 2 ≤ ((∫ (a : Space), W a * (u a * u a)) + cP (5 + b) 1 * ∫ (a : Space), 1 / ‖a - cen b‖ ^ 2 * u a ^ 2) + cP (5 + b) 1 / 16 * ∫ (a : Space), u a ^ 2
  have h := mul_le_mul_of_nonneg_left (hardyT (ss_trial u) (cen b)) (H.P.2.2.1 (5 + b) (by omega)).2.2.1
  --> h : cP (5 + b) 1 * ∫ (x : Space), 1 / ‖x - cen b‖ ^ 2 * u x ^ 2 ≤ cP (5 + b) 1 * (4 * ∫ (x : Space), gradSq (fun x => u x) x)
  rw [TB_self] at k ⊢; /-> k : 0 ≤ (tA b * ((∫ (x : Space), gradSq (⇑u) x) / 2 + 1 / 128 * ∫ (x : Space), u x ^ 2) - ∫ (x : Space), W x * (u x * u x)) + …  ⊢ ∫ (x : Space), V x * u x ^ 2 ≤ (tA b + 8 * cP (5 + b) 1) * ((∫ (x : Space), gradSq (⇑u) x) / 2 + 1 / 128 * ∫ (x : Space), u x ^ 2) + … -/ linarith
omit F in
theorem WW_slow : Slow WW := slow_sum fun b hb => gSum_slow (gF_pos H.P (k := b) (by omega)) (by fun_prop)
theorem all_rank (u : SS) : ∫ x, WB x * u x ^ 2 ≤
    (∑ b ∈ range 5, (tA b + 8 * cP (5 + b) 1)) * TB (1 / 128) u u + ∑ i ∈ range (fOff 5), OB (fn (offF + i)) u ^ 2 := by
  have s (f : ℕ → ℝ) : ∀ n ≤ 5, ∑ i ∈ range (fOff n), f i = ∑ b ∈ range n, ∑ i ∈ range (nF b), f (fOff b + i) := fun n => by
    --> f : ℕ → ℝ;  n : ℕ
    --> ⊢ n ≤ 5 → ∑ i ∈ range (fOff n), f i = ∑ b ∈ range n, ∑ i ∈ range (nF b), f (fOff b + i)
    induction n with
    --> ⊢ 0 ≤ 5 → ∑ i ∈ range (fOff 0), f i = ∑ b ∈ range 0, ∑ i ∈ range (nF b), f (fOff b + i)
    | zero => simp [F.2.2.1.1]
    --> ih : n ≤ 5 → ∑ i ∈ range (fOff n), f i = ∑ b ∈ range n, ∑ i ∈ range (nF b), f (fOff b + i)
    --> ⊢ n + 1 ≤ 5 → ∑ i ∈ range (fOff (n + 1)), f i = ∑ b ∈ range (n + 1), ∑ i ∈ range (nF b), f (fOff b + i)
    | succ n ih => intro h; /-> h : n + 1 ≤ 5 -/ rw [(F.1 n h).2.2.2.1, sum_range_add, sum_range_succ, ih (by omega)]
  rw [s _ 5 le_rfl]; simp only [WB, sum_mul]
  --> ⊢ ∫ (x : Space), ∑ i ∈ range 5, gSum (cG (5 + i)) (‖x - cen i‖ ^ 2) * u x ^ 2 ≤ ∑ i ∈ range 5, (tA i + 8 * cP (5 + i) 1) * ((TB (1 / 128)) u) u + ∑ b ∈ range 5, ∑ i ∈ range (nF b), (OB (fn (offF + (fOff b + i)))) u ^ 2
  rw [← sum_add_distrib, integral_finsetSum _ fun b hb => (by intro V _; fun_prop : ∀ V : Space → ℝ, Slow V → Integrable fun x => V x * u x ^ 2) _
    (gSum_slow (gG_pos H.P (k := 5 + b) (by rw [mem_range] at hb; omega)) (r := fun x : Space => ‖x - cen b‖) (by fun_prop))]
  --> ⊢ ∑ i ∈ range 5, ∫ (a : Space), gSum (cG (5 + i)) (‖a - cen i‖ ^ 2) * u a ^ 2 ≤ ∑ x ∈ range 5, ((tA x + 8 * cP (5 + x) 1) * ((TB (1 / 128)) u) u + ∑ i ∈ range (nF x), (OB (fn (offF + (fOff x + i)))) u ^ 2)
  exact sle fun b hb => atom_rank H F hb u
end My
end
end

-- Module One
def One.Facts : Prop :=
  (((0 : ℝ) < (Numerics.«th2»)) ∧ (((0 : ℝ) < (Numerics.«gEps»)) ∧ ((0 : ℝ) < (Numerics.«th1»)))) ∧
  (Numerics.psd ((Numerics.«fOff» (5 : ℕ)) + Numerics.«nAll») fun «i» «j» : ℕ => (if («i» < (Numerics.«fOff» (5 : ℕ))) then (if («i» = «j») then ((1 : ℝ)) else (0 : ℝ)) else (if («j» < (Numerics.«fOff» (5 : ℕ))) then ((2 : ℝ) * (Numerics.«xT» («i» - (Numerics.«fOff» (5 : ℕ))) (Numerics.«offF» + «j»))) else (Numerics.«mAll» («i» - (Numerics.«fOff» (5 : ℕ))) («j» - (Numerics.«fOff» (5 : ℕ))))))) ∧
  True
section
noncomputable section
namespace My
open QM Finset Numerics
set_option maxHeartbeats 400000

theorem bq (B : BF) (n) (c : ℕ → ℝ) (f g : ℕ → SS) : B (∑ i ∈ range n, c i • f i) (∑ i ∈ range n, c i • g i) = quad n (fun i j => B (f i) (g j)) c := by
  rw [bl, quad_eq]; /-> ⊢ ∑ i ∈ range n, c i * (B (f i)) (∑ i ∈ range n, c i • g i) = ∑ i ∈ range n, c i * ∑ j ∈ range n, (B (f i)) (g j) * c j -/ simp only [br, mul_comm]
theorem ite_left (n m : ℕ) (y f g : ℕ → ℝ) : ∑ i ∈ range (n + m), y i * (if i < n then f i else g i) =
    ∑ i ∈ range n, y i * f i + ∑ i ∈ range m, y (n + i) * g (n + i) := by
  rw [sum_range_add]; congr 1; /-> ⊢ (∑ x ∈ range n, y x * if x < n then f x else g x) = ∑ i ∈ range n, y i * f i -/ exacts [sc fun i hi => by rw [if_pos hi], sc fun i hi => by rw [if_neg (by omega)]]
theorem quad_big (y : ℕ → ℝ) (L : ℕ → ℝ) (hL : ∀ j, ∑ i ∈ range nAll, y i * xT i j = L j) :
    quad nAll (fun i j => if i < j then 0 else (if i = j then 1 else 2) * mBig i j) y =
      quad nQ (fun a b => -oAll a b + mM a b) L + pen * ∑ a ∈ range n0, L (offC + a) ^ 2 := by
  rw [quad_tri y fun i _ j _ => by
    --> i : ℕ;  x✝¹ : i < nAll;  j : ℕ;  x✝ : j < nAll  ⊢ mBig i j = mBig j i
    simp only [mBig, oX]; rw [xax_sym _ _ _ _ fun a _ b _ => by rw [oSym, oSym, add_comm]]; /-> ⊢ ∑ a ∈ range nQ, xT j a * ∑ b ∈ range nQ, oSym a b * xT i b + pen * ∑ a ∈ range n0, xT i (offC + a) * xT j (offC + a) = ∑ a ∈ range nQ, xT j a * ∑ b ∈ range nQ, oSym a b * xT i b + pen * ∑ a ∈ range n0, xT j (offC + a) * xT i (offC + a) -/ simp only [mul_comm (xT i _) (xT j _)]]
  --> ⊢ quad nAll mBig y = quad nQ (fun a b => -oAll a b + mM a b) L + pen * ∑ a ∈ range n0, L (offC + a) ^ 2
  unfold mBig oX; rw [quad_add, quad_mul, quad_xax, quad_lr]
  --> ⊢ (quad nQ oSym fun a => ∑ i ∈ range nAll, y i * xT i a) + pen * ∑ a ∈ range n0, (∑ i ∈ range nAll, y i * xT i (offC + a)) * ∑ j ∈ range nAll, y j * xT j (offC + a) = …
  simp only [hL, sq]; congr 1; /-> ⊢ (quad nQ oSym fun a => L a) = quad nQ (fun a b => -oAll a b + mM a b) L -/ exact quad_sym _ fun _ _ _ _ => by unfold oSym; /-> x✝³ : ℕ;  x✝² : x✝³ < nQ;  x✝¹ : ℕ;  x✝ : x✝¹ < nQ  ⊢ (-oAll x✝³ x✝¹ + mM x✝³ x✝¹ + (-oAll x✝¹ x✝³ + mM x✝¹ x✝³)) / 2 + (-oAll x✝¹ x✝³ + mM x✝¹ x✝³ + (-oAll x✝³ x✝¹ + mM x✝³ x✝¹)) / 2 = -oAll x✝³ x✝¹ + mM x✝³ x✝¹ + (-oAll x✝¹ x✝³ + mM x✝¹ x✝³) -/ ring
variable (H : All) (R : Prd.Facts) (F : Rank.Facts) (O : One.Facts)
include H R in
theorem tiers (u a v : SS) (h : u = a + v) : ∫ x, WW x * u x ^ 2 ≤ (∫ x, WB x * v x ^ 2) + 2 * (∫ x, WT x * (a x * u x)) - 127 / 64 * (∫ x, WT x * (a x * a x)) +
    63 / 64 * (∫ x, WW x * (a x * a x)) + 0.000000001 * TB (1 / 128) u u + 0.0000001 * TB (1 / 128) v v := by
  have s1 := WW_slow H
  --> s1 : Slow WW
  have s2 : Slow WT := slow_sum fun b hb => gSum_slow (gF_pos H.P (k := 13 + b) (by omega)) (by fun_prop)
  have ae := (ae_all_iff.2 fun b => volume.ae_ne (cen b)).mono fun x hx => WW_le H R hx
  --> ae : ∀ᵐ (x : Space), WW x ≤ WT x + 5 * 1e-12
  simp only [WB_eq H R]; generalize WW = W at s1 ae; generalize WT = V at s2 ae
  --> W : Space → ℝ;  s1 : Slow W;  V : Space → ℝ;  s2 : Slow V;  ae : ∀ᵐ (x : Space), W x ≤ V x + 5 * 1e-12
  --> ⊢ ∫ (x : Space), W x * u x ^ 2 ≤ ((((∫ (x : Space), (64 * V x + -63 * W x) * v x ^ 2) + 2 * ∫ (x : Space), V x * (a x * u x)) - 127 / 64 * ∫ (x : Space), V x * (a x * a x)) + 63 / 64 * ∫ (x : Space), W x * (a x * a x)) + 1e-9 * ((TB (1 / 128)) u) u + 1e-7 * ((TB (1 / 128)) v) v
  have k : ∫ x, W x * u x ^ 2 ≤ ∫ x, (64 * V x + -63 * W x) * v x ^ 2 + 2 * (V x * (a x * u x)) - 127 / 64 * (V x * (a x * a x)) + 63 / 64 * (W x * (a x * a x)) +
      0.000000000005 * u x ^ 2 + 0.000000000315 * v x ^ 2 := integral_mono_ae (by fun_prop) (by fun_prop) (ae.mono fun x hx => by
    --> x : Space;  hx : W x ≤ V x + 5 * 1e-12
    --> ⊢ (fun x => W x * u x ^ 2) x ≤ (fun x => (64 * V x + -63 * W x) * v x ^ 2 + 2 * (V x * (a x * u x)) - 127 / 64 * (V x * (a x * a x)) + 63 / 64 * (W x * (a x * a x)) + 5e-12 * u x ^ 2 + 315e-12 * v x ^ 2) x
    simp only [h, SchwartzMap.add_apply]; /-> ⊢ W x * (a x + v x) ^ 2 ≤ (64 * V x + -63 * W x) * v x ^ 2 + 2 * (V x * (a x * (a x + v x))) - 127 / 64 * (V x * (a x * a x)) + 63 / 64 * (W x * (a x * a x)) + 5e-12 * (a x + v x) ^ 2 + 315e-12 * v x ^ 2 -/ linarith [mul_le_mul_of_nonneg_right hx (sq_nonneg (a x + 64 * v x)), sq_nonneg (a x)])
  simp (disch := fun_prop) only [integral_add, integral_sub, integral_const_mul] at k
  --> k : ∫ (x : Space), W x * u x ^ 2 ≤ (((((∫ (a : Space), (64 * V a + -63 * W a) * v a ^ 2) + 2 * ∫ (a_1 : Space), V a_1 * (a a_1 * u a_1)) - 127 / 64 * ∫ (a_1 : Space), V a_1 * (a a_1 * a a_1)) + 63 / 64 * ∫ (a_1 : Space), W a_1 * (a a_1 * a a_1)) + 5e-12 * ∫ (a : Space), u a ^ 2) + 315e-12 * ∫ (a : Space), v a ^ 2
  have p (f : SS) : 0 ≤ ∫ x, gradSq f x := by unfold gradSq; /-> ⊢ 0 ≤ ∫ (x : Space), ∑ k, pd (unit k) (⇑f) x ^ 2 -/ positivity
  have q (f : SS) : 0 ≤ ∫ x, f x ^ 2 := by positivity
  rw [TB_self, TB_self]; /-> ⊢ ∫ (x : Space), W x * u x ^ 2 ≤ … + 1e-9 * ((∫ (x : Space), gradSq (⇑u) x) / 2 + 1 / 128 * ∫ (x : Space), u x ^ 2) + 1e-7 * ((∫ (x : Space), gradSq (⇑v) x) / 2 + 1 / 128 * ∫ (x : Space), v x ^ 2) -/ linarith [p u, p v, q u, q v]
include H R F
theorem gRes_eq {p q} (hp : p < nSg) (hq : q < nSg) : BG 1 (sg p - fn (nQ + p)) (sg q - fn (nQ + q)) = gRes0 p q := by
  have l {p} (hp : p < nSg) : nQ + p < fCount := by rw [F.2.2.1.2, offF, offC]; /-> ⊢ nQ + p < nQ + nSg + n0 + fOff 5 -/ omega
  have x (p) {q} (hq : q < nSg) : BG 1 (sg p) (fn (nQ + q)) = xFit p q := brc fun i hi => x21_eq H R _ _ (H.B.2.2.1 _ (l hq) i hi)
  simp only [map_sub, LinearMap.sub_apply, BG_comm 1 (fn _) (sg _), x _ hp, x _ hq, gram1_eq H.P H.B (l hp) (l hq), gRes0]
  --> ⊢ ((BG 1) (sg p)) (sg q) - xFit q p - (xFit p q - gram1 (nQ + p) (nQ + q)) = (if q ≤ p then g22h p q else g22h q p) - xFit p q - xFit q p + gram1 (nQ + p) (nQ + q)
  split_ifs with h
  --> h : q ≤ p  ⊢ … = g22h p q - xFit p q - xFit q p + gram1 (nQ + p) (nQ + q)
  · rw [g22_eq H R h]; /-> ⊢ g22h p q - xFit q p - … = … -/ ring
  --> h : ¬q ≤ p  ⊢ … = g22h q p - xFit p q - xFit q p + gram1 (nQ + p) (nQ + q)
  · rw [BG_comm, g22_eq H R (by omega)]; /-> ⊢ g22h q p - xFit q p - … = … -/ ring
theorem res_le (m : ℕ → ℝ) (w : SS) : 2 * OB (∑ p ∈ range nSg, m p • (sg p - fn (nQ + p))) w ≤ quad nSg gRes m + TB (1 / 128) w w := by
  obtain ⟨c, hc⟩ : ∃ c : ℕ → ℕ → ℝ, ∀ k p, c k p = if grpD p % 3 = k then (if k = 2 then 9 else 9 / 4) * m p else 0 := ⟨_, fun _ _ => rfl⟩
  have r (k : ℕ) : 2 * ∑ p ∈ range nSg, c k p * OB (sg p - fn (nQ + p)) w ≤ quad nSg gRes0 (c k) + TB (1 / 128) w w := by
    have := BG_res H.P H.E (∑ p ∈ range nSg, c k p • (sg p - fn (nQ + p))) w
    --> this : 2 * (OB (∑ p ∈ range nSg, c k p • (sg p - fn (nQ + p)))) w ≤ ((BG 1) (∑ p ∈ range nSg, c k p • (sg p - fn (nQ + p)))) (∑ p ∈ range nSg, c k p • (sg p - fn (nQ + p))) + ((TB (1 / 128)) w) w
    rwa [bq, bl, quad_cg (fun i hi j hj => gRes_eq H R F hi hj) fun _ _ => rfl] at this
  have t (p) : grpD p % 3 = 0 ∨ grpD p % 3 = 1 ∨ grpD p % 3 = 2 := by omega
  have a (x : ℕ → ℝ) : ∑ p ∈ range nSg, m p * x p = 4 / 9 * ∑ p ∈ range nSg, c 0 p * x p + 4 / 9 * ∑ p ∈ range nSg, c 1 p * x p + 1 / 9 * ∑ p ∈ range nSg, c 2 p * x p := by
    simp only [mul_sum, ← sum_add_distrib]; refine sc fun p _ => ?_
    --> p : ℕ;  x✝ : p < nSg
    --> ⊢ m p * x p = 4 / 9 * (c 0 p * x p) + 4 / 9 * (c 1 p * x p) + 1 / 9 * (c 2 p * x p)
    rcases t p with h | h | h <;> simp [hc, h] <;> ring
  have b : quad nSg gRes m = 4 / 9 * quad nSg gRes0 (c 0) + 4 / 9 * quad nSg gRes0 (c 1) + 1 / 9 * quad nSg gRes0 (c 2) := by
    simp only [quad, mul_sum, ← sum_add_distrib]; refine sc fun p _ => sc fun q _ => ?_
    --> p : ℕ;  x✝¹ : p < nSg;  q : ℕ;  x✝ : q < nSg
    --> ⊢ m p * gRes p q * m q = 4 / 9 * (c 0 p * gRes0 p q * c 0 q) + 4 / 9 * (c 1 p * gRes0 p q * c 1 q) + 1 / 9 * (c 2 p * gRes0 p q * c 2 q)
    rcases t p with h | h | h <;> rcases t q with k | k | k <;> simp [gRes, hc, h, k] <;> ring
  rw [bl, a, b]; /-> ⊢ 2 * (4 / 9 * ∑ p ∈ range nSg, c 0 p * (OB (sg p - fn (nQ + p))) w + 4 / 9 * ∑ p ∈ range nSg, c 1 p * (OB (sg p - fn (nQ + p))) w + 1 / 9 * ∑ p ∈ range nSg, c 2 p * (OB (sg p - fn (nQ + p))) w) ≤ 4 / 9 * quad nSg gRes0 (c 0) + 4 / 9 * quad nSg gRes0 (c 1) + 1 / 9 * quad nSg gRes0 (c 2) + ((TB (1 / 128)) w) w -/ linarith only [r 0, r 1, r 2]
include O
theorem one_body (u : SS) : ∫ x, WW x * u x ^ 2 ≤ tau * TB (1 / 128) u u + quad nQ (fun a b => -oAll a b + mM a b) (fun a => OB (fn a) u) +
    2 * ∑ p ∈ range (bN 3), OB (fn (bF 3 p 0)) u * OB (sgY p) u := by
  obtain ⟨⟨t2, ep, t1⟩, ps, -⟩ := O
  --> t2 : 0 < th2;  ep : 0 < gEps;  t1 : 0 < th1
  --> ps : psd (fOff 5 + nAll) fun i j => if i < fOff 5 then if i = j then 1 else 0 else if j < fOff 5 then 2 * xT (i - fOff 5) (offF + j) else mAll (i - fOff 5) (j - fOff 5)
  have fc : fCount = nQ + nSg + n0 + fOff 5 := F.2.2.1.2
  have oc : offC = nQ + nSg := rfl
  have t00 {i j} (hi : i < n0) (hj : j < n0) : TB (1 / 128) (OC i) (OC j) = ovF (offC + i) j := by
    rw [← con_eq H F hi, ovF_eq H.P H.B (con_lt H F hi) (R.1 j hj).1]
  obtain ⟨c, hc⟩ := solve (ε := 0.000000001) (by norm_num) (fun z => (quad_diagonal ..).symm.trans_le (quad_le F.2.2.2.2.2.2.2.1 z)) fun j => TB (1 / 128) u (OC j)
  --> c : ℕ → ℝ;  hc : ∀ j < n0, ((TB (1 / 128)) u) (OC j) = ∑ i ∈ range n0, c i * ovF (offC + i) j
  obtain ⟨a, ha⟩ : ∃ a, a = ∑ i ∈ range n0, c i • OC i := ⟨_, rfl⟩
  obtain ⟨v, hv⟩ : ∃ v, u = a + v := ⟨u - a, by abel⟩
  have con {j} (hj : j < n0) : TB (1 / 128) (OC j) v = 0 := by
    have := hc j hj
    --> this : ((TB (1 / 128)) u) (OC j) = ∑ i ∈ range n0, c i * ovF (offC + i) j
    rw [hv, map_add, LinearMap.add_apply, ha, blc fun i hi => t00 hi hj, TB_comm] at this; /-> this : ∑ i ∈ range n0, c i * ovF (offC + i) j + ((TB (1 / 128)) (OC j)) v = ∑ i ∈ range n0, c i * ovF (offC + i) j -/ linarith
  have res (z : ℕ → ℝ) (w : SS) : 2 * ∑ j ∈ range fCount, z j * OB (fn j) w ≤ quad fCount gram1 z + TB (1 / 128) w w := by
    have := BG_res H.P H.E (∑ j ∈ range fCount, z j • fn j) w
    --> this : 2 * (OB (∑ j ∈ range fCount, z j • fn j)) w ≤ ((BG 1) (∑ j ∈ range fCount, z j • fn j)) (∑ j ∈ range fCount, z j • fn j) + ((TB (1 / 128)) w) w
    rwa [bq, bl, quad_cg (fun i hi j hj => gram1_eq H.P H.B hi hj) fun _ _ => rfl] at this
  obtain ⟨z, hz, le⟩ := solve' ep (fun z => by simpa using res z 0) fun j => OB (fn j) v
  --> z : ℕ → ℝ
  --> hz : ∀ j < fCount, (OB (fn j)) v = ∑ i ∈ range fCount, z i * (gram1 i j + if i = j then gEps else 0)
  --> le : quad fCount (fun i j => gram1 i j + if i = j then gEps else 0) z ≤ 2 * ∑ i ∈ range fCount, z i * (OB (fn i)) v - quad fCount gram1 z
  replace le := mul_le_mul_of_nonneg_left (le.trans (sub_le_iff_le_add'.2 (res z v))) t1.le
  --> le : th1 * quad fCount (fun i j => gram1 i j + if i = j then gEps else 0) z ≤ th1 * ((TB (1 / 128)) v) v
  obtain ⟨y, y1, y2⟩ : ∃ y : ℕ → ℝ, (∀ i < n0, y i = c i) ∧ ∀ i, y (n0 + i) = z i :=
    ⟨fun i => if i < n0 then c i else z (i - n0), fun i h => if_pos h, by simp⟩
  obtain ⟨L, hL⟩ : ∃ L : ℕ → ℝ, ∀ j, ∑ i ∈ range nAll, y i * xT i j = L j := ⟨_, fun _ => rfl⟩
  have Le {j} (hj : j < fCount) : L j = OB (if j < nQ then fn j else if j < offC then sg (j - nQ) else 0) a + OB (fn j) v := by
    rw [← hL, nAll, hz j hj, ha, br]; simp only [xT]; rw [ite_left]; simp only [y2, Nat.add_sub_cancel_left]
    --> ⊢ (∑ i ∈ range n0, y i * if j < nQ then ovF j i else if j < offC then x21 0 i (j - nQ) else 0) + ∑ x ∈ range fCount, z x * (gram1 x j + if x = j then gEps else 0) = ∑ i ∈ range n0, c i * … (OC i) + ∑ x ∈ range fCount, z x * (gram1 x j + if x = j then gEps else 0)
    congr 1; refine sc fun i hi => ?_
    --> i : ℕ;  hi : i < n0
    --> ⊢ (y i * if j < nQ then ovF j i else if j < offC then x21 0 i (j - nQ) else 0) = c i * (OB (if j < nQ then fn j else if j < offC then sg (j - nQ) else 0)) (OC i)
    rw [y1 i hi]; congr 1; split_ifs
    --> h✝ : j < nQ  ⊢ ovF j i = (OB (fn j)) (OC i)
    exacts [(ovF_eq H.P H.B hj (R.1 i hi).1).symm, (x21_eq H R 0 _ (R.1 i hi).1).symm, by simp]
  have Lq (j) (hj : j < nQ) : L j = OB (fn j) u := by rw [Le (by omega), if_pos hj, hv, map_add]
  have Lc {j} (h : offC ≤ j) (hj : j < fCount) : L j = OB (fn j) v := by rw [Le hj, if_neg (by omega), if_neg (by omega)]; /-> ⊢ (OB 0) a + (OB (fn j)) v = (OB (fn j)) v -/ simp
  obtain ⟨m, hm⟩ : ∃ m : ℕ → ℝ, ∀ p, ∑ i ∈ range nAll, y i * xMul i p = m p := ⟨_, fun _ => rfl⟩
  have q := schur_sq (X := fun i j => xT i (offF + j)) (A := mAll) ps y
  --> q : 0 ≤ quad nAll mAll y - ∑ j ∈ range (fOff 5), (∑ i ∈ range nAll, y i * xT i (offF + j)) ^ 2
  simp only [hL] at q
  --> q : 0 ≤ quad nAll mAll y - ∑ x ∈ range (fOff 5), L (offF + x) ^ 2
  rw [show mAll = fun i j => mDiag i j + (if i < j then 0 else (if i = j then 1 else 2) * mBig i j) + ∑ p ∈ range nSg, xMul i p * zX j p by
    ext i j; rw [mAll, nSg, sum_range_add, sc (n := n0) fun p hp => by rw [xMul, if_pos hp]]; simp, quad_add, quad_add, quad_big y L hL, quad_lr, quad_cg (n := nQ) (fun _ _ _ _ => rfl) Lq,
    sum_eq_zero (s := range n0) fun j hj => by rw [mem_range] at hj; rw [Lc (by omega) (by omega), con_eq H F hj, con hj]; /-> q : 0 ≤ quad nAll mDiag y + ((quad nQ (fun a b => -oAll a b + mM a b) fun i => (OB (fn i)) u) + pen * ∑ a ∈ range n0, L (offC + a) ^ 2) + ∑ a ∈ range nSg, (∑ i ∈ range nAll, y i * xMul i a) * ∑ j ∈ range nAll, y j * zX j a - …;  j : ℕ;  hj : j < n0  ⊢ 0 ^ 2 = 0 -/ simp,
    sc (n := fOff 5) fun j hj => by rw [Lc (by unfold offF; omega) (by unfold offF; omega)]] at q
  --> q : 0 ≤ quad nAll mDiag y + ((quad nQ (fun a b => -oAll a b + mM a b) fun i => (OB (fn i)) u) + pen * 0) + ∑ a ∈ range nSg, (∑ i ∈ range nAll, y i * xMul i a) * ∑ j ∈ range nAll, y j * zX j a - ∑ i ∈ range (fOff 5), (OB (fn (offF + i))) v ^ 2
  have q1 : ∑ p ∈ range nSg, (∑ i ∈ range nAll, y i * xMul i p) * ∑ j ∈ range nAll, y j * zX j p =
      2 * ∑ p ∈ range nSg, m p * L (nQ + p) - 1 / th2 * quad nSg gRes m := by
    simp only [zX, mul_sub, sum_sub_distrib, mul_left_comm _ (2 : ℝ), mul_left_comm _ (1 / th2), ← mul_sum, swapm (range nAll), hm, hL, quad_eq]
  have q2 : quad nAll mDiag y = tau2 * TB (1 / 128) a a + 127 / 64 * OB (∑ i ∈ range n0, c i • sg i) a - 63 / 64 * OB (∑ i ∈ range n0, c i • sgF i) a + th1 * quad fCount (fun i j => gram1 i j + if i = j then gEps else 0) z := by
    rw [ha, bq, bq, bq, ← quad_mul, ← quad_mul, ← quad_mul, ← quad_mul, ← quad_add, ← quad_sub, quad, nAll, sum_range_add]
    --> ⊢ ∑ x ∈ range n0, ∑ j ∈ range (n0 + fCount), y x * mDiag x j * y j + ∑ x ∈ range fCount, ∑ j ∈ range (n0 + fCount), y (n0 + x) * mDiag (n0 + x) j * y j = quad n0 (fun i j => tau2 * ((TB (1 / 128)) (OC i)) (OC j) + 127 / 64 * (OB (sg i)) (OC j) - 63 / 64 * (OB (sgF i)) (OC j)) c + quad fCount (fun i j => th1 * (gram1 i j + if i = j then gEps else 0)) z
    have n (x : ℕ) : ¬n0 + x < n0 := by omega
    congr 1 <;> refine sc fun i hi => ?_ <;> rw [sum_range_add]
    --> i : ℕ;  hi : i < n0
    --> ⊢ ∑ x ∈ range n0, y i * mDiag i x * y x + ∑ x ∈ range fCount, y i * mDiag i (n0 + x) * y (n0 + x) = ∑ j ∈ range n0, c i * … i j * c j
    · rw [sum_eq_zero (s := range fCount) fun j _ => by simp [mDiag, hi], add_zero]
      --> ⊢ ∑ x ∈ range n0, y i * mDiag i x * y x = ∑ j ∈ range n0, c i * (fun i j => tau2 * ((TB (1 / 128)) (OC i)) (OC j) + 127 / 64 * (OB (sg i)) (OC j) - 63 / 64 * (OB (sgF i)) (OC j)) i j * c j
      refine sc fun j hj => ?_
      --> j : ℕ;  hj : j < n0  ⊢ y i * mDiag i j * y j = …
      beta_reduce; rw [mDiag, if_pos hi, if_pos hj, y1 i hi, y1 j hj, t00 hi hj, ← x21_eq H R 0 _ (R.1 j hj).1, sgF, map_sum, LinearMap.sum_apply]
      --> ⊢ c i * (tau2 * ovF (offC + i) j + 127 / 64 * ((BG 0) (sg i)) (OC j) - 63 / 64 * wFine i j) * c j = c i * (tau2 * ovF (offC + i) j + 127 / 64 * (OB (sg i)) (OC j) - 63 / 64 * ∑ d ∈ range 5, (OB (∑ k ∈ range (gN (cF d)), gC (cF d) k • PR (wOff (5 + d) + k) i)) (OC j)) * c j
      simp only [bl, wFine, ← q21_eq H R 0 _ hi (R.1 j hj).1]; /-> ⊢ c i * (… - 63 / 64 * ∑ x ∈ range 5, ∑ x_1 ∈ range (gN (cF x)), gC (cF x) x_1 * ((BG 0) (PR (wOff (5 + x) + x_1) i)) (OC j)) * c j = c i * (… - 63 / 64 * ∑ x ∈ range 5, ∑ i_1 ∈ range (gN (cF x)), gC (cF x) i_1 * (OB (PR (wOff (5 + x) + i_1) i)) (OC j)) * c j -/ rfl
    --> i : ℕ;  hi : i < fCount
    --> ⊢ ∑ x ∈ range n0, y (n0 + i) * mDiag (n0 + i) x * y x + ∑ x ∈ range fCount, y (n0 + i) * mDiag (n0 + i) (n0 + x) * y (n0 + x) = ∑ j ∈ range fCount, z i * … i j * z j
    · rw [sum_eq_zero (s := range n0) fun j hj => by simp [mDiag, mem_range.1 hj], zero_add]
      --> ⊢ ∑ x ∈ range fCount, y (n0 + i) * mDiag (n0 + i) (n0 + x) * y (n0 + x) = ∑ j ∈ range fCount, z i * (fun i j => th1 * (gram1 i j + if i = j then gEps else 0)) i j * z j
      simp only [mDiag, xT, n, if_false, y2, Nat.add_sub_cancel_left]
  have r := res_le H R F m ((-th2) • v)
  --> r : 2 * (OB (∑ p ∈ range nSg, m p • (sg p - fn (nQ + p)))) (-th2 • v) ≤ quad nSg gRes m + ((TB (1 / 128)) (-th2 • v)) (-th2 • v)
  rw [map_smul, blc (r := fun p => OB (sg p) u - L (nQ + p)) fun p hp => by
    --> r : 2 * -th2 • … v ≤ …;  p : ℕ;  hp : p < nSg
    --> ⊢ (OB (sg p - fn (nQ + p))) v = (OB (sg p)) u - L (nQ + p)
    rw [Le (by omega), if_neg (by omega), if_pos (by omega), hv]; simp] at r
  --> r : 2 * -th2 • ∑ i ∈ range nSg, m i * ((OB (sg i)) u - L (nQ + i)) ≤ …
  simp only [map_smul, LinearMap.smul_apply, smul_eq_mul, mul_sub (m _), sum_sub_distrib] at r
  --> r : 2 * (-th2 * (∑ x ∈ range nSg, m x * (OB (sg x)) u - ∑ x ∈ range nSg, m x * L (nQ + x))) ≤ quad nSg gRes m + -th2 * (-th2 * ((TB (1 / 128)) v) v)
  replace r : -2 * (∑ p ∈ range nSg, m p * OB (sg p) u - ∑ p ∈ range nSg, m p * L (nQ + p)) ≤ 1 / th2 * quad nSg gRes m + th2 * TB (1 / 128) v v := by
    refine le_of_mul_le_mul_left ?_ t2
    --> ⊢ th2 * (-2 * …) ≤ th2 * (1 / th2 * quad nSg gRes m + th2 * ((TB (1 / 128)) v) v)
    rw [mul_add, ← mul_assoc th2 (1 / th2), mul_one_div_cancel t2.ne']; /-> ⊢ … ≤ 1 * quad nSg gRes m + th2 * (th2 * ((TB (1 / 128)) v) v) -/ linarith only [r]
  have s : ∑ p ∈ range nSg, m p * OB (sg p) u = -OB (∑ i ∈ range n0, c i • sg i) u + ∑ p ∈ range (bN 3), OB (fn (bF 3 p 0)) u * OB (sgY p) u := by
    rw [nSg, sum_range_add, bl, ← sum_neg_distrib]; congr 1 <;> refine sc fun p hp => ?_ <;> rw [← hm]
    --> p : ℕ;  hp : p < n0  ⊢ (∑ i ∈ range nAll, y i * xMul i p) * (OB (sg p)) u = -(c p * (OB (sg p)) u)
    · simp [xMul, hp, show p < nAll by unfold nAll; omega, y1 p hp]
    --> p : ℕ;  hp : p < bN 3
    --> ⊢ (∑ i ∈ range nAll, y i * xMul i (n0 + p)) * (OB (sg (n0 + p))) u = (OB (fn (bF 3 p 0))) u * (OB (sgY p)) u
    · simp only [xMul, sg, show ¬n0 + p < n0 by omega, if_false, Nat.add_sub_cancel_left, hL, Lq _ ((H.K.1.2 3 (by omega) p hp).2 0 (by omega))]
  have w (f : SS) : OB (∑ i ∈ range n0, c i • sg i) f = ∫ x, WT x * (a x * f x) := by
    rw [OB_apply]; congr 1; ext x
    --> x : Space  ⊢ (∑ i ∈ range n0, c i • sg i) x * f x = WT x * (a x * f x)
    rw [← mul_assoc, ha, ss_sum, ss_sum, mul_sum]; congr 1
    --> ⊢ ∑ i ∈ range n0, (c i • sg i) x = ∑ i ∈ range n0, WT x * (c i • OC i) x
    exact sc fun i hi => by rw [ss_smul, ss_smul, sg, if_pos hi, sgW_apply H R hi, mul_left_comm]
  have sl := WW_slow H
  --> sl : Slow WW
  have w' : OB (∑ i ∈ range n0, c i • sgF i) a = ∫ x, WW x * (a x * a x) := by
    rw [OB_apply]; congr 1; ext x
    --> x : Space  ⊢ (∑ i ∈ range n0, c i • sgF i) x * a x = WW x * (a x * a x)
    rw [← mul_assoc]; congr 1; rw [ha, ss_sum, ss_sum, mul_sum]
    --> ⊢ ∑ i ∈ range n0, (c i • sgF i) x = ∑ i ∈ range n0, WW x * (c i • OC i) x
    exact sc fun i hi => by rw [ss_smul, ss_smul, sgF_apply H R hi, mul_left_comm]
  have w2 := tiers H R u a v hv
  --> w2 : ∫ (x : Space), WW x * u x ^ 2 ≤ ((((∫ (x : Space), WB x * v x ^ 2) + 2 * ∫ (x : Space), WT x * (a x * u x)) - 127 / 64 * ∫ (x : Space), WT x * (a x * a x)) + 63 / 64 * ∫ (x : Space), WW x * (a x * a x)) + 1e-9 * ((TB (1 / 128)) u) u + 1e-7 * ((TB (1 / 128)) v) v
  have t : TB (1 / 128) u u = TB (1 / 128) a a + TB (1 / 128) v v := by
    have : TB (1 / 128) a v = 0 := by rw [ha, blc fun i hi => con hi]; /-> ⊢ ∑ i ∈ range n0, c i * 0 = 0 -/ simp
    simp only [hv, map_add, LinearMap.add_apply, TB_comm _ v a, this, add_zero, zero_add]
  have k := all_rank H F v
  --> k : ∫ (x : Space), WB x * v x ^ 2 ≤ (∑ b ∈ range 5, (tA b + 8 * cP (5 + b) 1)) * ((TB (1 / 128)) v) v + ∑ i ∈ range (fOff 5), (OB (fn (offF + i))) v ^ 2
  rw [q1, q2, w, w'] at q; rw [s, w] at r; rw [t] at w2; rw [t, show tau = tau2 + 0.000000001 by unfold tau2; ring]
  --> q : 0 ≤ ((tau2 * ((TB (1 / 128)) a) a + 127 / 64 * ∫ (x : Space), WT x * (a x * a x)) - 63 / 64 * ∫ (x : Space), WW x * (a x * a x)) + th1 * quad fCount (fun i j => gram1 i j + if i = j then gEps else 0) z + … + (2 * ∑ p ∈ range nSg, m p * L (nQ + p) - 1 / th2 * quad nSg gRes m) - …
  --> r : -2 * ((-∫ (x : Space), WT x * (a x * u x)) + ∑ p ∈ range (bN 3), (OB (fn (bF 3 p 0))) u * (OB (sgY p)) u - ∑ p ∈ range nSg, m p * L (nQ + p)) ≤ …
  --> w2 : ∫ (x : Space), WW x * u x ^ 2 ≤ … + 1e-9 * (((TB (1 / 128)) a) a + ((TB (1 / 128)) v) v) + 1e-7 * ((TB (1 / 128)) v) v
  --> ⊢ ∫ (x : Space), WW x * u x ^ 2 ≤ ((tau2 + 1e-9) * (((TB (1 / 128)) a) a + ((TB (1 / 128)) v) v) + …) + …
  have e : th1 = tau2 - 0.0000001 - th2 - ∑ b ∈ range 5, (tA b + 8 * cP (5 + b) 1) := rfl
  linarith only [q, r, k, le, w2, congrArg (· * TB (1 / 128) v v) e]
end My
end
end

-- Module Lower
def Lower.Facts : Prop :=
  ((-(400 : ℝ)) < (Numerics.«lowerE»)) ∧
  True
section
noncomputable section
namespace My
open QM Finset Numerics

set_option maxHeartbeats 400000
def V1 (x : Space) : ℝ := 1 / 128 - WW x - ∑ b ∈ range 5, cP b 1 * (1 / ‖x - cen b‖ ^ 2)
theorem gam_sum (Ψ : Fock) (a) {ι} (t : Finset ι) (c : ι → ℝ) {f : ι → Space → ℝ} (h : ∀ i, Rapid (f i)) :
    gam Ψ a (fun x => ∑ i ∈ t, c i * f i x) = ∑ i ∈ t, c i * gam Ψ a (f i) := by
  simp only [gam, Fock.destroy_sum _ _ fun i _ => h i, inner_sum, real_inner_smul_right, mul_sum]; exact sum_comm
variable (H : All) (R : Prd.Facts) (F : Rank.Facts) (O : One.Facts)
include H
theorem V1_weight : Weight V1 := by have := WW_slow H; unfold V1; generalize WW = W at this; /-> W : Space → ℝ;  this : Slow W  ⊢ Weight fun x => 1 / 128 - W x - ∑ b ∈ range 5, cP b 1 * (1 / ‖x - cen b‖ ^ 2) -/ fun_prop
theorem vv_bdd (k) : Measurable (vv k) ∧ ∃ C, ∀ x, |vv k x| ≤ C := by
  refine ⟨by unfold vv chi cloud; fun_prop, ∑ L ∈ range nChi, |onR k L| * (1 / |√(1 / chiA) ^ 3|), fun x => (abs_sum_le_sum_abs _ _).trans (sle fun L _ => ?_)⟩
  --> x : Space;  L : ℕ;  x✝ : L < nChi  ⊢ |onR k L * chi L x| ≤ |onR k L| * (1 / |√(1 / chiA) ^ 3|)
  have := H.V.2.2.2.2.2.2.2.2.1.1
  --> this : 0 < chiA
  rw [abs_mul, chi, cloud, abs_div]; gcongr; rw [Real.abs_exp, Real.exp_le_one_iff, neg_div, neg_nonpos]; /-> ⊢ 0 ≤ ‖x - cen (5 + L)‖ ^ 2 / (1 / chiA) -/ positivity
include R
theorem comm_le {ψ : Config 28 → ℝ} (hψ : Test ψ) (hP : Pauli 14 ψ) :
    0 ≤ ∑ k ∈ range nY, (∫ x, (∑ i, vv k (x i) - vm k) ^ 2 * ψ x ^ 2) - 2 * ∑ p ∈ range (bN 3), gam (Fock.embed 14 ψ) (fn (bF 3 p 0)) (sgY p) +
      ∑ k ∈ range nY, inner ℝ (Yv (Fock.embed 14 ψ) k) (Yv (Fock.embed 14 ψ) k) := by
  have r (k) (f : SS) : Rapid fun x => vv k x * f x := by
    obtain ⟨m, C, c⟩ := vv_bdd H k
    --> m : Measurable (vv k);  C : ℝ;  c : ∀ (x : Space), |vv k x| ≤ C
    have := Slow.of_bounded m C c; generalize vv k = v at this; /-> v : Space → ℝ;  this : Slow v  ⊢ Rapid fun x => v x * f x -/ fun_prop
  have e (Ψ a p) : gam Ψ a (sgY p) = ∑ k ∈ range nY, ∑ q ∈ range (bN 3), yA p q k * gam Ψ a fun x => vv k x * fn (bF 3 q 0) x := by
    rw [← sum_product', ← gam_sum _ _ _ _ fun _ => r _ _]; congr 1; ext x; /-> x : Space  ⊢ (sgY p) x = ∑ i ∈ range nY ×ˢ range (bN 3), yA p i.2 i.1 * (vv i.1 x * (fn (bF 3 i.2 0)) x) -/ rw [sgY_apply H R, sum_product]
  simp only [e]; rw [sum_comm (s := range (bN 3)), mul_sum, ← sum_sub_distrib, ← sum_add_distrib]
  --> ⊢ 0 ≤ ∑ x ∈ range nY, (((∫ (x_1 : Config 28), (∑ i, vv x (x_1 i) - vm x) ^ 2 * ψ x_1 ^ 2) - 2 * ∑ x_1 ∈ range (bN 3), ∑ q ∈ range (bN 3), yA x_1 q x * gam (Fock.embed 14 ψ) ⇑(fn (bF 3 x_1 0)) fun x_2 => vv x x_2 * (fn (bF 3 q 0)) x_2) + inner ℝ (Yv (Fock.embed 14 ψ) x) (Yv (Fock.embed 14 ψ) x))
  refine sum_nonneg fun k _ => ?_
  --> k : ℕ;  x✝ : k ∈ range nY
  --> ⊢ 0 ≤ ((∫ (x : Config 28), (∑ i, vv k (x i) - vm k) ^ 2 * ψ x ^ 2) - 2 * ∑ x ∈ range (bN 3), ∑ q ∈ range (bN 3), yA x q k * gam (Fock.embed 14 ψ) ⇑(fn (bF 3 x 0)) fun x => vv k x * (fn (bF 3 q 0)) x) + inner ℝ (Yv (Fock.embed 14 ψ) k) (Yv (Fock.embed 14 ψ) k)
  obtain ⟨m, C, c⟩ := vv_bdd H k
  --> m : Measurable (vv k);  C : ℝ;  c : ∀ (x : Space), |vv k x| ≤ C
  rw [← Xv_Xv (vm k) m c hP hψ.rapid]; generalize Fock.embed 14 ψ = Ψ
  --> Ψ : Fock
  --> ⊢ 0 ≤ (inner ℝ (Xv Ψ (vv k) (vm k)) (Xv Ψ (vv k) (vm k)) - 2 * ∑ x ∈ range (bN 3), ∑ q ∈ range (bN 3), yA x q k * gam Ψ ⇑(fn (bF 3 x 0)) fun x => vv k x * (fn (bF 3 q 0)) x) + inner ℝ (Yv Ψ k) (Yv Ψ k)
  refine (real_inner_self_nonneg (x := Xv Ψ (vv k) (vm k) - Yv Ψ k)).trans_eq ?_
  --> ⊢ inner ℝ (Xv Ψ (vv k) (vm k) - Yv Ψ k) (Xv Ψ (vv k) (vm k) - Yv Ψ k) = …
  rw [real_inner_sub_sub_self]; congr 3
  --> ⊢ inner ℝ (Xv Ψ (vv k) (vm k)) (Yv Ψ k) = …
  have t (f : ℕ → ℕ → ℝ) : ∑ p ∈ range (bN 3), ∑ q ∈ range (bN 3), yA p q k * f p q = ∑ p ∈ range (bN 3), ∑ q ∈ range (bN 3), yD k p q * (f p q - f q p) := by
    simp only [yA, sub_mul, mul_sub, sum_sub_distrib]; congr 1; /-> ⊢ ∑ x ∈ range (bN 3), ∑ x_1 ∈ range (bN 3), yD k x_1 x * f x x_1 = ∑ x ∈ range (bN 3), ∑ x_1 ∈ range (bN 3), yD k x x_1 * f x_1 x -/ exact sum_comm
  simp only [Yv, inner_sum, real_inner_smul_right]; rw [t, t]
  --> ⊢ ∑ p ∈ range (bN 3), ∑ q ∈ range (bN 3), yD k p q * (inner ℝ (Xv Ψ (vv k) (vm k)) (Ev Ψ ⇑(fn (bF 3 p 0)) ⇑(fn (bF 3 q 0))) - inner ℝ (Xv Ψ (vv k) (vm k)) (Ev Ψ ⇑(fn (bF 3 q 0)) ⇑(fn (bF 3 p 0)))) = ∑ p ∈ range (bN 3), ∑ q ∈ range (bN 3), yD k p q * ((gam Ψ ⇑(fn (bF 3 p 0)) fun x => vv k x * (fn (bF 3 q 0)) x) - gam Ψ ⇑(fn (bF 3 q 0)) fun x => vv k x * (fn (bF 3 p 0)) x)
  exact sc fun p _ => sc fun q _ => congrArg _ (Xv_Ev _ m c (ss_rapid _) (ss_rapid _))
include F O
theorem one_lift {ψ : Config 28 → ℝ} (hψ : Test ψ) (hP : Pauli 14 ψ) :
    0 ≤ ∑ i, ((∫ x, gradSqOf i ψ x) / 2 + ∫ x, V1 (x i) * ψ x ^ 2) + ∑ a ∈ range nQ, ∑ b ∈ range nQ, (-oAll a b + mM a b) * gam (Fock.embed 14 ψ) (fn a) (fn b) +
      2 * ∑ p ∈ range (bN 3), gam (Fock.embed 14 ψ) (fn (bF 3 p 0)) (sgY p) := by
  have g (f g : SS) := gam_eq (a := f) (b := g) hP hψ.rapid (ss_rapid f) (ss_rapid g)
  --> g : ∀ (f g : SS), gam (Fock.embed 14 ψ) ⇑f ⇑g = ∑ i, rdm₁ ψ i ⇑f ⇑g
  simp only [g, mul_sum univ, sum_comm (t := (univ : Finset (Fin 28)))]
  --> ⊢ 0 ≤ … + ∑ y, ∑ x ∈ range nQ, ∑ x_1 ∈ range nQ, (-oAll x x_1 + mM x x_1) * rdm₁ ψ y ⇑(fn x) ⇑(fn x_1) + ∑ i, 2 * ∑ x ∈ range (bN 3), rdm₁ ψ i ⇑(fn (bF 3 x 0)) ⇑(sgY x)
  rw [← sum_add_distrib, ← sum_add_distrib]; refine sum_nonneg fun i _ => ?_
  --> i : Fin 28;  x✝ : i ∈ univ
  --> ⊢ 0 ≤ … + ∑ x ∈ range nQ, ∑ x_1 ∈ range nQ, (-oAll x x_1 + mM x x_1) * rdm₁ ψ i ⇑(fn x) ⇑(fn x_1) + …
  have o (f g : SS) := Slice.lifts_overlaps (f := f) (g := g) (Slice.one i) hψ.rapid (ss_rapid f).weight (ss_rapid g).weight
  --> o : ∀ (f g : SS), (Slice.one i).Lifts ψ (fun u => (∫ (y : Space), f y * u y) * ∫ (y : Space), g y * u y) ((Slice.one i).rdm ψ ⇑f ⇑g)
  have l := ((((lifts_gradSq hψ i (.const 1)).div_const 2).add (Slice.lifts_mean _ hψ.rapid (V1_weight H))).add
    (.sum (range nQ) fun a _ => .sum (range nQ) fun b _ => (o (fn a) (fn b)).const_mul (-oAll a b + mM a b))).add
    ((Slice.Lifts.sum (range (bN 3)) fun p _ => o (fn (bF 3 p 0)) (sgY p)).const_mul 2)
  have := Slice.Lifts.zero.le l fun x => by
    --> x : Config 28  ⊢ (long)
    have t := Slice.test (Slice.one i) hψ x
    --> t : Test fun y => ψ ((Slice.one i).put x y)  ⊢ (long)
    obtain ⟨u, hu⟩ : ∃ u : SS, ∀ y, ψ ((Slice.one i).put x y) = u y := ⟨t.compact.toSchwartzMap t.smooth, fun _ => rfl⟩
    simp only [hu, one_mul]
    --> ⊢ 0 ≤ ((∫ (y : Space), gradSq (fun y => u y) y) / 2 + ∫ (y : Space), V1 y * u y ^ 2) + ∑ x ∈ range nQ, ∑ x_1 ∈ range nQ, (-oAll x x_1 + mM x x_1) * ((∫ (y : Space), (fn x) y * u y) * ∫ (y : Space), (fn x_1) y * u y) + 2 * ∑ x ∈ range (bN 3), (∫ (y : Space), (fn (bF 3 x 0)) y * u y) * ∫ (y : Space), (sgY x) y * u y
    have k := one_body H R F O u
    --> k : ∫ (x : Space), WW x * u x ^ 2 ≤ (tau * ((TB (1 / 128)) u) u + quad nQ (fun a b => -oAll a b + mM a b) fun a => (OB (fn a)) u) + 2 * ∑ p ∈ range (bN 3), (OB (fn (bF 3 p 0))) u * (OB (sgY p)) u
    have v : ∫ y, V1 y * u y ^ 2 = 1 / 128 * (∫ y, u y ^ 2) - (∫ y, WW y * u y ^ 2) - ∑ b ∈ range 5, cP b 1 * ∫ y, 1 / ‖y - cen b‖ ^ 2 * u y ^ 2 := by
      have := WW_slow H; unfold V1; generalize WW = W at this
      --> W : Space → ℝ;  this : Slow W
      --> ⊢ ∫ (y : Space), (1 / 128 - W y - ∑ b ∈ range 5, cP b 1 * (1 / ‖y - cen b‖ ^ 2)) * u y ^ 2 = ((1 / 128 * ∫ (y : Space), u y ^ 2) - ∫ (y : Space), W y * u y ^ 2) - …
      simp only [sub_mul, sum_mul, mul_assoc]
      --> ⊢ ∫ (y : Space), 1 / 128 * u y ^ 2 - W y * u y ^ 2 - ∑ x ∈ range 5, cP x 1 * (1 / ‖y - cen x‖ ^ 2 * u y ^ 2) = …
      simp (disch := intros; fun_prop) only [integral_sub, integral_finsetSum, integral_const_mul]
    have h : ∑ b ∈ range 5, cP b 1 * (∫ y, 1 / ‖y - cen b‖ ^ 2 * u y ^ 2) ≤ ∑ b ∈ range 5, cP b 1 * (8 * TB (1 / 128) u u) := sle fun b hb =>
      mul_le_mul_of_nonneg_left (by
        --> b : ℕ;  hb : b < 5  ⊢ ∫ (y : Space), 1 / ‖y - cen b‖ ^ 2 * u y ^ 2 ≤ 8 * ((TB (1 / 128)) u) u
        have : 0 ≤ ∫ y, u y ^ 2 := by positivity
        rw [TB_self]; linarith [hardyT (ss_trial u) (cen b)]) (H.P.2.2.1 b (by omega)).2.2.1
    rw [← sum_mul] at h
    --> h : … ≤ (∑ i ∈ range 5, cP i 1) * (8 * ((TB (1 / 128)) u) u)
    simp only [quad, mul_comm (OB _ _) (-oAll _ _ + _), mul_assoc, tau] at k
    --> k : ∫ (x : Space), WW x * u x ^ 2 ≤ (1 - 8 * ∑ b ∈ range 5, cP b 1) * ((TB (1 / 128)) u) u + ∑ x ∈ range nQ, ∑ x_1 ∈ range nQ, (-oAll x x_1 + mM x x_1) * ((OB (fn x)) u * (OB (fn x_1)) u) + …
    simp only [OB_apply] at k
    --> k : ∫ (x : Space), WW x * u x ^ 2 ≤ … + ∑ x ∈ range nQ, ∑ x_1 ∈ range nQ, (-oAll x x_1 + mM x x_1) * ((∫ (x_2 : Space), (fn x) x_2 * u x_2) * ∫ (x : Space), (fn x_1) x * u x) + 2 * ∑ p ∈ range (bN 3), (∫ (x : Space), (fn (bF 3 p 0)) x * u x) * ∫ (x : Space), (sgY p) x * u x
    linarith only [k, v, h, TB_self (1 / 128) u]
  --> this : 0 ≤ ((∫ (x : Config 28), 1 * gradSqOf i ψ x) / 2 + ∫ (x : Config 28), V1 ((Slice.one i).get x) * ψ x ^ 2) + ∑ a ∈ range nQ, ∑ a_1 ∈ range nQ, (-oAll a a_1 + mM a a_1) * (Slice.one i).rdm ψ ⇑(fn a) ⇑(fn a_1) + 2 * ∑ a ∈ range (bN 3), (Slice.one i).rdm ψ ⇑(fn (bF 3 a 0)) ⇑(sgY a)
  simpa using this
theorem lower {E} (h : E < lowerE) : Claim E := by
  refine le_trans h.le (regular.le_groundEnergy_iff_states.2 fun ψ ⟨a, b, (hP : Pauli 14 ψ), n⟩ => ?_)
  --> ψ : (Fin 28 → Space) → ℝ;  x✝ : SYS.IsState ψ;  a : ContDiff ℝ (↑⊤) ψ;  b : HasCompactSupport ψ
  --> hP : Pauli 14 ψ;  n : ∫ (x : Fin 28 → Space), ψ x ^ 2 = 1  ⊢ lowerE ≤ SYS.energy ψ
  have hψ : Test ψ := ⟨a, b⟩
  have h1 : inner ℝ (Fock.embed 14 ψ) (Fock.embed 14 ψ) = 1 := by rw [Fock.inner_embed hP hψ.rapid hψ.rapid, ← n]; /-> ⊢ ∫ (x : Config 28), ψ x * ψ x = ∫ (x : Fin 28 → Space), ψ x ^ 2 -/ simp only [sq]
  have w1 (i : Fin 28) : Weight fun x : Config 28 => V1 (x i) := by have := V1_weight H; generalize V1 = V at this; /-> V : Space → ℝ;  this : Weight V  ⊢ Weight fun x => V (x i) -/ fun_prop
  have w2 (k) : Weight fun x : Config 28 => (∑ i, vv k (x i) - vm k) ^ 2 := by
    obtain ⟨m, C, c⟩ := vv_bdd H k
    --> m : Measurable (vv k);  C : ℝ;  c : ∀ (x : Space), |vv k x| ≤ C
    exact (by intro f _; fun_prop : ∀ f : Config 28 → ℝ, Slow f → Weight fun x => (f x - vm k) ^ 2) _
      (Slow.of_bounded (by fun_prop) _ fun x => (abs_sum_le_sum_abs _ _).trans (sum_le_sum fun i _ => c _))
  have p := ((((Ex.const hψ n (enn - 378 * eta - 14 * gSum fW 0 - sgE - 28 * ∑ b ∈ range 5, cP b 3 - 28 / 128)).add (.sum univ fun i _ => .of hψ (w1 i))).add
    (.sum (range nY) fun k _ => .of hψ (w2 k))).add (.sum (range 3) fun b hb => .sum univ fun i _ => .sum (Iio i) fun j hj =>
      .of hψ (KA_weight H (mem_range.1 hb) (mem_Iio.1 hj).ne'))).le (.of hψ regular.weight) fun x a b => by
    --> x : Config 28;  a : ∀ (i j : Fin 28), i ≠ j → x i ≠ x j;  b : ∀ (i : Fin 28) (b : ℕ), x i ≠ cen b
    --> ⊢ enn - 378 * eta - 14 * gSum fW 0 - sgE - 28 * ∑ b ∈ range 5, cP b 3 - 28 / 128 + ∑ i, V1 (x i) + ∑ i ∈ range nY, (∑ i_1, vv i (x i_1) - vm i) ^ 2 + ∑ i ∈ range 3, ∑ i_1, ∑ i_2 < i_1, (KA i (x i_1) (x i_2))⁻¹ ≤ SYS.potential x
    have o := ons H.V x
    --> o : ∑ i, ∑ e ∈ range (gN fW), wQ e * sgV e (x i) - ↑28 * gSum fW 0 / 2 - sgE + ∑ k ∈ range nY, (∑ i, vv k (x i) - vm k) ^ 2 ≤ ∑ i, ∑ j < i, gSum fW (‖x i - x j‖ ^ 2)
    have k := sum_le_sum fun i (_ : i ∈ univ) => sum_le_sum fun j (hj : j ∈ Iio i) => KA_le H.P H.E H.V (a i j (mem_Iio.1 hj).ne')
    --> k : ∑ i, ∑ i_1 < i, (gSum fW (‖x i - x i_1‖ ^ 2) + ∑ b ∈ range 3, (KA b (x i) (x i_1))⁻¹) ≤ ∑ i, ∑ i_1 < i, (yukS (‖x i - x i_1‖ ^ 2) + eta)
    have s := sum_le_sum fun i (_ : i ∈ univ) => sg_le H.P H.V (b i)
    --> s : ∑ i, ∑ b ∈ range 5, (nucZ b * yukS (‖x i - cen b‖ ^ 2) - gSum (cF b) (‖x i - cen b‖ ^ 2) - cP b 1 * (1 / ‖x i - cen b‖ ^ 2) - cP b 3) ≤ ∑ i, ∑ e ∈ range (gN fW), wQ e * sgV e (x i)
    simp only [sum_add_distrib, pairs_const, sum_comm (t := range 3)] at k
    --> k : ∑ x_1, ∑ x_2 < x_1, gSum fW (‖x x_1 - x x_2‖ ^ 2) + ∑ y ∈ range 3, ∑ x_1, ∑ x_2 < x_1, (KA y (x x_1) (x x_2))⁻¹ ≤ ∑ x_1, ∑ x_2 < x_1, yukS (‖x x_1 - x x_2‖ ^ 2) + 378 * eta
    simp only [pot_eq, V1, WW, sum_sub_distrib, sum_const, card_univ, Fintype.card_fin, nsmul_eq_mul, Nat.cast_ofNat] at s o ⊢
    --> o : … - 28 * gSum fW 0 / 2 - sgE + … ≤ …
    --> s : ∑ x_1, ∑ x_2 ∈ range 5, nucZ x_2 * yukS (‖x x_1 - cen x_2‖ ^ 2) - ∑ x_1, ∑ x_2 ∈ range 5, gSum (cF x_2) (‖x x_1 - cen x_2‖ ^ 2) - ∑ x_1, ∑ x_2 ∈ range 5, cP x_2 1 * (1 / ‖x x_1 - cen x_2‖ ^ 2) - 28 * ∑ x ∈ range 5, cP x 3 ≤ …
    --> ⊢ … + (28 * (1 / 128) - ∑ x_1, ∑ b ∈ range 5, gSum (cF b) (‖x x_1 - cen b‖ ^ 2) - ∑ x_1, ∑ b ∈ range 5, cP b 1 * (1 / ‖x x_1 - cen b‖ ^ 2)) + … + … ≤ enn + (∑ x_1, ∑ j < x_1, yukS (‖x x_1 - x j‖ ^ 2) - ∑ x_1, ∑ b ∈ range 5, nucZ b * yukS (‖x x_1 - cen b‖ ^ 2))
    linarith only [o, k, s]
  --> p : ((enn - 378 * eta - 14 * gSum fW 0 - sgE - 28 * ∑ b ∈ range 5, cP b 3 - 28 / 128 + ∑ i, ∫ (x : Config 28), V1 (x i) * ψ x ^ 2) + ∑ i ∈ range nY, ∫ (x : Config 28), (∑ i_1, vv i (x i_1) - vm i) ^ 2 * ψ x ^ 2) + ∑ i ∈ range 3, ∑ i_1, ∑ i_2 < i_1, ∫ (x : Config 28), (KA i (x i_1) (x i_2))⁻¹ * ψ x ^ 2 ≤ ∫ (x : Config 28), SYS.potential x * ψ x ^ 2
  have m : ∑ a ∈ range nQ, ∑ b ∈ range nQ, mM a b * gam (Fock.embed 14 ψ) (fn a) (fn b) ≤ 2 * ∑ a ∈ range nQ, ∑ b ∈ range nQ, mM a b * gram0 a b := by
    have k (s) := (sum_spinRdm₁_mem (f := fun a => fn a) (M := mM) s hP hψ.rapid (fun _ _ => ss_rapid _) (psd_gram nQ (range nM) mV)).2
    --> k : ∀ (s : ℕ), ∑ a ∈ range nQ, ∑ b ∈ range nQ, mM a b * spinRdm₁ 14 ψ s ⇑(fn a) ⇑(fn b) ≤ (∑ a ∈ range nQ, ∑ b ∈ range nQ, mM a b * ∫ (y : Space), (fn a) y * (fn b) y) * ∫ (x : Config 28), ψ x ^ 2
    have g (s) (f g : SS) := Fock.inner_destroy₁ (f := f) (g := g) s hP hψ.rapid (ss_rapid f) (ss_rapid g)
    --> g : ∀ (s : ℕ) (f g : SS), inner ℝ ((Fock.destroy s ⇑f) (Fock.embed 14 ψ)) ((Fock.destroy s ⇑g) (Fock.embed 14 ψ)) = spinRdm₁ 14 ψ s ⇑f ⇑g
    rw [← sc (g := fun a => ∑ b ∈ range nQ, mM a b * gram0 a b) fun a ha => sc fun b hb => congrArg _ (gram0_eq H.P H.B (ha.trans_le H.K.1.1) (hb.trans_le H.K.1.1))]
    --> ⊢ … ≤ 2 * ∑ i ∈ range nQ, ∑ i_1 ∈ range nQ, mM i i_1 * (OB (fn i)) (fn i_1)
    simp only [n, mul_one] at k
    --> k : ∀ (s : ℕ), … ≤ ∑ a ∈ range nQ, …
    simp only [gam, g, sum_range_succ, sum_range_zero, zero_add, mul_add, sum_add_distrib, OB_apply]
    --> ⊢ ∑ x ∈ range nQ, ∑ x_1 ∈ range nQ, mM x x_1 * spinRdm₁ 14 ψ 0 ⇑(fn x) ⇑(fn x_1) + ∑ x ∈ range nQ, ∑ x_1 ∈ range nQ, mM x x_1 * spinRdm₁ 14 ψ 1 ⇑(fn x) ⇑(fn x_1) ≤ 2 * ∑ i ∈ range nQ, ∑ i_1 ∈ range nQ, mM i i_1 * ∫ (x : Space), (fn i) x * (fn i_1) x
    linarith only [k 0, k 1]
  have bl := sle fun b hb => block_le H hb h1
  --> bl : (∑ i ∈ range 4, if i = 3 then ∑ k ∈ range nY, inner ℝ (Yv (Fock.embed 14 ψ) k) (Yv (Fock.embed 14 ψ) k) else 0) ≤ ∑ i ∈ range 4, ((sh i).pair (dRed i) (cp i).Pr (Gam (Fock.embed 14 ψ)) + (sh i).OO (oB i) (gam (Fock.embed 14 ψ)) + bConst i)
  rw [sum_ite_eq', if_pos (by simp), sum_add_distrib, sum_add_distrib, ← oAll_eq H, sum_range_succ _ 3] at bl
  --> bl : … ≤ ∑ x ∈ range 3, (sh x).pair (dRed x) (cp x).Pr (Gam (Fock.embed 14 ψ)) + (sh 3).pair (dRed 3) (cp 3).Pr (Gam (Fock.embed 14 ψ)) + ∑ i ∈ range nQ, ∑ j ∈ range nQ, oAll i j * gam (Fock.embed 14 ψ) ⇑(fn i) ⇑(fn j) + ∑ x ∈ range 4, bConst x
  have at' := sle fun b hb => atom_le H hb hP hψ
  --> at' : ∑ i ∈ range 3, (sh i).pair (dRed i) (cp i).Pr (Gam (Fock.embed 14 ψ)) ≤ ∑ i ∈ range 3, ∑ i_1, ∑ j < i_1, ∫ (x : Config 28), (KA i (x i_1) (x j))⁻¹ * ψ x ^ 2
  have l := one_lift H R F O hψ hP
  --> l : 0 ≤ ∑ i, ((∫ (x : Config 28), gradSqOf i ψ x) / 2 + ∫ (x : Config 28), V1 (x i) * ψ x ^ 2) + ∑ a ∈ range nQ, ∑ b ∈ range nQ, (-oAll a b + mM a b) * gam (Fock.embed 14 ψ) ⇑(fn a) ⇑(fn b) + 2 * ∑ p ∈ range (bN 3), gam (Fock.embed 14 ψ) ⇑(fn (bF 3 p 0)) ⇑(sgY p)
  simp only [add_mul, sum_add_distrib, neg_mul, sum_neg_distrib] at l
  --> l : 0 ≤ (∑ x, (∫ (x_1 : Config 28), gradSqOf x ψ x_1) / 2 + ∑ x, ∫ (x_1 : Config 28), V1 (x_1 x) * ψ x_1 ^ 2) + (-∑ x ∈ range nQ, ∑ x_1 ∈ range nQ, oAll x x_1 * gam (Fock.embed 14 ψ) ⇑(fn x) ⇑(fn x_1) + ∑ x ∈ range nQ, ∑ x_1 ∈ range nQ, mM x x_1 * gam (Fock.embed 14 ψ) ⇑(fn x) ⇑(fn x_1)) + …
  rw [energy_eq regular.weight hψ.trial, lowerE]
  --> ⊢ enn - 378 * eta - 14 * gSum fW 0 - sgE - 28 * ∑ b ∈ range 5, cP b 3 - 28 / 128 - ∑ b ∈ range 4, bConst b - 2 * ∑ i ∈ range nQ, ∑ j ∈ range nQ, mM i j * gram0 i j ≤ ∑ i, (∫ (x : Config 28), gradSqOf i ψ x) / (2 * SYS.mass i) + ∫ (x : Fin 28 → Space), SYS.potential x * ψ x ^ 2
  simp only [show ∀ i, SYS.mass i = 1 from fun _ => rfl, mul_one]
  --> ⊢ … ≤ ∑ x, (∫ (x_1 : Config 28), gradSqOf x ψ x_1) / 2 + …
  linarith only [p, m, bl, at', l, comm_le H R hψ hP, val_le H (Fock.embed 14 ψ)]
end My
end
end

-- Module Main
def Main.Facts : Prop :=
  (((-(325.9238 : ℝ)) < Numerics.«lowerE») ∧ (Numerics.«upperN» < ((-(320.9772 : ℝ)) * Numerics.«uNorm»))) ∧
  True
theorem Facts.Point (h : _root_.Facts) : Point.Facts :=
  ⟨h.1, h.2.1, h.2.2.1, h.2.2.2.1, trivial⟩
theorem Facts.Herm (h : _root_.Facts) : Herm.Facts :=
  ⟨h.2.2.2.2.1, trivial⟩
theorem Facts.Upper (h : _root_.Facts) : Upper.Facts := …  -- left out, as it's much like another proof
theorem Facts.Basis (h : _root_.Facts) : Basis.Facts := …  -- left out, as it's much like another proof
theorem Facts.Ang (h : _root_.Facts) : Ang.Facts := …  -- left out, as it's much like another proof
theorem Facts.Env (h : _root_.Facts) : Env.Facts := …  -- left out, as it's much like another proof
theorem Facts.Block (h : _root_.Facts) : Block.Facts :=
  ⟨h.2.2.2.2.2.2.2.2.2.2.2.2.2.2.2.2.2.2.2.2.2.2.2.2.2.2.2.2.2.2.2.2.2.2.2.2.2.2.1, h.2.2.2.2.2.2.2.2.2.2.2.2.2.2.2.2.2.2.2.2.2.2.2.2.2.2.2.2.2.2.2.2.2.2.2.2.2.2.2.1, h.2.2.2.2.2.2.2.2.2.2.2.2.2.2.2.2.2.2.2.2.2.2.2.2.2.2.2.2.2.2.2.2.2.2.2.2.2.2.2.2.1, h.2.2.2.2.2.2.2.2.2.2.2.2.2.2.2.2.2.2.2.2.2.2.2.2.2.2.2.2.2.2.2.2.2.2.2.2.2.2.2.2.2.1, h.2.2.2.2.2.2.2.2.2.2.2.2.2.2.2.2.2.2.2.2.2.2.2.2.2.2.2.2.2.2.2.2.2.2.2.2.2.2.2.2.2.2.1, h.2.2.2.2.2.2.2.2.2.2.2.2.2.2.2.2.2.2.2.2.2.2.2.2.2.2.2.2.2.2.2.2.2.2.2.2.2.2.2.2.2.2.2.1, h.2.2.2.2.2.2.2.2.2.2.2.2.2.2.2.2.2.2.2.2.2.2.2.2.2.2.2.2.2.2.2.2.2.2.2.2.2.2.2.2.2.2.2.2.1, h.2.2.2.2.2.2.2.2.2.2.2.2.2.2.2.2.2.2.2.2.2.2.2.2.2.2.2.2.2.2.2.2.2.2.2.2.2.2.2.2.2.2.2.2.2.1, h.2.2.2.2.2.2.2.2.2.2.2.2.2.2.2.2.2.2.2.2.2.2.2.2.2.2.2.2.2.2.2.2.2.2.2.2.2.2.2.2.2.2.2.2.2.2.1, h.2.2.2.2.2.2.2.2.2.2.2.2.2.2.2.2.2.2.2.2.2.2.2.2.2.2.2.2.2.2.2.2.2.2.2.2.2.2.2.2.2.2.2.2.2.2.2.1, h.2.2.2.2.2.2.2.2.2.2.2.2.2.2.2.2.2.2.2.2.2.2.2.2.2.2.2.2.2.2.2.2.2.2.2.2.2.2.2.2.2.2.2.2.2.2.2.2.1, trivial⟩
theorem Facts.Prd (h : _root_.Facts) : Prd.Facts := …  -- left out, as it's much like another proof
theorem Facts.Rank (h : _root_.Facts) : Rank.Facts :=
  ⟨h.2.2.2.2.2.2.2.2.2.2.2.2.2.2.2.2.2.2.2.2.2.2.2.2.2.2.2.2.2.2.2.2.2.2.2.2.2.2.2.2.2.2.2.2.2.2.2.2.2.2.2.2.2.2.2.1, h.2.2.2.2.2.2.2.2.2.2.2.2.2.2.2.2.2.2.2.2.2.2.2.2.2.2.2.2.2.2.2.2.2.2.2.2.2.2.2.2.2.2.2.2.2.2.2.2.2.2.2.2.2.2.2.2.1, h.2.2.2.2.2.2.2.2.2.2.2.2.2.2.2.2.2.2.2.2.2.2.2.2.2.2.2.2.2.2.2.2.2.2.2.2.2.2.2.2.2.2.2.2.2.2.2.2.2.2.2.2.2.2.2.2.2.1, h.2.2.2.2.2.2.2.2.2.2.2.2.2.2.2.2.2.2.2.2.2.2.2.2.2.2.2.2.2.2.2.2.2.2.2.2.2.2.2.2.2.2.2.2.2.2.2.2.2.2.2.2.2.2.2.2.2.2.1, h.2.2.2.2.2.2.2.2.2.2.2.2.2.2.2.2.2.2.2.2.2.2.2.2.2.2.2.2.2.2.2.2.2.2.2.2.2.2.2.2.2.2.2.2.2.2.2.2.2.2.2.2.2.2.2.2.2.2.2.1, h.2.2.2.2.2.2.2.2.2.2.2.2.2.2.2.2.2.2.2.2.2.2.2.2.2.2.2.2.2.2.2.2.2.2.2.2.2.2.2.2.2.2.2.2.2.2.2.2.2.2.2.2.2.2.2.2.2.2.2.2.1, h.2.2.2.2.2.2.2.2.2.2.2.2.2.2.2.2.2.2.2.2.2.2.2.2.2.2.2.2.2.2.2.2.2.2.2.2.2.2.2.2.2.2.2.2.2.2.2.2.2.2.2.2.2.2.2.2.2.2.2.2.2.1, h.2.2.2.2.2.2.2.2.2.2.2.2.2.2.2.2.2.2.2.2.2.2.2.2.2.2.2.2.2.2.2.2.2.2.2.2.2.2.2.2.2.2.2.2.2.2.2.2.2.2.2.2.2.2.2.2.2.2.2.2.2.2.1, trivial⟩
theorem Facts.One (h : _root_.Facts) : One.Facts :=
  ⟨h.2.2.2.2.2.2.2.2.2.2.2.2.2.2.2.2.2.2.2.2.2.2.2.2.2.2.2.2.2.2.2.2.2.2.2.2.2.2.2.2.2.2.2.2.2.2.2.2.2.2.2.2.2.2.2.2.2.2.2.2.2.2.2.1, h.2.2.2.2.2.2.2.2.2.2.2.2.2.2.2.2.2.2.2.2.2.2.2.2.2.2.2.2.2.2.2.2.2.2.2.2.2.2.2.2.2.2.2.2.2.2.2.2.2.2.2.2.2.2.2.2.2.2.2.2.2.2.2.2.1, trivial⟩
theorem Facts.Lower (h : _root_.Facts) : Lower.Facts :=
  ⟨h.2.2.2.2.2.2.2.2.2.2.2.2.2.2.2.2.2.2.2.2.2.2.2.2.2.2.2.2.2.2.2.2.2.2.2.2.2.2.2.2.2.2.2.2.2.2.2.2.2.2.2.2.2.2.2.2.2.2.2.2.2.2.2.2.2.1, trivial⟩
theorem Facts.Main (h : _root_.Facts) : Main.Facts :=
  ⟨h.2.2.2.2.2.2.2.2.2.2.2.2.2.2.2.2.2.2.2.2.2.2.2.2.2.2.2.2.2.2.2.2.2.2.2.2.2.2.2.2.2.2.2.2.2.2.2.2.2.2.2.2.2.2.2.2.2.2.2.2.2.2.2.2.2.2.1, trivial⟩
section
theorem main : Facts → Claim (-325.9238) ∧ ¬Claim (-320.9772) := fun h =>
  ⟨My.lower ⟨h.Point, h.Herm, h.Basis, h.Ang, h.Env, h.Block⟩ h.Prd h.Rank h.One h.Main.1.1, My.upper h.Point h.Upper h.Main.1.2⟩
end
```
